# An impurity in a small Fermi sea: bounds proved in Lean

## Problem

I want a rigorous lower bound on the ground-state energy of an impurity atom that attracts five identical, spin-polarised fermions of the same mass in a one-dimensional harmonic trap. Cold-atom experiments use such systems to watch a Fermi sea, and a polaron in it, form one atom at a time. In the trap's units, the Hamiltonian is H = Σᵢ (pᵢ² + xᵢ²)/2 − 2 Σⱼ δ(xⱼ − x₀), where particle 0 is the impurity, i runs from 0 to 5 and j from 1 to 5. Without the attraction the energy would be 13. The known value, from my own diffusion Monte Carlo calculation, is 10.477.

Please use the Birman–Schwinger principle, and give me the tightest bound that you can get from it.

## Result

The exact value is between 10.4778395156355569084411086300396616833447 and 10.4778395156355569084411086300396617113706. The bounds differ by 2.7e-36 of the upper one. The known value quoted above is only approximate. The proof may go beyond the method asked for, which alone could give a much weaker bound.

## The claim in Lean 4

```lean
import Mathlib

open MeasureTheory

/-- The number of fermions, not counting the impurity. -/
abbrev fermions : ℕ := 5

/-- The strength of the contact force between the impurity and a fermion. It repels if this is negative. -/
noncomputable def attraction : ℝ := 2

/-- `ψ` is a normalised state of the impurity, which is particle 0, and of the identical fermions. -/
def IsState (ψ : (Fin (fermions + 1) → ℝ) → ℝ) : Prop :=
  ContDiff ℝ (⊤ : ℕ∞) ψ ∧ HasCompactSupport ψ ∧
    (∀ i j : Fin (fermions + 1), i ≠ j → i ≠ 0 → j ≠ 0 → ∀ x, ψ (x ∘ Equiv.swap i j) = -ψ x) ∧
    ∫ x, ψ x ^ 2 = 1

noncomputable def kinetic {N : ℕ} (ψ : (Fin N → ℝ) → ℝ) : ℝ :=
  1 / 2 * ∫ x, ∑ i, fderiv ℝ ψ x (Pi.single i 1) ^ 2

/-- The mean of δ(x i - x j), for `i ≠ j`. The integrand doesn't depend on `x i`, which runs over an
interval of length 1. -/
noncomputable def contact {N : ℕ} (ψ : (Fin N → ℝ) → ℝ) (i j : Fin N) : ℝ :=
  ∫ x in {x : Fin N → ℝ | x i ∈ Set.Icc 0 1}, ψ (Function.update x i (x j)) ^ 2

noncomputable def energy (ψ : (Fin (fermions + 1) → ℝ) → ℝ) : ℝ :=
  kinetic ψ + (∫ x, (∑ i, x i ^ 2 / 2) * ψ x ^ 2) -
    attraction * ∑ j : Fin fermions, contact ψ j.succ 0

/-- Every state has energy at least `bound`. -/
def Claim (bound : ℝ) : Prop :=
  ∀ ψ, IsState ψ → bound ≤ energy ψ
```

## Numerical facts

These assertions were checked in ball arithmetic. The proof assumes them, as the proposition `Facts` about exact real numbers, with their definitions in the namespace `Numerics`. A body of `...` stands for an array in the certificate.

```python
bits = 192

# ---------------------------------------------------------------------------------------------
# Part 1. The Birman-Schwinger operator K = tau (H0 - rho)^-1 tau* on the contact plane.
# Energies are counted in oscillator quanta, so that the energy rho is `quanta`.
# ---------------------------------------------------------------------------------------------
def count() -> Nat: ...      # the number of fermions
def cut() -> Nat: ...        # spectators with fewer quanta than this are treated explicitly
def orbitals() -> Nat: ...   # they use only this many orbitals
def top() -> Nat: ...        # intermediate states with fewer quanta than this are summed exactly
def bottom() -> Nat: ...     # intermediate states with fewer quanta than this are left out of K
def sets() -> Nat: ...       # the number of spectator configurations
def pairs() -> Nat: ...      # the number of states of the pair that is in contact
def steps() -> Nat: ...      # the length of the explicit part of each series
def slope() -> Real: ...
def share(j: Nat) -> Real: ...
def occupied(s: Nat, n: Nat) -> Nat: ...
def raised(s: Nat, n: Nat) -> Nat: ...

N = count()
skip = 1                     # 1 if the free ground state is left out, so that rho bounds the second eigenvalue
coupling = 2.02
quanta = 10.980720144 - (N + 1) / 2

# The squares of the oscillator functions at the origin, and the steps of a bound on their density.
@table(cut() + steps() + orbitals() + 3)
def origin(n: Nat) -> Real:
    return 1 / sqrt(pi) if n == 0 else 0 if n == 1 else (real(n) - 1) / n * origin(n - 2)

def density(n: Nat) -> Real:
    return origin(0) if n == 0 else (origin(n) + origin(n + 1)) / 2

# overlap(m, n, i) is the integral of the oscillator functions i and n times the pair's function m.
@table(pairs())
def overlap00(i: Nat) -> Real:
    return sqrt(origin(0) / sqrt(2)) if i == 0 else -sqrt(i - 1) * overlap00(i - 2) / 2 / sqrt(i)

@table(pairs(), pairs())
def overlap0(n: Nat, i: Nat) -> Real:
    return overlap00(i) if n == 0 else (sqrt(i) * overlap0(n - 1, i - 1) - sqrt(n - 1) * overlap0(n - 2, i)) / 2 / sqrt(n)

@table(pairs() + 3)
def root(n: Nat) -> Real:
    return sqrt(n)

@table(pairs(), pairs(), pairs())
def overlap(m: Nat, n: Nat, i: Nat) -> Real:
    return overlap0(n, i) if m == 0 else root(2) / 2 * (root(i) * overlap(m - 1, n, i - 1) + root(n) * overlap(m - 1, n - 1, i)) / root(m)

# Configurations of the fermions.
def has(s: Nat, n: Nat) -> Nat:
    return 1 if n < orbitals() and occupied(s, n) == 1 else 0

def total(s: Nat) -> Nat:
    return sum(n if has(s, n) == 1 else 0 for n in range(orbitals()))

def sign(s: Nat, n: Nat) -> Real:
    return prod(-1 if has(s, j) == 1 else 1 for j in range(n))

# The configurations o, ..., o + n - 1 are all those of k fermions with fewer than c quanta, once each.
def complete(o: Nat, n: Nat, k: Nat, c: Nat) -> Nat:
    return 1 if (
        (c <= sum(j for j in range(k)) or (0 < n and total(o) <= sum(j for j in range(k))))
        and all(sum(has(o + s, j) for j in range(orbitals())) == k and total(o + s) < c for s in range(n))
        and all(s == t or 0 < sum(0 if has(o + s, j) == has(o + t, j) else 1 for j in range(orbitals()))
                for s in range(n) for t in range(n))
        and all(has(o + s, j) != 1 or has(o + s, j + 1) == 1 or c <= total(o + s) + 1 or (raised(o + s, j) < n and all(
            has(o + raised(o + s, j), i) == (1 if i == j + 1 else 0 if i == j else has(o + s, i)) for i in range(orbitals() + 1)))
            for s in range(n) for j in range(orbitals()))) else 0

# The part of the free energy that is set aside to control the highly excited spectators.
def aside(j: Nat) -> Real:
    return share(min(j, steps())) + slope() * (j - steps())

def reserved(e: Nat) -> Real:
    return 0 if e < cut() else aside(e - cut())

@table(top() + cut() + steps() + 1)
def far(e: Nat) -> Real:
    return 1 / (e - quanta - reserved(e)) if top() <= e else 0

growth = min(1 - slope(), (cut() + steps() - quanta - share(steps())) / (cut() + steps() + 2))

# A bound on the part of K from all intermediate states with at least `top` quanta.
@table(pairs() + 1)
def rest(x: Nat) -> Real:
    return ((sum(origin(r) * far(top() - x + r) for r in range(cut() + steps()))
             + (origin(cut() + steps()) + origin(cut() + steps() + 1)) / growth) / sqrt(2)
            + 1 / (top() - quanta - reserved(cut() + orbitals())) * sum(density(n) for n in range(orbitals())))

@table(sets())
def level(s: Nat) -> Nat:
    return total(s)

# The free resolvent, less what `rest` has counted already.
@table(sets(), pairs(), pairs())
def green(s: Nat, n: Nat, i: Nat) -> Real:
    return ((0 if level(s) + n + i < bottom() else 1 / (level(s) + n + i - quanta - reserved(level(s) + n)))
            - (1 / (top() - quanta - reserved(cut() + orbitals())) if n < orbitals() else 0))

# Adding orbital n to configuration s gives the same as adding orbital k to configuration t.
def same(s: Nat, n: Nat, t: Nat, k: Nat) -> Nat:
    return 1 if has(s, n) != 1 and has(t, k) != 1 and sum(
        0 if (1 if j == n else has(s, j)) == (1 if j == k else has(t, j)) else 1 for j in range(orbitals() + n + k + 1)) == 0 else 0

@table(sets(), sets(), pairs())
def link(s: Nat, t: Nat, n: Nat) -> Nat:
    return same(s, n, t, level(s) + n - level(t))

@table(sets(), sets())
def links(s: Nat, t: Nat) -> Nat:
    return sum(link(s, t, n) for n in range(pairs()))

def near(s: Nat, m: Nat, t: Nat, k: Nat) -> Real:
    def through(n: Nat, j: Nat) -> Real:
        return sign(s, n) * sign(t, j) * sum(green(s, n, i) * overlap(m, n, i) * overlap(k, j, i) for i in range(top() - (level(s) + n)))
    return 0 if links(s, t) == 0 else sum(through(n, level(s) + n - level(t)) if link(s, t, n) == 1 else 0 for n in range(pairs()))

def kernel(a: Nat, b: Nat) -> Real:
    return near(a // pairs(), a % pairs(), b // pairs(), b % pairs()) + (rest(top() - (level(a // pairs()) + a % pairs())) if a == b else 0)

assert (N == 5 and complete(0, sets(), N - 1, cut()) == 1 and all(top() <= level(s) + pairs() for s in range(sets()))
        and bottom() <= top() and cut() <= top() and pairs() <= top() and top() <= cut() + steps() and 0 <= share(0) and 0 <= slope() and 0 < growth
        and all(share(j) <= share(j + 1) and share(j + 1) <= share(j) + 1 for j in range(steps()))
        and all(0 < bottom() + j - quanta - reserved(bottom() + j) for j in range(top() - bottom() + 1))
        and 0 < top() - quanta - reserved(cut() + orbitals()))

# The Birman-Schwinger condition K <= 1/g: on excited spectators, on fast pairs, and on the finite block.
assert (0 < coupling and bottom() <= sum(j for j in range(N)) + skip and 0 < steps() and 0 < share(0) and 0 < slope()
        and ((N == 1 and 0 < cut()) or show(sum(density(j) / aside(j) for j in range(steps()))
             + (density(steps()) + density(steps() + 1)) / min(slope(), share(steps()) / (steps() + 3))) <= 1 / coupling)
        and (sets() == 0 or rest(0) <= 1 / coupling)
        and psd(sets() * pairs(), lambda a, b: (1 / coupling if a == b else 0) - kernel(a, b)))

# ---------------------------------------------------------------------------------------------
# Part 2. The one remaining Birman-Schwinger eigenvalue, from an approximate eigenvector.
# In each chamber the vector is sum C(x, a, z) L_x(left gaps) b_a(middle gap) L_z(right gaps).
# Below, w < N means the wall where gap w closes, and w == N means the inside of a chamber.
# ---------------------------------------------------------------------------------------------
def scale() -> Real: ...                   # the scale of the Laguerre functions
def degree() -> Nat: ...                   # their number
def widest() -> Nat: ...
def leaves(j: Nat) -> Nat: ...             # the number of functions of gap j
def rank(j: Nat) -> Nat: ...               # the number of functions of the first j gaps
def kind(j: Nat, x: Nat) -> Nat: ...       # l + 1 for one that doesn't vanish on wall l, or else 0
def numbers() -> Nat: ...
def planes() -> Nat: ...
def byte(q: Nat, i: Nat) -> Nat: ...
def leafunit(j: Nat, a: Nat) -> Real: ...
def nodeunit(j: Nat, y: Nat) -> Real: ...
def coreunit() -> Real: ...
def runs() -> Nat: ...
def run(i: Nat) -> Nat: ...                # the lengths of the stored rows of the tensors
def firstrun(j: Nat) -> Nat: ...
def wanted(w: Nat, z: Nat, y: Nat) -> Nat: ...  # 1 for the integrals of the largest block that are used
def lefts(i: Nat) -> Nat: ...              # the number of left functions that job i uses,
def leftindex(i: Nat, x: Nat) -> Nat: ...  # their list, from the most to the least important,
def leftplace(i: Nat, x: Nat) -> Nat: ...  # and its inverse
def rights(i: Nat) -> Nat: ...
def rightindex(i: Nat, z: Nat) -> Nat: ...
def rightplace(i: Nat, z: Nat) -> Nat: ...
def mostlefts() -> Nat: ...
def mostrights() -> Nat: ...
def reach(i: Nat, x: Nat, z: Nat) -> Nat: ...
def tall(i: Nat, z: Nat, a: Nat) -> Nat: ...
def long(i: Nat, x: Nat, a: Nat) -> Nat: ...
def claimed(i: Nat, x: Nat, o: Nat, q: Nat) -> Real: ...
def tolerance() -> Real: ...

mid = N // 2
other = N - 1 - mid
chambers = mid + 1 if other == mid else N + 1   # the others are mirror images
walls = mid + 1 if other == mid else N

@table(numbers())
def pool(i: Nat) -> Real:
    return sum((real(byte(q, i)) - 128) * real(256) ** q for q in range(planes()))

@table(runs())
def start(i: Nat) -> Nat:
    return (mid + 1) * widest() * degree() if i == 0 else start(i - 1) + run(i - 1)

def entry(i: Nat, a: Nat) -> Real:
    return pool(start(i) + a) if a < run(i) else 0

# The Laguerre coefficients of the functions of one gap, of which only the first is nonzero on the wall.
def tails(j: Nat, a: Nat, p: Nat) -> Real:
    return 0 if degree() <= p or (p == 0 and 0 < a) else leafunit(j, a) * pool((j * widest() + a) * degree() + p)

@table(mid + 1, widest(), degree() + 5)
def leaf(j: Nat, a: Nat, p: Nat) -> Real:
    return tails(j, a, p) - tails(j, a, p + 1)

@table(mid + 1, widest(), degree() + 3)
def leafD(j: Nat, a: Nat, p: Nat) -> Real:
    return -scale() * (leaf(j, a, p) / 2 + sum(leaf(j, a, q) if p < q else 0 for q in range(degree() + 3)))

def leafDD(j: Nat, a: Nat, p: Nat) -> Real:
    return -scale() * (leafD(j, a, p) / 2 + sum(leafD(j, a, q) if p < q else 0 for q in range(degree() + 3)))

def leafX(j: Nat, a: Nat, p: Nat) -> Real:
    return ((2 * real(p) + 1) * leaf(j, a, p) - p * leaf(j, a, p - 1) - (real(p) + 1) * leaf(j, a, p + 1)) / scale()

def leafXX(j: Nat, a: Nat, p: Nat) -> Real:
    return ((2 * real(p) + 1) * leafX(j, a, p) - p * leafX(j, a, p - 1) - (real(p) + 1) * leafX(j, a, p + 1)) / scale()

# The channels are: 0 the identity, 1 the Hamiltonian (on a wall, the normal derivative), 2 a derivative, 3 the dipole.
def channels(w: Nat) -> Nat:
    return 4 if w == N else 2

@table(N + 1, mid + 1, 4, widest(), degree() + 3)
def acted(w: Nat, j: Nat, e: Nat, a: Nat, p: Nat) -> Real:
    return (leaf(j, a, p) if e == 0 else leafD(j, a, p) if e == 2 else leafX(j, a, p) if e == 3
            else (real(j) + 1) * (real(N) - j) / (real(N) + 1) / 2 * leafXX(j, a, p) - leafDD(j, a, p) if w == N
            else (1 if w == j else -1 / 2 if w + 1 == j or j + 1 == w else 0) * leafD(j, a, p))

@table(N + 1, mid + 1, 4, 4, widest(), widest())
def gram(w: Nat, j: Nat, e: Nat, f: Nat, a: Nat, b: Nat) -> Real:
    return (sum(acted(w, j, e, a, p) for p in range(degree() + 3)) * sum(acted(w, j, f, b, p) for p in range(degree() + 3)) if w == j
            else sum(acted(w, j, e, a, p) * acted(w, j, f, b, p) for p in range(degree() + 3)))

# Term t of a block's operator number `outer(t)` acts on the smaller block and on the new gap as follows.
def terms(w: Nat) -> Nat:
    return 8 if w == N else 3

def inner(t: Nat) -> Nat:
    return 1 if t == 1 else 2 if t == 3 else 3 if t == 4 or t == 6 else 0

def own(t: Nat) -> Nat:
    return 1 if t == 2 else 2 if t == 3 or t == 5 else 3 if t == 4 or t == 7 else 0

def outer(t: Nat) -> Nat:
    return 0 if t == 0 else 1 if t < 5 else 2 if t == 5 else 3

def weight(j: Nat, t: Nat) -> Real:
    return (real(N) - j) / (real(N) + 1) if t == 4 else real(j) + 1 if t == 7 else 1

def noderun(j: Nat, y: Nat, x: Nat) -> Nat:
    return firstrun(j) + y * rank(j) + x

def node(j: Nat, y: Nat, x: Nat, a: Nat) -> Real:
    return nodeunit(j, y) * entry(noderun(j, y, x), a) if (
        (0 < a and kind(j + 1, y) == kind(j, x)) or (a == 0 and kind(j, x) == 0 and kind(j + 1, y) == j + 1)) else 0

def slot(w: Nat, c: Nat, d: Nat) -> Nat:
    return 4 * w + channels(w) * c + d

def wallof(q: Nat) -> Nat:
    return min(q // 4, N)

def braof(q: Nat) -> Nat:
    return (q - 4 * wallof(q)) // channels(wallof(q))

def ketof(q: Nat) -> Nat:
    return (q - 4 * wallof(q)) % channels(wallof(q))

def need(j: Nat, w: Nat, z: Nat, y: Nat) -> Nat:
    return 1 if j < mid else wanted(w, z, y)

# block(j, w, c, d, x, y) is the integral of (operator c on L_x) (operator d on L_y) over the first j gaps.
def block0(w: Nat, c: Nat, d: Nat, x: Nat, y: Nat) -> Real:
    return real(1) if c == 0 and d == 0 else 0

@table(rank(1), rank(0), leaves(0))
def node1(y: Nat, x: Nat, a: Nat) -> Real:
    return node(0, y, x, a)

@table(4 * N + 16, rank(0), rank(0))
def smaller1(q: Nat, x: Nat, v: Nat) -> Real:
    return block0(wallof(q), braof(q), ketof(q), x, v)

@table(4 * N + 16, rank(1), rank(0), leaves(0))
def first1(q: Nat, y: Nat, x: Nat, b: Nat) -> Real:
    return sum(smaller1(q, x, v) * node1(y, v, b) for v in range(rank(0))) if need(1, wallof(q), y, y) == 1 else 0

@table(4 * N + 16, rank(1), rank(0), leaves(0))
def next1(q: Nat, y: Nat, x: Nat, a: Nat) -> Real:
    w = wallof(q)
    def part(e: Nat, f: Nat, s: Nat) -> Real:
        return sum(gram(w, 0, e, f, a, b) * first1(s, y, x, b) for b in range(leaves(0)))
    return sum(sum(weight(0, t) * weight(0, u) * part(own(t), own(u), slot(w, inner(t), inner(u))) if outer(u) == ketof(q) else 0
                   for u in range(terms(w))) if outer(t) == braof(q) else 0 for t in range(terms(w))) if need(1, w, y, y) == 1 else 0

@table(4 * N + 16, rank(1), rank(1))
def half1(q: Nat, z: Nat, y: Nat) -> Real:
    return sum(node1(z, x, a) * next1(q, y, x, a) for x in range(rank(0))
               for a in range(min(run(noderun(0, z, x)), leaves(0)))) if y <= z and need(1, wallof(q), z, y) == 1 else 0

def block1(w: Nat, c: Nat, d: Nat, z: Nat, y: Nat) -> Real:
    return half1(slot(w, c, d), z, y) if y <= z else half1(slot(w, d, c), y, z)

@table(rank(2), rank(1), leaves(1))
def node2(y: Nat, x: Nat, a: Nat) -> Real:
    return node(1, y, x, a)

@table(4 * N + 16, rank(1), rank(1))
def smaller2(q: Nat, x: Nat, v: Nat) -> Real:
    return block1(wallof(q), braof(q), ketof(q), x, v)

@table(4 * N + 16, rank(2), rank(1), leaves(1))
def first2(q: Nat, y: Nat, x: Nat, b: Nat) -> Real:
    return sum(smaller2(q, x, v) * node2(y, v, b) for v in range(rank(1))) if need(2, wallof(q), y, y) == 1 else 0

@table(4 * N + 16, rank(2), rank(1), leaves(1))
def next2(q: Nat, y: Nat, x: Nat, a: Nat) -> Real:
    w = wallof(q)
    def part(e: Nat, f: Nat, s: Nat) -> Real:
        return sum(gram(w, 1, e, f, a, b) * first2(s, y, x, b) for b in range(leaves(1)))
    return sum(sum(weight(1, t) * weight(1, u) * part(own(t), own(u), slot(w, inner(t), inner(u))) if outer(u) == ketof(q) else 0
                   for u in range(terms(w))) if outer(t) == braof(q) else 0 for t in range(terms(w))) if need(2, w, y, y) == 1 else 0

@table(4 * N + 16, rank(2), rank(2))
def half2(q: Nat, z: Nat, y: Nat) -> Real:
    return sum(node2(z, x, a) * next2(q, y, x, a) for x in range(rank(1))
               for a in range(min(run(noderun(1, z, x)), leaves(1)))) if y <= z and need(2, wallof(q), z, y) == 1 else 0

def block2(w: Nat, c: Nat, d: Nat, z: Nat, y: Nat) -> Real:
    return half2(slot(w, c, d), z, y) if y <= z else half2(slot(w, d, c), y, z)

def block(j: Nat, w: Nat, c: Nat, d: Nat, x: Nat, y: Nat) -> Real:
    return block0(w, c, d, x, y) if j == 0 else block1(w, c, d, x, y) if j == 1 else block2(w, c, d, x, y)

def given(k: Nat, x: Nat, a: Nat, z: Nat) -> Real:
    return coreunit() * entry(firstrun(mid) + (k * rank(mid) + x) * rank(other) + z, a)

def core(k: Nat, x: Nat, a: Nat, z: Nat) -> Real:
    return given(k, x, a, z) if k < chambers else given(N - k, z, a, x)

# Job i is chamber i, or else the sum of the two chambers at wall i - chambers.
def where(i: Nat) -> Nat:
    return N if i < chambers else i - chambers

def mirrored(i: Nat) -> Nat:
    return N - 1 - where(i) if where(i) < N else where(i)

def whole(i: Nat, x: Nat, a: Nat, z: Nat) -> Real:
    return core(i, x, a, z) if i < chambers else core(i - chambers, x, a, z) + core(i - chambers + 1, x, a, z)

@table(chambers + walls, mostrights(), leaves(mid), mostlefts())
def tensor(i: Nat, z: Nat, a: Nat, x: Nat) -> Real:
    return whole(i, leftindex(i, x), a, rightindex(i, z))

@table(chambers + walls, mostrights(), 4, 4, mostrights())
def right(i: Nat, z: Nat, c: Nat, d: Nat, v: Nat) -> Real:
    return block(other, mirrored(i), c, d, rightindex(i, z), rightindex(i, v))

@table(chambers + walls, mostrights(), 4, 4)
def rightsize(i: Nat, z: Nat, c: Nat, d: Nat) -> Nat:
    return 0 if (other < mirrored(i) and mirrored(i) < N and max(c, d) == 1) and sum(abs(right(i, z, c, d, v)) for v in range(rights(i))) == 0 else 1

# Term 0 of the whole operator is the identity. Term t + 1 is term t, joined to this operator on the right.
def joined(t: Nat) -> Nat:
    return 0 if t == 0 else 1 if t == 1 else 0 if t < 6 else outer(t - 1)

def factor(t: Nat) -> Real:
    return weight(mid, t - 1) / (1 if t < 7 else real(N) + 1)

def estimate(i: Nat, y: Nat, o: Nat) -> Real:
    return sum(claimed(i, y, o, q) for q in range(4))

# Slice y of the integrals of f f, f Af and Af Af, in which the other left index is at least y.
def agrees(i: Nat, y: Nat) -> Nat:
    w = where(i)
    @table(channels(w), channels(w), lefts(i) - y)
    def left(c: Nat, d: Nat, x: Nat) -> Real:
        return (1 / 2 if x == 0 else 1) * block(mid, w, c, d, leftindex(i, y + x), leftindex(i, y))
    @table(channels(w), channels(w))
    def leftsize(c: Nat, d: Nat) -> Nat:
        return 0 if (w < mid and d == 0) and sum(abs(left(c, d, x)) for x in range(lefts(i) - y)) == 0 else 1
    @table(leaves(mid), rights(i))
    def row(b: Nat, v: Nat) -> Real:
        return tensor(i, v, b, y)
    @table(long(i, y, 0), leaves(mid), channels(w), channels(w))
    def U(z: Nat, a: Nat, c: Nat, d: Nat) -> Real:
        return 0 if leftsize(c, d) == 0 else sum(left(c, d, x) * tensor(i, z, a, y + x) for x in range(min(tall(i, z, a), lefts(i)) - y))
    @table(long(i, y, 0), channels(w), channels(w), reach(i, y, 0))
    def V(z: Nat, c: Nat, d: Nat, b: Nat) -> Real:
        return 0 if rightsize(i, z, c, d) == 0 else sum(right(i, z, c, d, v) * row(b, v) for v in range(min(long(i, y, b), rights(i))))
    def W(t: Nat, u: Nat, z: Nat, a: Nat) -> Real:
        c = joined(t)
        d = joined(u)
        e = own(t - 1)
        f = own(u - 1)
        return 0 if rightsize(i, z, c, d) == 0 or reach(i, y, z) <= a else sum(
            gram(w, mid, e, f, a, b) * V(z, c, d, b) for b in range(min(reach(i, y, 0), leaves(mid))))
    @table(2, terms(w) + 1, long(i, y, 0), leaves(mid))
    def shared(s: Nat, t: Nat, z: Nat, a: Nat) -> Real:
        return 0 if t == 2 else W(0, t, z, a) if s == 0 else 0 if t == 0 else W(t, 0, z, a)
    @table(terms(w) + 1, terms(w) + 1)
    def M(t: Nat, u: Nat) -> Real:
        return factor(t) * factor(u) * sum(
            U(z, a, inner(t - 1), inner(u - 1)) * (shared(0, 0 if u == 2 else u, z, a) if t == 0 or t == 2 else shared(1, t, z, a) if u == 0 or u == 2 else W(t, u, z, a))
            for z in range(min(long(i, y, 0), rights(i))) for a in range(min(reach(i, y, z), leaves(mid))))
    return 1 if all(abs(sum(M(t, u) if min(t, 1) + min(u, 1) == o else 0 for t in range(terms(w) + 1) for u in range(terms(w) + 1))
                        - estimate(i, y, o)) <= tolerance() for o in range(3)) else 0

# The vector is continuous, and its tensors vanish outside their stated shapes.
assert (0 < scale() and 0 <= tolerance()
        and all(not (kind(mid, x) == l + 1 if l < mid else a == 0 if l == mid else kind(other, z) == N - l)
                or (core(l + 1, x, a, z) == core(l, x, a, z) and all(k == l or k == l + 1 or core(k, x, a, z) == 0 for k in range(N + 1)))
                for x in range(rank(mid)) for z in range(rank(other)) for a in range(leaves(mid)) for l in range(N))
        and all(tensor(i, z, a, x) == 0 or (a < reach(i, x, z) and a < reach(i, x, 0) and z < long(i, x, a) and z < long(i, x, 0) and x < tall(i, z, a))
                for a in range(leaves(mid)) for i in range(chambers + walls) for z in range(rights(i)) for x in range(lefts(i)))
        and all(reach(i, x + 1, z) <= reach(i, x, z) and long(i, x + 1, 0) <= long(i, x, 0)
                for i in range(chambers + walls) for x in range(lefts(i) - 1) for z in range(rights(i)))
        and all((leftplace(i, x) < lefts(i) and leftindex(i, leftplace(i, x)) == x and rightplace(i, z) < rights(i) and rightindex(i, rightplace(i, z)) == z)
                or all(whole(i, x, a, z) == 0 for a in range(leaves(mid)))
                for x in range(rank(mid)) for i in range(chambers + walls) for z in range(rank(other)))
        and all(lefts(i) <= rank(mid)
                and all(leftindex(i, x) < rank(mid) and leftplace(i, leftindex(i, x)) == x
                        and all(need(mid, where(i), leftindex(i, x), leftindex(i, y)) == 1 for y in range(lefts(i))) for x in range(lefts(i)))
                and all(rightindex(i, z) < rank(other) and rightplace(i, rightindex(i, z)) == z
                        and all(need(other, mirrored(i), rightindex(i, z), rightindex(i, v)) == 1 for v in range(rights(i))) for z in range(rights(i)))
                for i in range(chambers + walls)))

assert all(lefts(i) <= y or agrees(i, y) == 1 for y in range(rank(mid)) for i in range(chambers + walls))

# The integrals of f f, f Af and Af Af over all chambers, and over all walls, to within `error`.
def job(i: Nat, o: Nat) -> Real:
    return (1 if o == 1 else real(2)) * sum(estimate(i, y, o) for y in range(lefts(i)))

def inside(o: Nat) -> Real:
    return sum(job(k if k < chambers else N - k, o) for k in range(N + 1))

def onwalls(o: Nat) -> Real:
    return sum(job(chambers + (l if l < walls else N - 1 - l), o) for l in range(N))

error = (real(N) + 1) * (2 * (rank(mid) * tolerance()))
strength = 2.0
lower = 10.4778395156355569084411086300396616833447
upper = 10.4778395156355569084411086300396617113706

def mean(E: Real) -> Real:
    return inside(1) + (1 / 2 - E) * inside(0) - scale() * (onwalls(1) + strength / 2 * onwalls(0)) / 2

def doubt(E: Real) -> Real:
    return (1 + abs(1 / 2 - E)) * error + scale() * ((1 + abs(strength / 2)) * error) / 2

residual = inside(2) + 2 * (1 / 2 - lower) * inside(1) + (1 / 2 - lower) ** 2 * inside(0) + (1 + abs(1 / 2 - lower)) ** 2 * error
kink = onwalls(2) + 2 * (strength / 2) * onwalls(1) + (strength / 2) ** 2 * onwalls(0) + (1 + abs(strength / 2)) ** 2 * error
second = quanta + (N + 1) / 2

# The Schur complement of 1 - g K on the vector is positive at `lower`, and the vector's energy is below `upper`.
assert (strength < coupling and lower < second and mean(second) + doubt(second) < 0 and show(mean(upper) + doubt(upper)) < 0
        and show(residual / (second - lower)) + show(scale() * kink / (coupling - strength)) <= show(mean(lower) - doubt(lower)))
```

The certificate's arrays, by value or by size: count = 5; cut = 18; orbitals = 15; top = 42; bottom = 11; sets = 121; pairs = 36; steps = 200000; slope = 0.03808; share: 200001; occupied: 122 × 16; raised: 122 × 16; scale = 70.0; degree = 240; widest = 46; leaves = [39, 40, 46]; rank = [1, 39, 670]; kind: 3 × 670; numbers = 3814839; planes = 13; byte: 13 × 3814839; leafunit: 3 × 46; nodeunit: 3 × 670; coreunit = 8.271806125530277e-25; runs = 1372869; run: 1372869; firstrun = [0, 39, 26169]; tolerance = 6.033627689031385e-47; reach: 6 × 531 × 287; tall: 6 × 287 × 46; long: 6 × 531 × 46; leftindex: 6 × 531; rightindex: 6 × 287; leftplace: 6 × 670; rightplace: 6 × 670; wanted: 6 × 670 × 670; lefts = [167, 273, 287, 412, 531, 287]; rights = [258, 258, 258, 258, 258, 287]; mostlefts = 531; mostrights = 287; claimed: 6 × 670 × 3 × 4.

The calls to `show` printed:

```text
[0.4950495046551947070228159 +/- 5.47e-27]
[-1.028166685501224316966175e-40 +/- 8.29e-55]
[2.808306027780640856961028e-36 +/- 9.92e-53]
[5.323760981884213294188877e-35 +/- 2.58e-53]
[5.605161861820329512731192e-35 +/- 8.29e-55]
```

## Proof

Comments that start with `-->` or `/->` are Lean's own output: what is new in the first goal and its hypotheses before the next tactic, apart from very long entries. In them, … is a subterm that hasn't changed since that goal or hypothesis was last shown.

```lean
/-! # A Birman–Schwinger bound for an impurity in a trapped Fermi sea

With `τ` the restriction to the contact plane, `H = H₀ - g τ*τ`, and `K(E) = τ (H₀ - E)⁻¹ τ*`.

* `birman_schwinger` bounds `K` by a finite matrix and explicit tails, and concludes from `g K ≤ 1` that `H ≥ E`.
  If the free ground state is left out of `K`, the conclusion holds on a subspace of codimension one.
* `Fock.bound` carries this over from oscillator coefficients to wave functions in the continuum.
* `top_vector` controls the one remaining eigenvalue of `g K` by a Schur complement on an approximate eigenvector.
* `certificate`, `fock` and `both` show that the numerical facts are the hypotheses of these theorems. -/

/-! ## Square-integrable functions and the quadratic forms of the problem -/
noncomputable section
namespace BS
open MeasureTheory Finset Filter Topology

section L2
variable {α : Type*} [MeasurableSpace α] {μ : Measure α} {f g h : α → ℝ}

def ip (μ : Measure α) (f g : α → ℝ) : ℝ := ∫ x, f x * g x ∂μ

lemma ip_comm (f g : α → ℝ) : ip μ f g = ip μ g f := by simp [ip, mul_comm]
lemma ip_nonneg (f : α → ℝ) : 0 ≤ ip μ f f := integral_nonneg fun x => mul_self_nonneg _
lemma imul (hf : MemLp f 2 μ) (hg : MemLp g 2 μ) : Integrable (fun x => f x * g x) μ :=
  hf.integrable_mul hg

lemma l2_lin (hf : MemLp f 2 μ) (hg : MemLp g 2 μ) (a b : ℝ) :
    MemLp (fun x => a * f x + b * g x) 2 μ := (hf.const_mul a).add (hg.const_mul b)

lemma l2_sum {ι : Type*} (s : Finset ι) {e : ι → α → ℝ} (he : ∀ i, MemLp (e i) 2 μ) (c : ι → ℝ) :
    MemLp (fun x => ∑ i ∈ s, c i * e i x) 2 μ := memLp_finset_sum _ fun i _ => (he i).const_mul _

lemma ip_lin (hf : MemLp f 2 μ) (hg : MemLp g 2 μ) (hh : MemLp h 2 μ) (a b : ℝ) :
    ip μ (fun x => a * f x + b * g x) h = a * ip μ f h + b * ip μ g h := by
  simp only [ip, add_mul, mul_assoc]
  --> ⊢ ∫ (x : α), a * (f x * h x) + b * (g x * h x) ∂μ = a * ∫ (x : α), f x * h x ∂μ + b * ∫ (x : α), g x * h x ∂μ
  rw [integral_add ((imul hf hh).const_mul _) ((imul hg hh).const_mul _), integral_const_mul,
    integral_const_mul]

lemma ip_lin' (hf : MemLp f 2 μ) (hg : MemLp g 2 μ) (hh : MemLp h 2 μ) (a b : ℝ) :
    ip μ h (fun x => a * f x + b * g x) = a * ip μ h f + b * ip μ h g := by
  simp only [ip_comm h, ip_lin hf hg hh]

lemma ip_quad {f' g' : α → ℝ} (hf : MemLp f 2 μ) (hg : MemLp g 2 μ) (hf' : MemLp f' 2 μ)
    (hg' : MemLp g' 2 μ) (a b : ℝ) :
    ip μ (fun x => a * f x + b * g x) (fun x => a * f' x + b * g' x) =
      a ^ 2 * ip μ f f' + a * b * (ip μ f g' + ip μ f' g) + b ^ 2 * ip μ g g' := by
  rw [ip_lin hf hg (l2_lin hf' hg' _ _), ip_lin' hf' hg' hf, ip_lin' hf' hg' hg, ip_comm g f']; /-> ⊢ a * (a * ip μ f f' + b * ip μ f g') + b * (a * ip μ f' g + b * ip μ g g') = … -/ ring

lemma ip_sum {ι : Type*} (s : Finset ι) {e : ι → α → ℝ} (he : ∀ i, MemLp (e i) 2 μ) (c : ι → ℝ)
    (hh : MemLp h 2 μ) : ip μ (fun x => ∑ i ∈ s, c i * e i x) h = ∑ i ∈ s, c i * ip μ (e i) h := by
  simp only [ip, sum_mul, mul_assoc]
  --> ⊢ ∫ (x : α), ∑ x_1 ∈ s, c x_1 * (e x_1 x * h x) ∂μ = ∑ i ∈ s, c i * ∫ (x : α), e i x * h x ∂μ
  rw [integral_finset_sum _ fun i _ => (imul (he i) hh).const_mul _]
  --> ⊢ ∑ i ∈ s, ∫ (a : α), c i * (e i a * h a) ∂μ = ∑ i ∈ s, c i * ∫ (x : α), e i x * h x ∂μ
  simp only [integral_const_mul]

lemma ip_three (hf : MemLp f 2 μ) (hg : MemLp g 2 μ) (hh : MemLp h 2 μ) (a b c : ℝ) :
    0 ≤ a ^ 2 * ip μ f f + b ^ 2 * ip μ g g + c ^ 2 * ip μ h h + 2 * a * b * ip μ f g +
      2 * a * c * ip μ f h + 2 * b * c * ip μ g h := by
  have := ip_nonneg (μ := μ) fun x => 1 * (a * f x + b * g x) + c * h x
  --> this : 0 ≤ ip μ (fun x => 1 * (a * f x + b * g x) + c * h x) fun x => 1 * (a * f x + b * g x) + c * h x
  rw [ip_quad (l2_lin hf hg a b) hh (l2_lin hf hg a b) hh, ip_quad hf hg hf hg, ip_lin hf hg hh] at this
  --> this : 0 ≤ 1 ^ 2 * (a ^ 2 * ip μ f f + a * b * (ip μ f g + ip μ f g) + b ^ 2 * ip μ g g) + 1 * c * (a * ip μ f h + b * ip μ g h + (a * ip μ f h + b * ip μ g h)) + c ^ 2 * ip μ h h
  linarith

lemma ip_inner (hf : MemLp f 2 μ) (hg : MemLp g 2 μ) : inner ℝ (hf.toLp f) (hg.toLp g) = ip μ f g := by
  refine integral_congr_ae ?_
  filter_upwards [hf.coeFn_toLp, hg.coeFn_toLp] with x a b
  simp [a, b, mul_comm]

/-- An orthonormal family. -/
structure ON {ι : Type*} [DecidableEq ι] (μ : Measure α) (e : ι → α → ℝ) : Prop where
  l2 : ∀ i, MemLp (e i) 2 μ
  on : ∀ i j, ip μ (e i) (e j) = if i = j then 1 else 0

section
variable {ι : Type*} [DecidableEq ι] {e : ι → α → ℝ}
lemma ON.ortho (he : ON μ e) : Orthonormal ℝ fun i => (he.l2 i).toLp (e i) :=
  orthonormal_iff_ite.2 fun i j => by rw [ip_inner, he.on]

lemma ON.bessel (he : ON μ e) (hf : MemLp f 2 μ) (s : Finset ι) :
    ∑ i ∈ s, ip μ (e i) f ^ 2 ≤ ip μ f f := by
  have := he.ortho.sum_inner_products_le (s := s) (hf.toLp f)
  --> this : ∑ i ∈ s, ‖inner ℝ (MemLp.toLp (e i) ⋯) (MemLp.toLp f hf)‖ ^ 2 ≤ ‖MemLp.toLp f hf‖ ^ 2
  rw [← real_inner_self_eq_norm_sq (hf.toLp f)] at this
  --> this : ∑ i ∈ s, ‖inner ℝ (MemLp.toLp (e i) ⋯) (MemLp.toLp f hf)‖ ^ 2 ≤ inner ℝ (MemLp.toLp f hf) (MemLp.toLp f hf)
  simpa only [ip_inner, Real.norm_eq_abs, sq_abs] using this

lemma ON.coef (he : ON μ e) (s : Finset ι) (c : ι → ℝ) (j : ι) :
    ip μ (e j) (fun x => ∑ i ∈ s, c i * e i x) = if j ∈ s then c j else 0 := by
  rw [ip_comm, ip_sum s he.l2 c (he.l2 j)]; /-> ⊢ ∑ i ∈ s, c i * ip μ (e i) (e j) = if j ∈ s then c j else 0 -/ simp [he.on]

lemma ON.norm (he : ON μ e) (s : Finset ι) (c : ι → ℝ) :
    ∫ x, (∑ i ∈ s, c i * e i x) ^ 2 ∂μ = ∑ i ∈ s, c i ^ 2 := by
  simp only [sq]
  --> ⊢ ∫ (x : α), (∑ i ∈ s, c i * e i x) * ∑ i ∈ s, c i * e i x ∂μ = ∑ x ∈ s, c x * c x
  refine (ip_sum s he.l2 c (l2_sum s he.l2 c)).trans (sum_congr rfl fun i hi => ?_)
  --> i : ι;  hi : i ∈ s  ⊢ (c i * ip μ (e i) fun x => ∑ i ∈ s, c i * e i x) = c i * c i
  rw [he.coef, if_pos hi]
end

/-- Convergence in mean square. -/
structure L2c (μ : Measure α) (F : ℕ → α → ℝ) (f : α → ℝ) : Prop where
  seq : ∀ n, MemLp (F n) 2 μ
  lim : MemLp f 2 μ
  tend : Tendsto (fun n => ∫ x, (F n x - f x) ^ 2 ∂μ) atTop (𝓝 0)

variable {F G : ℕ → α → ℝ}
lemma L2c.const (hf : MemLp f 2 μ) : L2c μ (fun _ => f) f := ⟨fun _ => hf, hf, by simp⟩

lemma L2c.toLp (a : L2c μ F f) : Tendsto (fun n => (a.seq n).toLp (F n)) atTop (𝓝 (a.lim.toLp f)) := by
  rw [tendsto_iff_norm_sub_tendsto_zero]
  --> ⊢ Tendsto (fun e => ‖MemLp.toLp (F e) ⋯ - MemLp.toLp f ⋯‖) atTop (𝓝 0)
  have := a.tend.sqrt
  --> this : Tendsto (fun x => √(∫ (x_1 : α), (F x x_1 - f x_1) ^ 2 ∂μ)) atTop (𝓝 √0)
  rw [Real.sqrt_zero] at this
  --> this : Tendsto (fun x => √(∫ (x_1 : α), (F x x_1 - f x_1) ^ 2 ∂μ)) atTop (𝓝 0)
  refine this.congr fun n => ?_
  --> n : ℕ  ⊢ √(∫ (x : α), (F n x - f x) ^ 2 ∂μ) = ‖MemLp.toLp (F n) ⋯ - MemLp.toLp f ⋯‖
  rw [← MemLp.toLp_sub, norm_eq_sqrt_real_inner, ip_inner]; /-> ⊢ √(∫ (x : α), (F n x - f x) ^ 2 ∂μ) = √(ip μ (F n - f) (F n - f)) -/ simp [ip, sq]

lemma L2c.ip (a : L2c μ F f) (b : L2c μ G g) :
    Tendsto (fun n => ip μ (F n) (G n)) atTop (𝓝 (ip μ f g)) := by
  simpa only [ip_inner] using a.toLp.inner (𝕜 := ℝ) b.toLp

lemma L2c.restrict (a : L2c μ F f) (s : Set α) : L2c (μ.restrict s) F f :=
  ⟨fun n => (a.seq n).restrict s, a.lim.restrict s,
    squeeze_zero (fun n => integral_nonneg fun x => sq_nonneg _)
      (fun n => setIntegral_le_integral ((a.seq n).sub a.lim).integrable_sq
        (ae_of_all _ fun x => sq_nonneg _)) a.tend⟩

lemma L2c.dom (hF : ∀ n, AEStronglyMeasurable (F n) μ) (hg : MemLp g 2 μ)
    (hb : ∀ n, ∀ᵐ x ∂μ, |F n x| ≤ g x) (ht : ∀ᵐ x ∂μ, Tendsto (fun n => F n x) atTop (𝓝 (f x))) :
    L2c μ F f := by
  have fb : ∀ᵐ x ∂μ, |f x| ≤ g x := by
    filter_upwards [ae_all_iff.2 hb, ht] with x a b using le_of_tendsto' b.abs a
  have fm := aestronglyMeasurable_of_tendsto_ae _ hF ht
  --> fm : AEStronglyMeasurable f μ
  refine ⟨fun n => hg.mono' (hF n) (hb n), hg.mono' fm fb, ?_⟩
  --> ⊢ Tendsto (fun n => ∫ (x : α), (F n x - f x) ^ 2 ∂μ) atTop (𝓝 0)
  have := tendsto_integral_of_dominated_convergence (μ := μ) (F := fun n x => (F n x - f x) ^ 2)
    (f := fun _ => 0) (fun x => (2 * g x) ^ 2) (fun n => ((hF n).sub fm).pow 2)
    (hg.const_mul 2).integrable_sq (fun n => by
      --> n : ℕ  ⊢ ∀ᵐ (a : α) ∂μ, ‖(F n a - f a) ^ 2‖ ≤ (2 * g a) ^ 2
      filter_upwards [hb n, fb] with x a b
      --> x : α;  a : |F n x| ≤ g x;  b : |f x| ≤ g x  ⊢ ‖(F n x - f x) ^ 2‖ ≤ (2 * g x) ^ 2
      rw [norm_pow]; gcongr; /-> ⊢ ‖F n x - f x‖ ≤ 2 * g x -/ linarith [abs_sub (F n x) (f x), Real.norm_eq_abs (F n x - f x)])
    (by filter_upwards [ht] with x a; /-> x : α;  a : Tendsto (fun n => F n x) atTop (𝓝 (f x))  ⊢ Tendsto (fun n => (F n x - f x) ^ 2) atTop (𝓝 0) -/ simpa using (a.sub_const (f x)).pow 2)
  --> this : Tendsto (fun n => ∫ (a : α), (F n a - f a) ^ 2 ∂μ) atTop (𝓝 (∫ (a : α), 0 ∂μ))
  simpa using this
end L2

abbrev Sp (d : ℕ) := Fin d → ℝ
variable {d N : ℕ}

def pd (i : Fin d) (ψ : Sp d → ℝ) (x : Sp d) : ℝ := fderiv ℝ ψ x (Pi.single i 1)
def mx (i : Fin d) (ψ : Sp d → ℝ) (x : Sp d) : ℝ := x i * ψ x

/-- Finite kinetic and potential energy. -/
structure Jet (ψ : Sp d → ℝ) : Prop where
  l2 : MemLp ψ 2 volume
  pd : ∀ i, MemLp (pd i ψ) 2 volume
  mx : ∀ i, MemLp (mx i ψ) 2 volume

def Anti {β : Type*} (ψ : (Fin (N + 1) → β) → ℝ) : Prop :=
  ∀ i j : Fin (N + 1), i ≠ j → i ≠ 0 → j ≠ 0 → ∀ x, ψ (x ∘ Equiv.swap i j) = -ψ x

structure Test (ψ : Sp (N + 1) → ℝ) : Prop where
  smooth : ContDiff ℝ (⊤ : ℕ∞) ψ
  supp : HasCompactSupport ψ
  anti : Anti ψ

lemma pd_cont {ψ : Sp d → ℝ} (h : ContDiff ℝ (⊤ : ℕ∞) ψ) (i : Fin d) : Continuous (pd i ψ) :=
  (h.continuous_fderiv (by simp)).clm_apply continuous_const

lemma Test.diff {ψ : Sp (N + 1) → ℝ} (h : Test ψ) : Differentiable ℝ ψ :=
  h.smooth.differentiable (by simp)

lemma Test.jet {ψ : Sp (N + 1) → ℝ} (h : Test ψ) : Jet ψ :=
  ⟨h.smooth.continuous.memLp_of_hasCompactSupport h.supp,
    fun i => (pd_cont h.smooth i).memLp_of_hasCompactSupport (h.supp.fderiv_apply ℝ _),
    fun i => ((continuous_apply i).mul h.smooth.continuous).memLp_of_hasCompactSupport h.supp.mul_left⟩

/-- The form of the free Hamiltonian. -/
def hh (ψ χ : Sp d → ℝ) : ℝ :=
  (∑ i, (ip volume (pd i ψ) (pd i χ) + ip volume (mx i ψ) (mx i χ))) / 2

def half (j : Fin N) : Measure (Sp (N + 1)) := volume.restrict {x | x 0 < x j.succ}

/-- The contact with fermion `j`, written as an integral over a half-space. -/
def vj (j : Fin N) (ψ χ : Sp (N + 1) → ℝ) : ℝ := ip (half j) (pd 0 ψ) χ + ip (half j) ψ (pd 0 χ)
def vv (ψ χ : Sp (N + 1) → ℝ) : ℝ := ∑ j, vj j ψ χ

/-- The form of `H - E` at attraction `g`. -/
def form (g E : ℝ) (ψ χ : Sp (N + 1) → ℝ) : ℝ := hh ψ χ - g * vv ψ χ - E * ip volume ψ χ

lemma slice_deriv {ψ : Sp (N + 1) → ℝ} (h : Differentiable ℝ ψ) (i : Fin (N + 1)) (z : Sp N) (t : ℝ) :
    HasDerivAt (fun t => ψ (i.insertNth t z)) (pd i ψ (i.insertNth t z)) t := by
  have := hasDerivAt_update (i.insertNth (α := fun _ => ℝ) 0 z) i t
  --> this : HasDerivAt (Function.update (i.insertNth 0 z) i) (Pi.single i 1) t
  rw [show Function.update (i.insertNth (α := fun _ => ℝ) 0 z) i = fun t => i.insertNth (α := fun _ => ℝ) t z from
    funext fun t => by simp] at this
  --> this : HasDerivAt (fun t => i.insertNth t z) (Pi.single i 1) t
  exact (h _).hasFDerivAt.comp_hasDerivAt t this

lemma slice_int (ν : Fin (N + 1) → Measure ℝ) [∀ i, SigmaFinite (ν i)] (i : Fin (N + 1))
    {F : Sp (N + 1) → ℝ} (hF : Integrable F (Measure.pi ν)) :
    (∀ᵐ z ∂Measure.pi fun j => ν (i.succAbove j), Integrable (fun t => F (i.insertNth t z)) (ν i)) ∧
    ∫ x, F x ∂Measure.pi ν = ∫ z, ∫ t, F (i.insertNth t z) ∂ν i ∂Measure.pi fun j => ν (i.succAbove j) := by
  have m := (measurePreserving_piFinSuccAbove ν i).symm
  --> m : MeasurePreserving (⇑(MeasurableEquiv.piFinSuccAbove (fun i => ℝ) i).symm) ((ν i).prod (Measure.pi fun j => ν (i.succAbove j))) (Measure.pi ν)
  have I := (m.integrable_comp_emb (MeasurableEquiv.measurableEmbedding _)).2 hF
  --> I : Integrable (F ∘ ⇑(MeasurableEquiv.piFinSuccAbove (fun i => ℝ) i).symm) ((ν i).prod (Measure.pi fun j => ν (i.succAbove j)))
  exact ⟨I.prod_left_ae, (m.integral_comp' F).symm.trans (integral_prod_symm _ I)⟩

lemma perm_pres (σ : Equiv.Perm (Fin d)) : MeasurePreserving (fun x : Sp d => x ∘ σ) :=
  (volume_measurePreserving_piCongrLeft (fun _ : Fin d => ℝ) σ).symm

lemma int_perm (σ : Equiv.Perm (Fin d)) (F : Sp d → ℝ) : ∫ x : Sp d, F (x ∘ σ) = ∫ x, F x :=
  (volume_measurePreserving_piCongrLeft (fun _ : Fin d => ℝ) σ).symm.integral_comp' F

lemma vj_trace {ψ : Sp (N + 1) → ℝ} (h : Differentiable ℝ ψ) (J : Jet ψ) (j : Fin N) :
    vj j ψ ψ = ∫ z : Sp N, ψ (Fin.cons (z j) z) ^ 2 := by
  have ms : MeasurableSet {x : Sp (N + 1) | x 0 < x j.succ} :=
    measurableSet_lt (measurable_pi_apply _) (measurable_pi_apply _)
  have I : Integrable fun x => pd 0 ψ x * ψ x + ψ x * pd 0 ψ x :=
    (imul (J.pd 0) J.l2).add (imul J.l2 (J.pd 0))
  rw [vj, ip, ip, half, ← integral_add (imul (J.pd 0) J.l2).restrict (imul J.l2 (J.pd 0)).restrict,
    ← integral_indicator ms]
  --> ⊢ ∫ (x : Sp (N + 1)), {x | x 0 < x j.succ}.indicator (fun a => pd 0 ψ a * ψ a + ψ a * pd 0 ψ a) x ∂volume = …
  refine (slice_int (fun _ => volume) 0 (I.indicator ms)).2.trans (integral_congr_ae ?_)
  --> ⊢ (fun z => ∫ (t : ℝ), {x | x 0 < x j.succ}.indicator (fun x => pd 0 ψ x * ψ x + ψ x * pd 0 ψ x) (Fin.insertNth 0 t z) ∂volume) =ᵐ[Measure.pi fun j => volume] fun z => ψ (Fin.cons (z j) z) ^ 2
  filter_upwards [(slice_int (fun _ => volume) 0 I).1, (slice_int (fun _ => volume) 0 (imul J.l2 J.l2)).1] with z a b
  --> z : Fin N → ℝ
  --> a : Integrable (fun t => pd 0 ψ (Fin.insertNth 0 t z) * ψ (Fin.insertNth 0 t z) + ψ (Fin.insertNth 0 t z) * pd 0 ψ (Fin.insertNth 0 t z)) volume
  --> b : Integrable (fun t => ψ (Fin.insertNth 0 t z) * ψ (Fin.insertNth 0 t z)) volume
  --> ⊢ … = ψ (Fin.cons (z j) z) ^ 2
  have D := fun t => (slice_deriv h 0 z t).fun_mul (slice_deriv h 0 z t)
  --> D : ∀ (t : ℝ), HasDerivAt (fun i => ψ (Fin.insertNth 0 i z) * ψ (Fin.insertNth 0 i z)) (pd 0 ψ (Fin.insertNth 0 t z) * ψ (Fin.insertNth 0 t z) + ψ (Fin.insertNth 0 t z) * pd 0 ψ (Fin.insertNth 0 t z)) t
  have := integral_Iic_of_hasDerivAt_of_tendsto' (a := z j) (fun t _ => D t) a.integrableOn
    (tendsto_zero_of_hasDerivAt_of_integrableOn_Iic (a := 0) (fun t _ => D t) a.integrableOn b.integrableOn)
  --> this : ∫ (x : ℝ) in Set.Iic (z j), pd 0 ψ (Fin.insertNth 0 x z) * ψ (Fin.insertNth 0 x z) + ψ (Fin.insertNth 0 x z) * pd 0 ψ (Fin.insertNth 0 x z) = ψ (Fin.insertNth 0 (z j) z) * ψ (Fin.insertNth 0 (z j) z) - 0
  rw [integral_Iic_eq_integral_Iio, ← integral_indicator measurableSet_Iio] at this
  --> this : ∫ (x : ℝ), (Set.Iio (z j)).indicator (fun t => pd 0 ψ (Fin.insertNth 0 t z) * ψ (Fin.insertNth 0 t z) + ψ (Fin.insertNth 0 t z) * pd 0 ψ (Fin.insertNth 0 t z)) x = …
  simpa [Set.indicator, sq] using this

lemma contact_trace (ψ : Sp (N + 1) → ℝ) (j : Fin N) :
    ∫ x in {x : Sp (N + 1) | x j.succ ∈ Set.Icc 0 1}, ψ (Function.update x j.succ (x 0)) ^ 2 =
      ∫ z : Sp N, ψ (Fin.cons (z j) z) ^ 2 := by
  rw [← integral_indicator (show MeasurableSet {x : Sp (N + 1) | x j.succ ∈ Set.Icc 0 1} from
    measurable_pi_apply _ measurableSet_Icc), ← int_perm (Equiv.swap 0 j.succ),
    ← (volume_preserving_piFinSuccAbove (fun _ : Fin (N + 1) => ℝ) 0).symm.integral_comp']
  --> ⊢ ∫ (x : ℝ × (Fin N → ℝ)), {x | x j.succ ∈ Set.Icc 0 1}.indicator (fun x => …) ((MeasurableEquiv.piFinSuccAbove (fun x => ℝ) 0).symm x ∘ ⇑(Equiv.swap 0 j.succ)) ∂volume = …
  trans ∫ p : ℝ × Sp N, (Set.Icc 0 1).indicator 1 p.1 * ψ (Fin.cons (p.2 j) p.2) ^ 2
  --> ⊢ … = ∫ (p : ℝ × Sp N), (Set.Icc 0 1).indicator 1 p.1 * ψ (Fin.cons (p.2 j) p.2) ^ 2
  · congr 1; ext ⟨t, z⟩
    --> t : ℝ;  z : Fin N → ℝ
    --> ⊢ … … (… (t, z) ∘ ⇑(Equiv.swap 0 j.succ)) = (Set.Icc 0 1).indicator 1 (t, z).1 * ψ (Fin.cons ((t, z).2 j) (t, z).2) ^ 2
    have : Function.update ((Fin.cons t z : Sp (N + 1)) ∘ Equiv.swap 0 j.succ) j.succ (z j) = Fin.cons (z j) z := by
      ext i
      --> i : Fin (N + 1)
      --> ⊢ Function.update (Fin.cons t z ∘ ⇑(Equiv.swap 0 j.succ)) j.succ (z j) i = Fin.cons (z j) z i
      refine Fin.cases (by simp [(Fin.succ_ne_zero j).symm]) (fun i => ?_) i
      --> i : Fin N
      --> ⊢ Function.update (Fin.cons t z ∘ ⇑(Equiv.swap 0 j.succ)) j.succ (z j) i.succ = Fin.cons (z j) z i.succ
      by_cases e : i = j <;> simp [e, Equiv.swap_apply_def]
    simp [Set.indicator, Fin.consEquiv, this]
  --> ⊢ ∫ (p : ℝ × Sp N), (Set.Icc 0 1).indicator 1 p.1 * ψ (Fin.cons (p.2 j) p.2) ^ 2 = …
  · rw [Measure.volume_eq_prod, integral_prod_mul (f := (Set.Icc (0 : ℝ) 1).indicator 1)
      (g := fun z : Sp N => ψ (Fin.cons (z j) z) ^ 2)]
    --> ⊢ (∫ (x : ℝ), (Set.Icc 0 1).indicator 1 x ∂volume) * ∫ (y : Sp N), ψ (Fin.cons (y j) y) ^ 2 ∂volume = …
    simp

lemma cons_swap {β : Type*} (t : β) (z : Fin N → β) (i j : Fin N) :
    (Fin.cons t (z ∘ Equiv.swap i j) : Fin (N + 1) → β) = Fin.cons t z ∘ Equiv.swap i.succ j.succ := by
  ext l
  --> l : Fin (N + 1)
  --> ⊢ Fin.cons t (z ∘ ⇑(Equiv.swap i j)) l = (Fin.cons t z ∘ ⇑(Equiv.swap i.succ j.succ)) l
  refine Fin.cases ?_ (fun l => ?_) l
  --> ⊢ Fin.cons t (z ∘ ⇑(Equiv.swap i j)) 0 = (Fin.cons t z ∘ ⇑(Equiv.swap i.succ j.succ)) 0
  · simp [Equiv.swap_apply_def, (Fin.succ_ne_zero _).symm]
  --> l : Fin N
  --> ⊢ Fin.cons t (z ∘ ⇑(Equiv.swap i j)) l.succ = (Fin.cons t z ∘ ⇑(Equiv.swap i.succ j.succ)) l.succ
  · simp [(Fin.succ_injective N).swap_apply]

lemma Anti.perm {β : Type*} {ψ : (Fin (N + 1) → β) → ℝ} (h : Anti ψ) (σ : Equiv.Perm (Fin N)) (t : β)
    (z : Fin N → β) : ψ (Fin.cons t (z ∘ σ)) = (Equiv.Perm.sign σ : ℤ) * ψ (Fin.cons t z) := by
  induction σ using Equiv.Perm.swap_induction_on' with
  --> ⊢ ψ (Fin.cons t (z ∘ ⇑1)) = ↑↑(Equiv.Perm.sign 1) * ψ (Fin.cons t z)
  | one => simp
  | mul_swap σ i j e ih =>
    --> i j : Fin N;  e : i ≠ j;  ih : ψ (Fin.cons t (z ∘ ⇑σ)) = ↑↑(Equiv.Perm.sign σ) * ψ (Fin.cons t z)
    --> ⊢ ψ (Fin.cons t (z ∘ ⇑(σ * Equiv.swap i j))) = ↑↑(Equiv.Perm.sign (σ * Equiv.swap i j)) * ψ (Fin.cons t z)
    rw [Equiv.Perm.coe_mul, ← Function.comp_assoc, cons_swap,
      h _ _ (by simpa) (Fin.succ_ne_zero _) (Fin.succ_ne_zero _), ih]
    --> ⊢ -(↑↑(Equiv.Perm.sign σ) * ψ (Fin.cons t z)) = ↑↑(Equiv.Perm.sign (σ * Equiv.swap i j)) * ψ (Fin.cons t z)
    simp [e]

lemma vv_eq {ψ : Sp (N + 2) → ℝ} (h : Test ψ) : vv ψ ψ = (N + 1) * vj 0 ψ ψ := by
  have : ∀ j, vj j ψ ψ = vj 0 ψ ψ := fun j => by
    --> j : Fin (N + 1)  ⊢ vj j ψ ψ = vj 0 ψ ψ
    rw [vj_trace h.diff h.jet, vj_trace h.diff h.jet, ← int_perm (Equiv.swap 0 j)]
    --> ⊢ ∫ (x : Sp (N + 1)), ψ (Fin.cons ((x ∘ ⇑(Equiv.swap 0 j)) j) (x ∘ ⇑(Equiv.swap 0 j))) ^ 2 = ∫ (z : Sp (N + 1)), ψ (Fin.cons (z 0) z) ^ 2
    congr 1; ext z
    --> z : Sp (N + 1)
    --> ⊢ ψ (Fin.cons ((z ∘ ⇑(Equiv.swap 0 j)) j) (z ∘ ⇑(Equiv.swap 0 j))) ^ 2 = ψ (Fin.cons (z 0) z) ^ 2
    rw [h.anti.perm]
    --> ⊢ (↑↑(Equiv.Perm.sign (Equiv.swap 0 j)) * ψ (Fin.cons ((z ∘ ⇑(Equiv.swap 0 j)) j) z)) ^ 2 = ψ (Fin.cons (z 0) z) ^ 2
    rcases Int.units_eq_one_or (Equiv.Perm.sign (Equiv.swap 0 j)) with e | e <;> rw [e] <;> simp
  simp [vv, this]

lemma vv_nonneg {ψ : Sp (N + 1) → ℝ} (h : Test ψ) : 0 ≤ vv ψ ψ :=
  sum_nonneg fun j _ => by rw [vj_trace h.diff h.jet]; /-> ⊢ 0 ≤ ∫ (z : Sp N), ψ (Fin.cons (z j) z) ^ 2 -/ exact integral_nonneg fun _ => sq_nonneg _

/-- `form` is the energy of the problem statement. -/
lemma form_eq {ψ : Sp (N + 1) → ℝ} (h : Test ψ) (g E : ℝ) : form g E ψ ψ =
    (1 / 2 * ∫ x, ∑ i, fderiv ℝ ψ x (Pi.single i 1) ^ 2) + (∫ x, (∑ i, x i ^ 2 / 2) * ψ x ^ 2) -
    g * (∑ j : Fin N, ∫ x in {x : Sp (N + 1) | x j.succ ∈ Set.Icc 0 1}, ψ (Function.update x j.succ (x 0)) ^ 2) -
    E * ∫ x, ψ x ^ 2 := by
  have a : ∫ x, ∑ i, fderiv ℝ ψ x (Pi.single i 1) ^ 2 = ∑ i, ip volume (pd i ψ) (pd i ψ) := by
    simp only [sq]; /-> ⊢ ∫ (x : Sp (N + 1)), ∑ x_1, (fderiv ℝ ψ x) (Pi.single x_1 1) * (fderiv ℝ ψ x) (Pi.single x_1 1) = ∑ i, ip volume (pd i ψ) (pd i ψ) -/ exact integral_finset_sum _ fun i _ => imul (h.jet.pd i) (h.jet.pd i)
  have b : ∫ x, (∑ i, x i ^ 2 / 2) * ψ x ^ 2 = (∑ i, ip volume (mx i ψ) (mx i ψ)) / 2 := by
    simp only [ip]
    --> ⊢ ∫ (x : Sp (N + 1)), (∑ i, x i ^ 2 / 2) * ψ x ^ 2 = (∑ i, ∫ (x : Sp (N + 1)), mx i ψ x * mx i ψ x) / 2
    rw [← integral_finset_sum _ fun i _ => imul (h.jet.mx i) (h.jet.mx i), ← integral_div]
    --> ⊢ ∫ (x : Sp (N + 1)), (∑ i, x i ^ 2 / 2) * ψ x ^ 2 = ∫ (a : Sp (N + 1)), (∑ i, mx i ψ a * mx i ψ a) / 2
    congr 1; ext x; rw [sum_mul, sum_div]; /-> x : Sp (N + 1)  ⊢ ∑ i, x i ^ 2 / 2 * ψ x ^ 2 = ∑ i, mx i ψ x * mx i ψ x / 2 -/ exact sum_congr rfl fun i _ => by simp only [mx]; /-> i : Fin (N + 1);  x✝ : i ∈ univ  ⊢ x i ^ 2 / 2 * ψ x ^ 2 = x i * ψ x * (x i * ψ x) / 2 -/ ring
  rw [a, b]
  --> ⊢ form g E ψ ψ = (1 / 2 * ∑ i, ip volume (pd i ψ) (pd i ψ) + (∑ i, ip volume (mx i ψ) (mx i ψ)) / 2 - …) - E * ∫ (x : Sp (N + 1)), ψ x ^ 2
  simp only [form, hh, vv, vj_trace h.diff h.jet, contact_trace, sum_add_distrib]
  --> ⊢ ((∑ x, ip volume (pd x ψ) (pd x ψ) + ∑ x, ip volume (mx x ψ) (mx x ψ)) / 2 - g * ∑ x, ∫ (z : Sp N), ψ (Fin.cons (z x) z) ^ 2) - E * ip volume ψ ψ = (1 / 2 * ∑ x, ip volume (pd x ψ) (pd x ψ) + (∑ x, ip volume (mx x ψ) (mx x ψ)) / 2 - g * ∑ x, ∫ (z : Sp N), ψ (Fin.cons (z x) z) ^ 2) - E * ∫ (x : Sp (N + 1)), ψ x ^ 2
  rw [show ip volume ψ ψ = ∫ x, ψ x ^ 2 by simp [ip, sq]]; /-> ⊢ … - E * ∫ (x : Sp (N + 1)), ψ x ^ 2 = … -/ ring

lemma Test.lin {ψ χ : Sp (N + 1) → ℝ} (h : Test ψ) (k : Test χ) (a b : ℝ) :
    Test fun x => a * ψ x + b * χ x :=
  ⟨(contDiff_const.mul h.smooth).add (contDiff_const.mul k.smooth),
    (h.supp.mul_left (f := fun _ => a)).add (k.supp.mul_left (f := fun _ => b)),
    fun i j p q r x => by simp only [h.anti i j p q r, k.anti i j p q r]; /-> ⊢ a * -ψ x + b * -χ x = -(a * ψ x + b * χ x) -/ ring⟩

lemma form_lin {ψ χ : Sp (N + 1) → ℝ} (h : Test ψ) (k : Test χ) (g E a b : ℝ) :
    form g E (fun x => a * ψ x + b * χ x) (fun x => a * ψ x + b * χ x) =
      a ^ 2 * form g E ψ ψ + 2 * a * b * form g E ψ χ + b ^ 2 * form g E χ χ := by
  have p : ∀ i, pd i (fun x => a * ψ x + b * χ x) = fun x => a * pd i ψ x + b * pd i χ x := fun i => by
    --> i : Fin (N + 1)  ⊢ (pd i fun x => a * ψ x + b * χ x) = fun x => a * pd i ψ x + b * pd i χ x
    ext x
    --> x : Sp (N + 1)  ⊢ pd i (fun x => a * ψ x + b * χ x) x = a * pd i ψ x + b * pd i χ x
    simp [pd, (((h.diff x).hasFDerivAt.const_mul a).fun_add ((k.diff x).hasFDerivAt.const_mul b)).fderiv]
  have m : ∀ i, mx i (fun x => a * ψ x + b * χ x) = fun x => a * mx i ψ x + b * mx i χ x := fun i => by
    --> i : Fin (N + 1)  ⊢ (mx i fun x => a * ψ x + b * χ x) = fun x => a * mx i ψ x + b * mx i χ x
    ext x; simp only [mx]; /-> x : Sp (N + 1)  ⊢ x i * (a * ψ x + b * χ x) = a * (x i * ψ x) + b * (x i * χ x) -/ ring
  have J := h.jet; have K := k.jet
  --> J : Jet ψ;  K : Jet χ
  have v : ∀ j, vj j (fun x => a * ψ x + b * χ x) (fun x => a * ψ x + b * χ x) =
      a ^ 2 * vj j ψ ψ + 2 * a * b * vj j ψ χ + b ^ 2 * vj j χ χ := fun j => by
    --> j : Fin N
    --> ⊢ (vj j (fun x => a * ψ x + b * χ x) fun x => a * ψ x + b * χ x) = a ^ 2 * vj j ψ ψ + 2 * a * b * vj j ψ χ + b ^ 2 * vj j χ χ
    simp only [vj, half, p]
    rw [ip_quad ((J.pd 0).restrict _) ((K.pd 0).restrict _) (J.l2.restrict _) (K.l2.restrict _),
      ip_quad (J.l2.restrict _) (K.l2.restrict _) ((J.pd 0).restrict _) ((K.pd 0).restrict _)]
    ring
  simp only [form, hh, vv, v, p, m, ip_quad (J.pd _) (K.pd _) (J.pd _) (K.pd _),
    ip_quad (J.mx _) (K.mx _) (J.mx _) (K.mx _), ip_quad J.l2 K.l2 J.l2 K.l2, sum_add_distrib, ← mul_sum]
  ring

end BS
end

/-! ## Oscillator functions, their density, and the contact matrix elements -/
noncomputable section
namespace BS
open MeasureTheory Finset Filter Topology

def he : ℕ → ℝ → ℝ
  | 0 => fun y => √(1 / √Real.pi) * Real.exp (-(1 / 2) * y ^ 2)
  | n + 1 => fun y => (√2 * y * he n y - √(n : ℝ) * he (n - 1) y) / √(n + 1 : ℝ)

lemma s2 : √2 * √2 = (2 : ℝ) := Real.mul_self_sqrt (by norm_num)
lemma sn (n : ℕ) : √(n : ℝ) * √(n : ℝ) = n := Real.mul_self_sqrt (by positivity)
lemma sn1 (n : ℕ) : √(n + 1 : ℝ) * √(n + 1 : ℝ) = n + 1 := Real.mul_self_sqrt (by positivity)
lemma sne (n : ℕ) : √(n + 1 : ℝ) ≠ 0 := by positivity

lemma he_rec (n : ℕ) (y : ℝ) : √(n + 1 : ℝ) * he (n + 1) y = √2 * y * he n y - √(n : ℝ) * he (n - 1) y := by
  rw [he]; /-> ⊢ √(↑n + 1) * (fun y => (√2 * y * he n y - √↑n * he (n - 1) y) / √(↑n + 1)) y = … -/ exact mul_div_cancel₀ _ (sne n)

lemma two_ind {P : ℕ → Prop} (h0 : P 0) (h1 : ∀ n, P n → P (n - 1) → P (n + 1)) : ∀ n, P n
  | 0 => h0
  | n + 1 => h1 n (two_ind h0 h1 n) (two_ind h0 h1 (n - 1))

lemma he_der (n : ℕ) (y : ℝ) : HasDerivAt (he n) (√2 * √(n : ℝ) * he (n - 1) y - y * he n y) y := by
  induction n using two_ind with
  | h0 =>
    --> ⊢ HasDerivAt (he 0) (√2 * √↑0 * he (0 - 1) y - y * he 0 y) y
    rw [he]
    --> ⊢ HasDerivAt (fun y => √(1 / √Real.pi) * Real.exp (-(1 / 2) * y ^ 2)) (√2 * √↑0 * (fun y => √(1 / √Real.pi) * Real.exp (-(1 / 2) * y ^ 2)) y - y * (fun y => √(1 / √Real.pi) * Real.exp (-(1 / 2) * y ^ 2)) y) y
    exact ((((hasDerivAt_pow 2 y).const_mul _).exp).const_mul _).congr_deriv (by simp; /-> ⊢ (√√Real.pi)⁻¹ * (Real.exp (-(2⁻¹ * y ^ 2)) * y) = y * ((√√Real.pi)⁻¹ * Real.exp (-(2⁻¹ * y ^ 2))) -/ ring)
  | h1 n a b =>
    --> a : HasDerivAt (he n) (√2 * √↑n * he (n - 1) y - y * he n y) y
    --> b : HasDerivAt (he (n - 1)) (√2 * √↑(n - 1) * he (n - 1 - 1) y - y * he (n - 1) y) y
    --> ⊢ HasDerivAt (he (n + 1)) (√2 * √↑(n + 1) * he (n + 1 - 1) y - y * he (n + 1) y) y
    have r := he_rec n y
    --> r : √(↑n + 1) * he (n + 1) y = √2 * y * he n y - √↑n * he (n - 1) y
    have D := ((((hasDerivAt_id' y).const_mul √2).fun_mul a).fun_sub (b.const_mul √(n : ℝ))).div_const √(n + 1 : ℝ)
    --> D : HasDerivAt (fun x => (√2 * x * he n x - √↑n * he (n - 1) x) / √(↑n + 1)) ((√2 * 1 * he n y + √2 * y * (√2 * √↑n * he (n - 1) y - y * he n y) - √↑n * (√2 * √↑(n - 1) * he (n - 1 - 1) y - y * he (n - 1) y)) / √(↑n + 1)) y
    rw [← he] at D
    --> D : HasDerivAt (he n.succ) … y
    refine D.congr_deriv ?_
    --> ⊢ (√2 * 1 * he n y + √2 * y * (√2 * √↑n * he (n - 1) y - y * he n y) - √↑n * (√2 * √↑(n - 1) * he (n - 1 - 1) y - y * he (n - 1) y)) / √(↑n + 1) = √2 * √↑(n + 1) * he (n + 1 - 1) y - y * he (n + 1) y
    rw [div_eq_iff (sne n)]
    --> ⊢ … - … = (√2 * √↑(n + 1) * he (n + 1 - 1) y - y * he (n + 1) y) * √(↑n + 1)
    have q : √(n : ℝ) * (√(n : ℝ) * he n y - (√2 * y * he (n - 1) y - √((n - 1 : ℕ) : ℝ) * he (n - 1 - 1) y)) = 0 := by
      cases n with
      --> a : HasDerivAt (he 0) (√2 * √↑0 * he (0 - 1) y - y * he 0 y) y
      --> b : HasDerivAt (he (0 - 1)) (√2 * √↑(0 - 1) * he (0 - 1 - 1) y - y * he (0 - 1) y) y
      --> r : √(↑0 + 1) * he (0 + 1) y = √2 * y * he 0 y - √↑0 * he (0 - 1) y
      --> D : HasDerivAt (he (Nat.succ 0)) ((√2 * 1 * he 0 y + √2 * y * (√2 * √↑0 * he (0 - 1) y - y * he 0 y) - √↑0 * (√2 * √↑(0 - 1) * he (0 - 1 - 1) y - y * he (0 - 1) y)) / √(↑0 + 1)) y
      --> ⊢ √↑0 * (√↑0 * he 0 y - (√2 * y * he (0 - 1) y - √↑(0 - 1) * he (0 - 1 - 1) y)) = 0
      | zero => simp
      --> a : HasDerivAt (he (n + 1)) (√2 * √↑(n + 1) * he (n + 1 - 1) y - y * he (n + 1) y) y
      --> b : HasDerivAt (he (n + 1 - 1)) (√2 * √↑(n + 1 - 1) * he (n + 1 - 1 - 1) y - y * he (n + 1 - 1) y) y
      --> r : √(↑(n + 1) + 1) * he (n + 1 + 1) y = √2 * y * he (n + 1) y - √↑(n + 1) * he (n + 1 - 1) y
      --> D : HasDerivAt (he (n + 1).succ) ((√2 * 1 * he (n + 1) y + √2 * y * (√2 * √↑(n + 1) * he (n + 1 - 1) y - y * he (n + 1) y) - √↑(n + 1) * (√2 * √↑(n + 1 - 1) * he (n + 1 - 1 - 1) y - y * he (n + 1 - 1) y)) / √(↑(n + 1) + 1)) y
      --> ⊢ √↑(n + 1) * (√↑(n + 1) * he (n + 1) y - (√2 * y * he (n + 1 - 1) y - √↑(n + 1 - 1) * he (n + 1 - 1 - 1) y)) = 0
      | succ n => simp [he_rec]
    push_cast
    --> ⊢ … = (√2 * √(↑n + 1) * he n y - y * he (n + 1) y) * √(↑n + 1)
    linear_combination y * r - √2 * q + √2 * he n y * (sn n - sn1 n)

lemma he_der' (n : ℕ) (y : ℝ) : HasDerivAt (he n) (y * he n y - √2 * √(n + 1 : ℝ) * he (n + 1) y) y :=
  (he_der n y).congr_deriv (by linear_combination √2 * he_rec n y + y * he n y * s2)

@[fun_prop] lemma he_diff (n : ℕ) : Differentiable ℝ (he n) := fun y => (he_der n y).differentiableAt

/-- A polynomial times a Gaussian. -/
def PG (f : ℝ → ℝ) : Prop := ∃ (p : Polynomial ℝ) (b : ℝ), 0 < b ∧ ∀ y, f y = p.eval y * Real.exp (-b * y ^ 2)

lemma PG.int {f : ℝ → ℝ} (h : PG f) : Integrable f := by
  obtain ⟨p, b, hb, e⟩ := h
  --> p : Polynomial ℝ;  b : ℝ;  hb : 0 < b
  --> e : ∀ (y : ℝ), f y = Polynomial.eval y p * Real.exp (-b * y ^ 2)
  rw [funext e]; clear e
  --> ⊢ Integrable (fun x => Polynomial.eval x p * Real.exp (-b * x ^ 2)) volume
  induction p using Polynomial.induction_on' with
  --> hb : 0 < b✝;  q : Polynomial ℝ
  --> a : Integrable (fun x => Polynomial.eval x p * Real.exp (-b✝ * x ^ 2)) volume
  --> b : Integrable (fun x => Polynomial.eval x q * Real.exp (-b✝ * x ^ 2)) volume
  --> ⊢ Integrable (fun x => Polynomial.eval x (p + q) * Real.exp (-b✝ * x ^ 2)) volume
  | add p q a b => simpa [add_mul] using a.fun_add b
  | monomial n a =>
    --> n : ℕ;  a : ℝ
    --> ⊢ Integrable (fun x => Polynomial.eval x ((Polynomial.monomial n) a) * Real.exp (-b * x ^ 2)) volume
    simpa [mul_assoc] using (integrable_rpow_mul_exp_neg_mul_sq hb (s := n) (by linarith [n.cast_nonneg (α := ℝ)])).const_mul a

lemma PG.mul {f g : ℝ → ℝ} (h : PG f) (k : PG g) : PG fun y => f y * g y := by
  obtain ⟨p, b, hb, e⟩ := h; obtain ⟨q, c, hc, e'⟩ := k
  --> p : Polynomial ℝ;  b : ℝ;  hb : 0 < b
  --> e : ∀ (y : ℝ), f y = Polynomial.eval y p * Real.exp (-b * y ^ 2);  q : Polynomial ℝ;  c : ℝ
  --> hc : 0 < c;  e' : ∀ (y : ℝ), g y = Polynomial.eval y q * Real.exp (-c * y ^ 2)
  exact ⟨p * q, b + c, by positivity, fun y => by simp only [e, e', neg_add, add_mul, Real.exp_add, Polynomial.eval_mul]; /-> y : ℝ  ⊢ Polynomial.eval y p * Real.exp (-b * y ^ 2) * (Polynomial.eval y q * Real.exp (-c * y ^ 2)) = Polynomial.eval y p * Polynomial.eval y q * (Real.exp (-b * y ^ 2) * Real.exp (-c * y ^ 2)) -/ ring⟩

lemma PG.mx {f : ℝ → ℝ} (h : PG f) : PG fun y => y * f y := by
  obtain ⟨p, b, hb, e⟩ := h
  --> p : Polynomial ℝ;  b : ℝ;  hb : 0 < b
  --> e : ∀ (y : ℝ), f y = Polynomial.eval y p * Real.exp (-b * y ^ 2)
  exact ⟨.X * p, b, hb, fun y => by simp only [e, Polynomial.eval_mul, Polynomial.eval_X]; /-> y : ℝ  ⊢ y * (Polynomial.eval y p * Real.exp (-b * y ^ 2)) = y * Polynomial.eval y p * Real.exp (-b * y ^ 2) -/ ring⟩

lemma PG.l2 {f : ℝ → ℝ} (h : PG f) : MemLp f 2 volume :=
  (memLp_two_iff_integrable_sq h.int.1).2 (by simpa [sq] using (h.mul h).int)

lemma he_poly (n : ℕ) : ∃ p : Polynomial ℝ, ∀ y, he n y = p.eval y * Real.exp (-(1 / 2) * y ^ 2) := by
  induction n using two_ind with
  --> ⊢ ∃ p, ∀ (y : ℝ), he 0 y = Polynomial.eval y p * Real.exp (-(1 / 2) * y ^ 2)
  | h0 => exact ⟨.C √(1 / √Real.pi), fun y => by rw [he, Polynomial.eval_C]⟩
  | h1 n a b =>
    --> a : ∃ p, ∀ (y : ℝ), he n y = Polynomial.eval y p * Real.exp (-(1 / 2) * y ^ 2)
    --> b : ∃ p, ∀ (y : ℝ), he (n - 1) y = Polynomial.eval y p * Real.exp (-(1 / 2) * y ^ 2)
    --> ⊢ ∃ p, ∀ (y : ℝ), he (n + 1) y = Polynomial.eval y p * Real.exp (-(1 / 2) * y ^ 2)
    obtain ⟨p, a⟩ := a; obtain ⟨q, b⟩ := b
    --> p : Polynomial ℝ;  a : ∀ (y : ℝ), he n y = Polynomial.eval y p * Real.exp (-(1 / 2) * y ^ 2)
    --> q : Polynomial ℝ;  b : ∀ (y : ℝ), he (n - 1) y = Polynomial.eval y q * Real.exp (-(1 / 2) * y ^ 2)
    refine ⟨(.C √2 * .X * p - .C √(n : ℝ) * q) * .C (√(n + 1 : ℝ))⁻¹, fun y => ?_⟩
    --> y : ℝ
    --> ⊢ he (n + 1) y = Polynomial.eval y ((Polynomial.C √2 * Polynomial.X * p - Polynomial.C √↑n * q) * Polynomial.C (√(↑n + 1))⁻¹) * Real.exp (-(1 / 2) * y ^ 2)
    rw [he]; simp only [a, b, Polynomial.eval_mul, Polynomial.eval_sub, Polynomial.eval_C, Polynomial.eval_X]; /-> ⊢ (√2 * y * (Polynomial.eval y p * Real.exp (-(1 / 2) * y ^ 2)) - √↑n * (Polynomial.eval y q * Real.exp (-(1 / 2) * y ^ 2))) / √(↑n + 1) = (√2 * y * Polynomial.eval y p - √↑n * Polynomial.eval y q) * (√(↑n + 1))⁻¹ * Real.exp (-(1 / 2) * y ^ 2) -/ ring

lemma he_pg (n : ℕ) : PG (he n) := (he_poly n).imp fun p h => ⟨1 / 2, by norm_num, h⟩

lemma he_on : ON volume he := by
  have key : ∀ n m : ℕ, √(n + 1 : ℝ) * ip volume (he (n + 1)) (he m) = √(m : ℝ) * ip volume (he n) (he (m - 1)) := by
    intro n m
    --> n m : ℕ
    have I := fun a b c => (((he_pg a).mul (he_pg b)).int.const_mul c)
    --> I : ∀ (a b : ℕ) (c : ℝ), Integrable (fun x => c * (he a x * he b x)) volume
    have := integral_eq_zero_of_hasDerivAt_of_integrable (f := fun y => he n y * he m y)
      (f' := fun y => √2 * (√(m : ℝ) * (he n y * he (m - 1) y) - √(n + 1 : ℝ) * (he (n + 1) y * he m y)))
      (fun y => ((he_der' n y).fun_mul (he_der m y)).congr_deriv (by ring))
      (((I _ _ _).sub (I _ _ _)).const_mul _) ((he_pg n).mul (he_pg m)).int
    --> this : ∫ (x : ℝ), √2 * (√↑m * (he n x * he (m - 1) x) - √(↑n + 1) * (he (n + 1) x * he m x)) = 0
    rw [integral_const_mul, integral_sub (I _ _ _) (I _ _ _), integral_const_mul, integral_const_mul] at this
    --> this : √2 * ((√↑m * ∫ (a : ℝ), he n a * he (m - 1) a) - √(↑n + 1) * ∫ (a : ℝ), he (n + 1) a * he m a) = 0
    exact (sub_eq_zero.1 ((mul_eq_zero.1 this).resolve_left (by positivity))).symm
  have z : ∀ n, ip volume (he (n + 1)) (he 0) = 0 := fun n => by simpa [sne] using key n 0
  refine ⟨fun n => (he_pg n).l2, fun n => ?_⟩
  --> n : ℕ  ⊢ ∀ (j : ℕ), ip volume (he n) (he j) = if n = j then 1 else 0
  induction n with
  | zero =>
    --> ⊢ ∀ (j : ℕ), ip volume (he 0) (he j) = if 0 = j then 1 else 0
    rintro (_ | m)
    --> ⊢ ip volume (he 0) (he 0) = if 0 = 0 then 1 else 0
    · have : ∀ y, he 0 y * he 0 y = 1 / √Real.pi * Real.exp (-1 * y ^ 2) := fun y => by
        --> y : ℝ  ⊢ he 0 y * he 0 y = 1 / √Real.pi * Real.exp (-1 * y ^ 2)
        rw [he, mul_mul_mul_comm, Real.mul_self_sqrt (by positivity), ← Real.exp_add]; congr 2; /-> ⊢ -(1 / 2) * y ^ 2 + -(1 / 2) * y ^ 2 = -1 * y ^ 2 -/ ring
      simp only [ip, this, integral_const_mul, integral_gaussian]
      --> ⊢ 1 / √Real.pi * √(Real.pi / 1) = if True then 1 else 0
      simp [(Real.sqrt_pos.2 Real.pi_pos).ne']
    --> m : ℕ  ⊢ ip volume (he 0) (he (m + 1)) = if 0 = m + 1 then 1 else 0
    · rw [ip_comm, z]; /-> ⊢ 0 = if 0 = m + 1 then 1 else 0 -/ simp
  | succ n ih =>
    --> ih : ∀ (j : ℕ), ip volume (he n) (he j) = if n = j then 1 else 0
    --> ⊢ ∀ (j : ℕ), ip volume (he (n + 1)) (he j) = if n + 1 = j then 1 else 0
    rintro (_ | m)
    --> ⊢ ip volume (he (n + 1)) (he 0) = if n + 1 = 0 then 1 else 0
    · simp [z]
    --> m : ℕ  ⊢ ip volume (he (n + 1)) (he (m + 1)) = if n + 1 = m + 1 then 1 else 0
    · apply mul_left_cancel₀ (sne n)
      --> ⊢ √(↑n + 1) * ip volume (he (n + 1)) (he (m + 1)) = √(↑n + 1) * if n + 1 = m + 1 then 1 else 0
      rw [key, Nat.add_sub_cancel, ih]
      --> ⊢ (√↑(m + 1) * if n = m then 1 else 0) = √(↑n + 1) * if n + 1 = m + 1 then 1 else 0
      by_cases e : n = m <;> simp [e]

/-- The squares of the oscillator functions at the origin. -/
def tt (n : ℕ) : ℝ := he n 0 ^ 2
lemma tt_nonneg (n : ℕ) : 0 ≤ tt n := sq_nonneg _
lemma tt0 : tt 0 = 1 / √Real.pi := by simp [tt, he]
lemma tt1 : tt 1 = 0 := by simp [tt, he]
lemma tt2 (n : ℕ) : tt (n + 2) = (n + 1) / (n + 2) * tt n := by
  have := congrArg (· ^ 2) (he_rec (n + 1) 0)
  --> this : (√(↑(n + 1) + 1) * he (n + 1 + 1) 0) ^ 2 = (√2 * 0 * he (n + 1) 0 - √↑(n + 1) * he (n + 1 - 1) 0) ^ 2
  simp only [mul_zero, zero_mul, zero_sub, neg_sq, mul_pow, Nat.add_sub_cancel] at this
  --> this : √(↑(n + 1) + 1) ^ 2 * he (n + 1 + 1) 0 ^ 2 = √↑(n + 1) ^ 2 * he n 0 ^ 2
  rw [Real.sq_sqrt (by positivity), Real.sq_sqrt (by positivity)] at this
  --> this : (↑(n + 1) + 1) * he (n + 1 + 1) 0 ^ 2 = ↑(n + 1) * he n 0 ^ 2
  push_cast at this
  --> this : (↑n + 1 + 1) * he (n + 1 + 1) 0 ^ 2 = (↑n + 1) * he n 0 ^ 2
  unfold tt; field_simp; /-> ⊢ he (n + 2) 0 ^ 2 * (↑n + 2) = (↑n + 1) * he n 0 ^ 2 -/ linarith

def dR (k : ℕ) : ℝ := if k = 0 then tt 0 else (tt k + tt (k + 1)) / 2
lemma dR_nonneg (k : ℕ) : 0 ≤ dR k := by unfold dR tt; /-> ⊢ 0 ≤ if k = 0 then he 0 0 ^ 2 else (he k 0 ^ 2 + he (k + 1) 0 ^ 2) / 2 -/ split <;> positivity
/-- A bound on the density of the lowest `n` orbitals. -/
def Rr (n : ℕ) : ℝ := ∑ k ∈ range n, dR k
lemma Rr_nonneg (n : ℕ) : 0 ≤ Rr n := sum_nonneg fun k _ => dR_nonneg k

lemma density (n : ℕ) (y : ℝ) : ∑ j ∈ range n, he j y ^ 2 ≤ Rr n := by
  let s (n : ℕ) (y : ℝ) := ∑ j ∈ range n, he j y ^ 2 + he n y ^ 2 / 2
  have D : ∀ n y, HasDerivAt (s n) (-y * he n y ^ 2) y := fun n y => by
    --> ⊢ HasDerivAt (s n) (-y * he n y ^ 2) y
    induction n with
    | zero =>
      --> ⊢ HasDerivAt (s 0) (-y * he 0 y ^ 2) y
      simp only [s, range_zero, sum_empty, zero_add]
      --> ⊢ HasDerivAt (fun y => he 0 y ^ 2 / 2) (-y * he 0 y ^ 2) y
      exact (((he_der 0 y).fun_pow 2).div_const 2).congr_deriv (by simp; /-> ⊢ -(2 * he 0 y * (y * he 0 y)) / 2 = -(y * he 0 y ^ 2) -/ ring)
    | succ n ih =>
      --> ih : HasDerivAt (s n) (-y * he n y ^ 2) y  ⊢ HasDerivAt (s (n + 1)) (-y * he (n + 1) y ^ 2) y
      rw [show s (n + 1) = fun y => s n y + (he n y ^ 2 + he (n + 1) y ^ 2) / 2 by
        ext y; simp only [s, sum_range_succ]; /-> ih : HasDerivAt (s n) (-y✝ * he n y✝ ^ 2) y✝  ⊢ ∑ j ∈ range n, he j y ^ 2 + he n y ^ 2 + he (n + 1) y ^ 2 / 2 = ∑ j ∈ range n, he j y ^ 2 + he n y ^ 2 / 2 + (he n y ^ 2 + he (n + 1) y ^ 2) / 2 -/ ring]
      --> ⊢ HasDerivAt (fun y => s n y + (he n y ^ 2 + he (n + 1) y ^ 2) / 2) (-y * he (n + 1) y ^ 2) y
      exact (ih.fun_add ((((he_der' n y).fun_pow 2).fun_add ((he_der (n + 1) y).fun_pow 2)).div_const 2)).congr_deriv
        (by simp; /-> ⊢ -(y * he n y ^ 2) + (2 * he n y * (y * he n y - √2 * √(↑n + 1) * he (n + 1) y) + 2 * he (n + 1) y * (√2 * √(↑n + 1) * he n y - y * he (n + 1) y)) / 2 = -(y * he (n + 1) y ^ 2) -/ ring)
  have C : Continuous (s n) := continuous_iff_continuousAt.2 fun y => (D n y).continuousAt
  have M : s n y ≤ s n 0 := by
    rcases le_total 0 y with h | h
    --> h : 0 ≤ y
    · exact antitoneOn_of_hasDerivWithinAt_nonpos (convex_Ici 0) C.continuousOn (fun y _ => (D n y).hasDerivWithinAt)
        (fun y hy => mul_nonpos_of_nonpos_of_nonneg (neg_nonpos.2 (interior_subset hy)) (sq_nonneg _)) (le_refl (0 : ℝ)) h h
    --> h : y ≤ 0
    · exact monotoneOn_of_hasDerivWithinAt_nonneg (convex_Iic 0) C.continuousOn (fun y _ => (D n y).hasDerivWithinAt)
        (fun y hy => mul_nonneg (neg_nonneg.2 (interior_subset (s := Set.Iic 0) hy)) (sq_nonneg _)) h (le_refl (0 : ℝ)) h
  have E : ∀ n, s (n + 1) 0 = Rr (n + 1) := fun n => by
    --> C : Continuous (s n✝);  M : s n✝ y ≤ s n✝ 0  ⊢ s (n + 1) 0 = Rr (n + 1)
    change ∑ j ∈ range (n + 1), tt j + tt (n + 1) / 2 = _
    --> ⊢ ∑ j ∈ range (n + 1), tt j + tt (n + 1) / 2 = Rr (n + 1)
    induction n with
    --> C : Continuous (s n);  M : s n y ≤ s n 0  ⊢ ∑ j ∈ range (0 + 1), tt j + tt (0 + 1) / 2 = Rr (0 + 1)
    | zero => simp [Rr, dR, tt1]
    --> ih : ∑ j ∈ range (n + 1), tt j + tt (n + 1) / 2 = Rr (n + 1)
    --> ⊢ ∑ j ∈ range (n + 1 + 1), tt j + tt (n + 1 + 1) / 2 = Rr (n + 1 + 1)
    | succ n ih => rw [Rr, sum_range_succ dR, ← Rr, ← ih, sum_range_succ]; simp [dR]; /-> ⊢ ∑ x ∈ range (n + 1), tt x + tt (n + 1) + tt (n + 1 + 1) / 2 = ∑ x ∈ range (n + 1), tt x + tt (n + 1) / 2 + (tt (n + 1) + tt (n + 1 + 1)) / 2 -/ ring
  cases n with
  --> C : Continuous (s 0);  M : s 0 y ≤ s 0 0  ⊢ ∑ j ∈ range 0, he j y ^ 2 ≤ Rr 0
  | zero => simp [Rr]
  --> C : Continuous (s (n + 1));  M : s (n + 1) y ≤ s (n + 1) 0
  --> ⊢ ∑ j ∈ range (n + 1), he j y ^ 2 ≤ Rr (n + 1)
  | succ n => rw [← E]; /-> ⊢ ∑ j ∈ range (n + 1), he j y ^ 2 ≤ s (n + 1) 0 -/ exact le_trans (le_add_of_nonneg_right (by positivity)) M

/-- The oscillator functions of the pair's centre of mass. -/
def ch (m : ℕ) (y : ℝ) : ℝ := √√2 * he m (√2 * y)

lemma ch_pg (m : ℕ) : PG (ch m) := by
  obtain ⟨p, h⟩ := he_poly m
  --> p : Polynomial ℝ;  h : ∀ (y : ℝ), he m y = Polynomial.eval y p * Real.exp (-(1 / 2) * y ^ 2)
  refine ⟨.C √√2 * p.comp (.C √2 * .X), 1, one_pos, fun y => ?_⟩
  --> y : ℝ
  --> ⊢ ch m y = Polynomial.eval y (Polynomial.C √√2 * p.comp (Polynomial.C √2 * Polynomial.X)) * Real.exp (-1 * y ^ 2)
  simp [ch, h, mul_pow, mul_assoc]

lemma ch_on : ON volume ch := by
  refine ⟨fun m => (ch_pg m).l2, fun m n => ?_⟩
  --> m n : ℕ  ⊢ ip volume (ch m) (ch n) = if m = n then 1 else 0
  rw [← he_on.on]
  --> ⊢ ip volume (ch m) (ch n) = ip volume (he m) (he n)
  simp only [ip, show ∀ y, ch m y * ch n y = √√2 * √√2 * (he m (√2 * y) * he n (√2 * y)) from
    fun y => mul_mul_mul_comm _ _ _ _, integral_const_mul]
  --> ⊢ √√2 * √√2 * ∫ (a : ℝ), he m (√2 * a) * he n (√2 * a) = ∫ (x : ℝ), he m x * he n x
  rw [Measure.integral_comp_mul_left (fun y => he m y * he n y), Real.mul_self_sqrt (by positivity),
    abs_of_pos (by positivity)]
  --> ⊢ √2 * (√2)⁻¹ • ∫ (y : ℝ), he m y * he n y = ∫ (x : ℝ), he m x * he n x
  simp

lemma ch_rec (n : ℕ) (y : ℝ) : √(n + 1 : ℝ) * ch (n + 1) y = 2 * y * ch n y - √(n : ℝ) * ch (n - 1) y := by
  unfold ch; /-> ⊢ √(↑n + 1) * (√√2 * he (n + 1) (√2 * y)) = 2 * y * (√√2 * he n (√2 * y)) - √↑n * (√√2 * he (n - 1) (√2 * y)) -/ linear_combination √√2 * he_rec n (√2 * y) + √√2 * y * he n (√2 * y) * s2

lemma ch_der (n : ℕ) (y : ℝ) : HasDerivAt (ch n) (2 * √(n : ℝ) * ch (n - 1) y - 2 * y * ch n y) y :=
  (((he_der n (√2 * y)).comp y ((hasDerivAt_id' y).const_mul √2)).const_mul √√2).congr_deriv (by
    --> ⊢ √√2 * ((√2 * √↑n * he (n - 1) (√2 * y) - √2 * y * he n (√2 * y)) * (√2 * 1)) = 2 * √↑n * ch (n - 1) y - 2 * y * ch n y
    unfold ch; /-> ⊢ … = 2 * √↑n * (√√2 * he (n - 1) (√2 * y)) - 2 * y * (√√2 * he n (√2 * y)) -/ linear_combination √√2 * (√(n : ℝ) * he (n - 1) (√2 * y) - y * he n (√2 * y)) * s2)

def CC (i n m : ℕ) : ℝ := ∫ y, he i y * he n y * ch m y
def CY (i n m : ℕ) : ℝ := ∫ y, y * (he i y * he n y * ch m y)
lemma CC_comm (i n m : ℕ) : CC i n m = CC n i m := by simp [CC, mul_comm]
lemma tri (i n m : ℕ) : PG fun y => he i y * he n y * ch m y := ((he_pg i).mul (he_pg n)).mul (ch_pg m)

lemma CY_i (i n m : ℕ) : √(i + 1 : ℝ) * CC (i + 1) n m + √(i : ℝ) * CC (i - 1) n m = √2 * CY i n m := by
  simp only [CC, CY, ← integral_const_mul]
  --> ⊢ (∫ (a : ℝ), √(↑i + 1) * (he (i + 1) a * he n a * ch m a)) + ∫ (a : ℝ), √↑i * (he (i - 1) a * he n a * ch m a) = ∫ (a : ℝ), √2 * (a * (he i a * he n a * ch m a))
  rw [← integral_add ((tri _ _ _).int.const_mul _) ((tri _ _ _).int.const_mul _)]
  --> ⊢ ∫ (a : ℝ), … + … = …
  congr 1; ext y; /-> y : ℝ  ⊢ √(↑i + 1) * (he (i + 1) y * he n y * ch m y) + √↑i * (he (i - 1) y * he n y * ch m y) = √2 * (y * (he i y * he n y * ch m y)) -/ linear_combination he n y * ch m y * he_rec i y

lemma CY_m (i n m : ℕ) : √(m + 1 : ℝ) * CC i n (m + 1) + √(m : ℝ) * CC i n (m - 1) = 2 * CY i n m := by
  simp only [CC, CY, ← integral_const_mul]
  --> ⊢ (∫ (a : ℝ), √(↑m + 1) * (he i a * he n a * ch (m + 1) a)) + ∫ (a : ℝ), √↑m * (he i a * he n a * ch (m - 1) a) = ∫ (a : ℝ), 2 * (a * (he i a * he n a * ch m a))
  rw [← integral_add ((tri _ _ _).int.const_mul _) ((tri _ _ _).int.const_mul _)]
  --> ⊢ ∫ (a : ℝ), … + … = …
  congr 1; ext y; /-> y : ℝ  ⊢ √(↑m + 1) * (he i y * he n y * ch (m + 1) y) + √↑m * (he i y * he n y * ch (m - 1) y) = 2 * (y * (he i y * he n y * ch m y)) -/ linear_combination he n y * he i y * ch_rec m y

lemma CY_eq (i n m : ℕ) : √2 * √(i : ℝ) * CC (i - 1) n m + √2 * √(n : ℝ) * CC i (n - 1) m +
    2 * √(m : ℝ) * CC i n (m - 1) + -4 * CY i n m = 0 := by
  have I := fun i n m c => (tri i n m).int.const_mul c
  --> I : ∀ (i n m : ℕ) (c : ℝ), Integrable (fun x => c * (he i x * he n x * ch m x)) volume
  have J := (tri i n m).mx.int.const_mul (-4)
  --> J : Integrable (fun x => -4 * (x * (he i x * he n x * ch m x))) volume
  simp only [CC, CY, ← integral_const_mul]
  --> ⊢ (((∫ (a : ℝ), √2 * √↑i * (he (i - 1) a * he n a * ch m a)) + ∫ (a : ℝ), √2 * √↑n * (he i a * he (n - 1) a * ch m a)) + ∫ (a : ℝ), 2 * √↑m * (he i a * he n a * ch (m - 1) a)) + ∫ (a : ℝ), -4 * (a * (he i a * he n a * ch m a)) = 0
  rw [← integral_add (I _ _ _ _) (I _ _ _ _), ← integral_add ((I _ _ _ _).fun_add (I _ _ _ _)) (I _ _ _ _),
    ← integral_add (((I _ _ _ _).fun_add (I _ _ _ _)).fun_add (I _ _ _ _)) J]
  --> ⊢ ∫ (a : ℝ), … + … + … + … = 0
  exact integral_eq_zero_of_hasDerivAt_of_integrable
    (fun y => (((he_der i y).fun_mul (he_der n y)).fun_mul (ch_der m y)).congr_deriv (by ring))
    ((((I _ _ _ _).fun_add (I _ _ _ _)).fun_add (I _ _ _ _)).fun_add J) (tri i n m).int

lemma CC_m (i n m : ℕ) : √(m + 1 : ℝ) * CC i n (m + 1) =
    √2 / 2 * (√(i : ℝ) * CC (i - 1) n m + √(n : ℝ) * CC i (n - 1) m) := by
  linear_combination CY_m i n m - CY_eq i n m / 2

lemma CC_i (i n m : ℕ) : √(i + 1 : ℝ) * CC (i + 1) n m =
    (√(n : ℝ) * CC i (n - 1) m - √(i : ℝ) * CC (i - 1) n m) / 2 + √2 / 2 * √(m : ℝ) * CC i n (m - 1) := by
  linear_combination CY_i i n m - √2 * CY_eq i n m / 4 + (√(n : ℝ) * CC i (n - 1) m + √(i : ℝ) * CC (i - 1) n m) / 4 * s2

lemma CC_n (i n m : ℕ) : √(n + 1 : ℝ) * CC i (n + 1) m =
    (√(i : ℝ) * CC (i - 1) n m - √(n : ℝ) * CC i (n - 1) m) / 2 + √2 / 2 * √(m : ℝ) * CC i n (m - 1) := by
  rw [CC_comm, CC_i, CC_comm n, CC_comm n, CC_comm (n - 1)]

lemma he00 (y : ℝ) : he 0 y * he 0 y = √(tt 0 / √2) * ch 0 y := by
  have : √√2 ≠ 0 := by positivity
  rw [ch, he, tt0, Real.sqrt_div' _ (Real.sqrt_nonneg 2)]
  --> ⊢ (fun y => √(1 / √Real.pi) * Real.exp (-(1 / 2) * y ^ 2)) y * (fun y => √(1 / √Real.pi) * Real.exp (-(1 / 2) * y ^ 2)) y = √(1 / √Real.pi) / √√2 * (√√2 * (fun y => √(1 / √Real.pi) * Real.exp (-(1 / 2) * y ^ 2)) (√2 * y))
  simp only
  --> ⊢ … * (√(1 / √Real.pi) * Real.exp (-(1 / 2) * y ^ 2)) = √(1 / √Real.pi) / √√2 * (√√2 * (√(1 / √Real.pi) * Real.exp (-(1 / 2) * (√2 * y) ^ 2)))
  rw [show -(1 / 2) * (√2 * y) ^ 2 = -(1 / 2) * y ^ 2 + -(1 / 2) * y ^ 2 by linear_combination -y ^ 2 / 2 * s2,
    Real.exp_add]
  --> ⊢ … = √(1 / √Real.pi) / √√2 * (√√2 * (√(1 / √Real.pi) * (Real.exp (-(1 / 2) * y ^ 2) * Real.exp (-(1 / 2) * y ^ 2))))
  field_simp

lemma CC_0 : CC 0 0 0 = √(tt 0 / √2) := by
  simp only [CC, he00]; simp only [mul_assoc, integral_const_mul]
  --> ⊢ √(tt 0 / √2) * ∫ (a : ℝ), ch 0 a * ch 0 a = √(tt 0 / √2)
  rw [← ip, ch_on.on]; /-> ⊢ (√(tt 0 / √2) * if 0 = 0 then 1 else 0) = √(tt 0 / √2) -/ simp

lemma CC_zero : ∀ m i n : ℕ, i + n < m → CC i n m = 0
  | m + 1, i, n, h => by
    --> ⊢ CC i n (m + 1) = 0
    apply mul_left_cancel₀ (sne m)
    --> ⊢ √(↑m + 1) * CC i n (m + 1) = √(↑m + 1) * 0
    have a : √(i : ℝ) * CC (i - 1) n m = 0 := by
      by_cases e : i = 0
      --> e : i = 0
      · simp [e]
      --> e : ¬i = 0
      · rw [CC_zero m _ _ (by omega), mul_zero]
    have b : √(n : ℝ) * CC i (n - 1) m = 0 := by
      by_cases e : n = 0
      --> e : n = 0
      · simp [e]
      --> e : ¬n = 0
      · rw [CC_zero m _ _ (by omega), mul_zero]
    rw [CC_m, a, b]; /-> ⊢ √2 / 2 * (0 + 0) = √(↑m + 1) * 0 -/ simp

lemma he_mul (B : ℕ) (y : ℝ) (i n : ℕ) : i + n < B → he i y * he n y = ∑ m ∈ range B, CC i n m * ch m y := by
  have tel : ∀ i n B : ℕ, ∑ m ∈ range (B + 1), (CY i n m - y * CC i n m) * ch m y =
      √(B + 1 : ℝ) * (CC i n (B + 1) * ch B y - CC i n B * ch (B + 1) y) / 2 := fun i n B => by
    --> ⊢ ∑ m ∈ range (B + 1), (CY i n m - y * CC i n m) * ch m y = √(↑B + 1) * (CC i n (B + 1) * ch B y - CC i n B * ch (B + 1) y) / 2
    induction B with
    | zero =>
      --> ⊢ ∑ m ∈ range (0 + 1), (CY i n m - y * CC i n m) * ch m y = √(↑0 + 1) * (CC i n (0 + 1) * ch 0 y - CC i n 0 * ch (0 + 1) y) / 2
      have a := CY_m i n 0; have b := ch_rec 0 y
      --> a : √(↑0 + 1) * CC i n (0 + 1) + √↑0 * CC i n (0 - 1) = 2 * CY i n 0
      --> b : √(↑0 + 1) * ch (0 + 1) y = 2 * y * ch 0 y - √↑0 * ch (0 - 1) y
      simp at a b ⊢; rw [a, b]; /-> a : CC i n 1 = 2 * CY i n 0;  b : ch 1 y = 2 * y * ch 0 y  ⊢ (CY i n 0 - y * CC i n 0) * ch 0 y = (2 * CY i n 0 * ch 0 y - CC i n 0 * (2 * y * ch 0 y)) / 2 -/ ring
    | succ B ih =>
      --> ih : ∑ m ∈ range (B + 1), (CY i n m - y * CC i n m) * ch m y = √(↑B + 1) * (CC i n (B + 1) * ch B y - CC i n B * ch (B + 1) y) / 2
      --> ⊢ ∑ m ∈ range (B + 1 + 1), (CY i n m - y * CC i n m) * ch m y = √(↑(B + 1) + 1) * (CC i n (B + 1 + 1) * ch (B + 1) y - CC i n (B + 1) * ch (B + 1 + 1) y) / 2
      have a := CY_m i n (B + 1); have b := ch_rec (B + 1) y
      --> a : √(↑(B + 1) + 1) * CC i n (B + 1 + 1) + √↑(B + 1) * CC i n (B + 1 - 1) = 2 * CY i n (B + 1)
      --> b : √(↑(B + 1) + 1) * ch (B + 1 + 1) y = 2 * y * ch (B + 1) y - √↑(B + 1) * ch (B + 1 - 1) y
      rw [sum_range_succ, ih]; push_cast at a b ⊢
      --> a : √(↑B + 1 + 1) * CC i n (B + 1 + 1) + √(↑B + 1) * CC i n B = 2 * CY i n (B + 1)
      --> b : √(↑B + 1 + 1) * ch (B + 1 + 1) y = 2 * y * ch (B + 1) y - √(↑B + 1) * ch B y
      --> ⊢ √(↑B + 1) * (CC i n (B + 1) * ch B y - CC i n B * ch (B + 1) y) / 2 + (CY i n (B + 1) - y * CC i n (B + 1)) * ch (B + 1) y = √(↑B + 1 + 1) * … / 2
      linear_combination -ch (B + 1) y / 2 * a + CC i n (B + 1) / 2 * b
  have step : ∀ n, (n < B → he 0 y * he n y = ∑ m ∈ range B, CC 0 n m * ch m y) →
      ∀ i, i + n < B → he i y * he n y = ∑ m ∈ range B, CC i n m * ch m y := fun n h0 i => by
    --> h0 : n < B → he 0 y * he n y = ∑ m ∈ range B, CC 0 n m * ch m y
    induction i using two_ind with
    --> ⊢ 0 + n < B → he 0 y * he n y = ∑ m ∈ range B, CC 0 n m * ch m y
    | h0 => simpa using h0
    | h1 i a b =>
      --> a : i + n < B → he i y * he n y = ∑ m ∈ range B, CC i n m * ch m y
      --> b : i - 1 + n < B → he (i - 1) y * he n y = ∑ m ∈ range B, CC (i - 1) n m * ch m y
      --> ⊢ i + 1 + n < B → he (i + 1) y * he n y = ∑ m ∈ range B, CC (i + 1) n m * ch m y
      intro h
      --> h : i + 1 + n < B
      apply mul_left_cancel₀ (sne i)
      --> ⊢ √(↑i + 1) * (he (i + 1) y * he n y) = √(↑i + 1) * ∑ m ∈ range B, CC (i + 1) n m * ch m y
      obtain ⟨B, rfl⟩ : ∃ b, B = b + 1 := ⟨B - 1, by omega⟩
      --> ⊢ √(↑i + 1) * (he (i + 1) y * he n y) = √(↑i + 1) * ∑ m ∈ range (B + 1), CC (i + 1) n m * ch m y
      have t := tel i n B
      --> t : ∑ m ∈ range (B + 1), (CY i n m - y * CC i n m) * ch m y = √(↑B + 1) * (CC i n (B + 1) * ch B y - CC i n B * ch (B + 1) y) / 2
      rw [CC_zero (B + 1) i n (by omega), CC_zero B i n (by omega)] at t
      --> t : ∑ m ∈ range (B + 1), (CY i n m - y * CC i n m) * ch m y = √(↑B + 1) * (0 * ch B y - 0 * ch (B + 1) y) / 2
      have e : √(i + 1 : ℝ) * ∑ m ∈ range (B + 1), CC (i + 1) n m * ch m y =
          √2 * ∑ m ∈ range (B + 1), (CY i n m - y * CC i n m) * ch m y +
          √2 * y * ∑ m ∈ range (B + 1), CC i n m * ch m y - √(i : ℝ) * ∑ m ∈ range (B + 1), CC (i - 1) n m * ch m y := by
        simp only [mul_sum, ← sum_add_distrib, ← sum_sub_distrib]
        --> ⊢ ∑ i_1 ∈ range (B + 1), √(↑i + 1) * (CC (i + 1) n i_1 * ch i_1 y) = ∑ x ∈ range (B + 1), (√2 * ((CY i n x - y * CC i n x) * ch x y) + √2 * y * (CC i n x * ch x y) - √↑i * (CC (i - 1) n x * ch x y))
        exact sum_congr rfl fun m _ => by linear_combination ch m y * CY_i i n m
      rw [e, t, ← a (by omega), ← b (by omega)]
      --> ⊢ √(↑i + 1) * (he (i + 1) y * he n y) = √2 * (√(↑B + 1) * (0 * ch B y - 0 * ch (B + 1) y) / 2) + √2 * y * (he i y * he n y) - √↑i * (he (i - 1) y * he n y)
      linear_combination he n y * he_rec i y
  refine step n (fun h => ?_) i
  --> h : n < B  ⊢ he 0 y * he n y = ∑ m ∈ range B, CC 0 n m * ch m y
  simp only [mul_comm (he 0 y), CC_comm 0]
  --> ⊢ he n y * he 0 y = ∑ x ∈ range B, CC n 0 x * ch x y
  refine step 0 (fun h => ?_) n h
  --> h : 0 < B  ⊢ he 0 y * he 0 y = ∑ m ∈ range B, CC 0 0 m * ch m y
  rw [sum_eq_single_of_mem 0 (mem_range.2 h) fun m _ e => by rw [CC_zero m 0 0 (by omega), zero_mul], CC_0, he00]

lemma CC_L (L : ℕ) : 2 ^ L * CC L 0 0 ^ 2 = tt L / √2 := by
  induction L using Nat.twoStepInduction with
  --> ⊢ 2 ^ 0 * CC 0 0 0 ^ 2 = tt 0 / √2
  | zero => rw [CC_0, Real.sq_sqrt (by unfold tt; positivity)]; /-> ⊢ 2 ^ 0 * (tt 0 / √2) = tt 0 / √2 -/ simp
  --> ⊢ 2 ^ 1 * CC 1 0 0 ^ 2 = tt 1 / √2
  | one => have := CC_i 0 0 0; simp at this; /-> this : CC 1 0 0 = 0 -/ simp [this, tt1]
  | more L a _ =>
    --> a : 2 ^ L * CC L 0 0 ^ 2 = tt L / √2;  a✝ : 2 ^ (L + 1) * CC (L + 1) 0 0 ^ 2 = tt (L + 1) / √2
    --> ⊢ 2 ^ (L + 2) * CC (L + 2) 0 0 ^ 2 = tt (L + 2) / √2
    have := congrArg (· ^ 2) (CC_i (L + 1) 0 0)
    --> this : (√(↑(L + 1) + 1) * CC (L + 1 + 1) 0 0) ^ 2 = ((√↑0 * CC (L + 1) (0 - 1) 0 - √↑(L + 1) * CC (L + 1 - 1) 0 0) / 2 + √2 / 2 * √↑0 * CC (L + 1) 0 (0 - 1)) ^ 2
    simp only [Nat.cast_zero, Real.sqrt_zero, mul_zero, zero_mul, zero_sub, add_zero, neg_sq, mul_pow, div_pow,
      Nat.add_sub_cancel] at this
    --> this : √(↑(L + 1) + 1) ^ 2 * CC (L + 1 + 1) 0 0 ^ 2 = √↑(L + 1) ^ 2 * CC L 0 0 ^ 2 / 2 ^ 2
    rw [Real.sq_sqrt (by positivity), Real.sq_sqrt (by positivity)] at this
    --> this : (↑(L + 1) + 1) * CC (L + 1 + 1) 0 0 ^ 2 = ↑(L + 1) * CC L 0 0 ^ 2 / 2 ^ 2
    push_cast at this
    --> this : (↑L + 1 + 1) * CC (L + 1 + 1) 0 0 ^ 2 = (↑L + 1) * CC L 0 0 ^ 2 / 2 ^ 2
    rw [tt2, mul_div_assoc, ← a, div_mul_eq_mul_div, eq_div_iff (by positivity)]
    --> ⊢ 2 ^ (L + 2) * CC (L + 2) 0 0 ^ 2 * (↑L + 2) = (↑L + 1) * (2 ^ L * CC L 0 0 ^ 2)
    linear_combination 4 * 2 ^ L * this

lemma CC_sq (n i : ℕ) : CC i n 0 ^ 2 = (i + n).choose n * CC (i + n) 0 0 ^ 2 := by
  induction n generalizing i with
  --> ⊢ CC i 0 0 ^ 2 = ↑((i + 0).choose 0) * CC (i + 0) 0 0 ^ 2
  | zero => simp
  | succ n ih =>
    --> ih : ∀ (i : ℕ), CC i n 0 ^ 2 = ↑((i + n).choose n) * CC (i + n) 0 0 ^ 2
    --> ⊢ CC i (n + 1) 0 ^ 2 = ↑((i + (n + 1)).choose (n + 1)) * CC (i + (n + 1)) 0 0 ^ 2
    have a : (√(n + 1 : ℝ) * CC i (n + 1) 0) ^ 2 = (√(i + 1 : ℝ) * CC (i + 1) n 0) ^ 2 := by
      rw [CC_n, CC_i]; simp; /-> ⊢ ((√↑i * CC (i - 1) n 0 - √↑n * CC i (n - 1) 0) / 2) ^ 2 = ((√↑n * CC i (n - 1) 0 - √↑i * CC (i - 1) n 0) / 2) ^ 2 -/ ring
    rw [mul_pow, mul_pow, Real.sq_sqrt (by positivity), Real.sq_sqrt (by positivity), ih,
      show i + 1 + n = i + (n + 1) by ring] at a
    --> a : (↑n + 1) * CC i (n + 1) 0 ^ 2 = (↑i + 1) * (↑((i + (n + 1)).choose n) * CC (i + (n + 1)) 0 0 ^ 2)
    have b := Nat.choose_succ_right_eq (i + (n + 1)) n
    --> b : (i + (n + 1)).choose (n + 1) * (n + 1) = (i + (n + 1)).choose n * (i + (n + 1) - n)
    rw [show i + (n + 1) - n = i + 1 by omega] at b
    --> b : (i + (n + 1)).choose (n + 1) * (n + 1) = (i + (n + 1)).choose n * (i + 1)
    have b := congrArg (Nat.cast : ℕ → ℝ) b
    --> b : ↑((i + (n + 1)).choose (n + 1) * (n + 1)) = ↑((i + (n + 1)).choose n * (i + 1))
    push_cast at b
    --> b : ↑((i + (n + 1)).choose (n + 1)) * (↑n + 1) = ↑((i + (n + 1)).choose n) * (↑i + 1)
    apply mul_left_cancel₀ (show (n + 1 : ℝ) ≠ 0 by positivity)
    --> ⊢ (↑n + 1) * CC i (n + 1) 0 ^ 2 = (↑n + 1) * (↑((i + (n + 1)).choose (n + 1)) * CC (i + (n + 1)) 0 0 ^ 2)
    linear_combination a - CC (i + (n + 1)) 0 0 ^ 2 * b

/-- The contact conserves the pair's centre-of-mass quanta. -/
lemma talmi (m L m' : ℕ) : ∑ p ∈ antidiagonal L, CC p.1 p.2 m * CC p.1 p.2 m' =
    if m = m' then if m ≤ L then tt (L - m) / √2 else 0 else 0 := by
  have key : ∀ L m m' : ℕ, √(m + 1 : ℝ) * ∑ p ∈ antidiagonal (L + 1), CC p.1 p.2 (m + 1) * CC p.1 p.2 m' =
      √(m' : ℝ) * ∑ p ∈ antidiagonal L, CC p.1 p.2 m * CC p.1 p.2 (m' - 1) := fun L m m' => by
    --> ⊢ √(↑m + 1) * ∑ p ∈ HasAntidiagonal.antidiagonal (L + 1), CC p.1 p.2 (m + 1) * CC p.1 p.2 m' = √↑m' * ∑ p ∈ HasAntidiagonal.antidiagonal L, CC p.1 p.2 m * CC p.1 p.2 (m' - 1)
    trans ∑ p ∈ antidiagonal (L + 1), √2 / 2 * √(p.1 : ℝ) * CC (p.1 - 1) p.2 m * CC p.1 p.2 m' +
      ∑ p ∈ antidiagonal (L + 1), √2 / 2 * √(p.2 : ℝ) * CC p.1 (p.2 - 1) m * CC p.1 p.2 m'
    --> ⊢ … = ∑ p ∈ HasAntidiagonal.antidiagonal (L + 1), √2 / 2 * √↑p.1 * CC (p.1 - 1) p.2 m * CC p.1 p.2 m' + ∑ p ∈ HasAntidiagonal.antidiagonal (L + 1), √2 / 2 * √↑p.2 * CC p.1 (p.2 - 1) m * CC p.1 p.2 m'
    · rw [mul_sum, ← sum_add_distrib]
      --> ⊢ ∑ i ∈ …, √(↑m + 1) * (CC i.1 i.2 (m + 1) * CC i.1 i.2 m') = ∑ x ∈ …, (√2 / 2 * √↑x.1 * CC (x.1 - 1) x.2 m * CC x.1 x.2 m' + √2 / 2 * √↑x.2 * CC x.1 (x.2 - 1) m * CC x.1 x.2 m')
      exact sum_congr rfl fun p _ => by linear_combination CC p.1 p.2 m' * CC_m p.1 p.2 m
    --> ⊢ ∑ p ∈ …, √2 / 2 * √↑p.1 * CC (p.1 - 1) p.2 m * CC p.1 p.2 m' + ∑ p ∈ HasAntidiagonal.antidiagonal (L + 1), √2 / 2 * √↑p.2 * CC p.1 (p.2 - 1) m * CC p.1 p.2 m' = …
    rw [Nat.sum_antidiagonal_succ, Nat.sum_antidiagonal_succ']
    simp only [Nat.cast_zero, Real.sqrt_zero, mul_zero, zero_mul, zero_add, ← sum_add_distrib, mul_sum]
    --> ⊢ ∑ x ∈ HasAntidiagonal.antidiagonal L, (√2 / 2 * √↑(x.1 + 1) * CC (x.1 + 1 - 1) x.2 m * CC (x.1 + 1) x.2 m' + √2 / 2 * √↑(x.2 + 1) * CC x.1 (x.2 + 1 - 1) m * CC x.1 (x.2 + 1) m') = ∑ i ∈ HasAntidiagonal.antidiagonal L, √↑m' * (CC i.1 i.2 m * CC i.1 i.2 (m' - 1))
    refine sum_congr rfl fun p _ => ?_
    --> p : ℕ × ℕ;  x✝ : p ∈ HasAntidiagonal.antidiagonal L
    --> ⊢ √2 / 2 * √↑(p.1 + 1) * CC (p.1 + 1 - 1) p.2 m * CC (p.1 + 1) p.2 m' + √2 / 2 * √↑(p.2 + 1) * CC p.1 (p.2 + 1 - 1) m * CC p.1 (p.2 + 1) m' = √↑m' * (CC p.1 p.2 m * CC p.1 p.2 (m' - 1))
    push_cast
    --> ⊢ √2 / 2 * √(↑p.1 + 1) * CC p.1 p.2 m * CC (p.1 + 1) p.2 m' + √2 / 2 * √(↑p.2 + 1) * CC p.1 p.2 m * CC p.1 (p.2 + 1) m' = …
    linear_combination √2 / 2 * CC p.1 p.2 m * (CC_i p.1 p.2 m' + CC_n p.1 p.2 m') +
      √(m' : ℝ) * CC p.1 p.2 m * CC p.1 p.2 (m' - 1) / 2 * s2
  have z : ∀ L m : ℕ, ∑ p ∈ antidiagonal L, CC p.1 p.2 (m + 1) * CC p.1 p.2 0 = 0 := by
    rintro (_ | L) m
    --> ⊢ ∑ p ∈ HasAntidiagonal.antidiagonal 0, CC p.1 p.2 (m + 1) * CC p.1 p.2 0 = 0
    · simp [CC_zero (m + 1) 0 0]
    --> ⊢ ∑ p ∈ HasAntidiagonal.antidiagonal (L + 1), CC p.1 p.2 (m + 1) * CC p.1 p.2 0 = 0
    · simpa [sne] using key L m 0
  induction m generalizing L m' with
  | zero =>
    --> ⊢ ∑ p ∈ HasAntidiagonal.antidiagonal L, CC p.1 p.2 0 * CC p.1 p.2 m' = if 0 = m' then if 0 ≤ L then tt (L - 0) / √2 else 0 else 0
    rcases m' with _ | m'
    --> ⊢ ∑ p ∈ HasAntidiagonal.antidiagonal L, CC p.1 p.2 0 * CC p.1 p.2 0 = if 0 = 0 then … else 0
    · simp only [if_true, zero_le, Nat.sub_zero, ← CC_L]
      --> ⊢ ∑ p ∈ HasAntidiagonal.antidiagonal L, CC p.1 p.2 0 * CC p.1 p.2 0 = 2 ^ L * CC L 0 0 ^ 2
      rw [sum_congr rfl fun p hp => by rw [← sq, CC_comm, CC_sq, add_comm, mem_antidiagonal.1 hp], ← sum_mul,
        Nat.sum_antidiagonal_eq_sum_range_succ_mk]
      --> ⊢ (∑ k ∈ range L.succ, ↑(L.choose (k, L - k).1)) * CC L 0 0 ^ 2 = 2 ^ L * CC L 0 0 ^ 2
      simp only [← Nat.cast_sum, Nat.sum_range_choose]; /-> ⊢ ↑(2 ^ L) * CC L 0 0 ^ 2 = 2 ^ L * CC L 0 0 ^ 2 -/ simp
    --> ⊢ ∑ p ∈ HasAntidiagonal.antidiagonal L, CC p.1 p.2 0 * CC p.1 p.2 (m' + 1) = if 0 = m' + 1 then … else 0
    · simp only [mul_comm (CC _ _ 0), z]; /-> ⊢ 0 = if 0 = m' + 1 then if 0 ≤ L then tt (L - 0) / √2 else 0 else 0 -/ simp
  | succ m ih =>
    --> ih : ∀ (L m' : ℕ), ∑ p ∈ HasAntidiagonal.antidiagonal L, CC p.1 p.2 m * CC p.1 p.2 m' = if m = m' then if m ≤ L then tt (L - m) / √2 else 0 else 0
    --> ⊢ ∑ p ∈ HasAntidiagonal.antidiagonal L, CC p.1 p.2 (m + 1) * CC p.1 p.2 m' = if m + 1 = m' then if m + 1 ≤ L then tt (L - (m + 1)) / √2 else 0 else 0
    rcases m' with _ | m'
    --> ⊢ ∑ p ∈ HasAntidiagonal.antidiagonal L, CC p.1 p.2 (m + 1) * CC p.1 p.2 0 = if m + 1 = 0 then … else 0
    · simp [z]
    --> ⊢ ∑ p ∈ HasAntidiagonal.antidiagonal L, CC p.1 p.2 (m + 1) * CC p.1 p.2 (m' + 1) = if m + 1 = m' + 1 then … else 0
    rcases L with _ | L
    --> ⊢ ∑ p ∈ HasAntidiagonal.antidiagonal 0, … = if m + 1 = m' + 1 then if m + 1 ≤ 0 then tt (0 - (m + 1)) / √2 else 0 else 0
    · simp [CC_zero (m + 1) 0 0]
    --> ⊢ ∑ p ∈ HasAntidiagonal.antidiagonal (L + 1), … = if m + 1 = m' + 1 then if m + 1 ≤ L + 1 then tt (L + 1 - (m + 1)) / √2 else 0 else 0
    apply mul_left_cancel₀ (sne m)
    --> ⊢ √(↑m + 1) * … = √(↑m + 1) * …
    rw [key, Nat.add_sub_cancel, ih]
    --> ⊢ (√↑(m' + 1) * if m = m' then if m ≤ L then tt (L - m) / √2 else 0 else 0) = …
    by_cases e : m = m' <;> simp [e]

/-- The direct term of the Birman–Schwinger operator is diagonal. -/
lemma direct {F D : ℕ → ℝ} (hF : ∀ L, 0 ≤ F L) (hD : ∀ m n, ∑ r ∈ range n, tt r / √2 * F (m + r) ≤ D m)
    (B M : ℕ) (f : ℕ → ℝ) :
    ∑ i ∈ range B, ∑ n ∈ range B, F (i + n) * (∑ m ∈ range M, f m * CC i n m) ^ 2 ≤ ∑ m ∈ range M, D m * f m ^ 2 := by
  calc _ ≤ ∑ L ∈ range (2 * B), ∑ p ∈ antidiagonal L, F L * (∑ m ∈ range M, f m * CC p.1 p.2 m) ^ 2 := by
        rw [← sum_product', ← sum_fiberwise_of_maps_to (g := fun p : ℕ × ℕ => p.1 + p.2) (t := range (2 * B))
          (fun p hp => by simp at hp ⊢; /-> p : ℕ × ℕ;  hp : p.1 < B ∧ p.2 < B  ⊢ p.1 + p.2 < 2 * B -/ omega)]
        --> ⊢ ∑ j ∈ range (2 * B), ∑ i ∈ range B ×ˢ range B with i.1 + i.2 = j, F (i.1 + i.2) * (∑ m ∈ range M, f m * CC i.1 i.2 m) ^ 2 ≤ …
        refine sum_le_sum fun L _ => ?_
        --> L : ℕ;  x✝ : L ∈ range (2 * B)  ⊢ ∑ i ∈ range B ×ˢ range B with i.1 + i.2 = L, … ≤ …
        rw [sum_congr rfl fun p hp => by rw [(mem_filter.1 hp).2]]
        --> ⊢ ∑ p ∈ range B ×ˢ range B with p.1 + p.2 = L, … ≤ ∑ p ∈ HasAntidiagonal.antidiagonal L, F L * (∑ m ∈ range M, f m * CC p.1 p.2 m) ^ 2
        exact sum_le_sum_of_subset_of_nonneg (fun p hp => mem_antidiagonal.2 (mem_filter.1 hp).2)
          fun _ _ _ => mul_nonneg (hF _) (sq_nonneg _)
    _ = ∑ L ∈ range (2 * B), ∑ m ∈ range M, (if m ≤ L then tt (L - m) / √2 * F L else 0) * f m ^ 2 := by
        refine sum_congr rfl fun L _ => ?_
        --> L : ℕ;  x✝ : L ∈ range (2 * B)
        --> ⊢ ∑ p ∈ HasAntidiagonal.antidiagonal L, F L * (∑ m ∈ range M, f m * CC p.1 p.2 m) ^ 2 = ∑ m ∈ range M, (if m ≤ L then tt (L - m) / √2 * F L else 0) * f m ^ 2
        simp only [sq, sum_mul_sum, mul_mul_mul_comm (f _)]
        --> ⊢ ∑ x ∈ HasAntidiagonal.antidiagonal L, F L * ∑ x_1 ∈ range M, ∑ x_2 ∈ range M, f x_1 * f x_2 * (CC x.1 x.2 x_1 * CC x.1 x.2 x_2) = ∑ x ∈ range M, (if x ≤ L then tt (L - x) / √2 * F L else 0) * (f x * f x)
        rw [← mul_sum, sum_comm, mul_sum]
        --> ⊢ ∑ i ∈ range M, F L * ∑ x ∈ HasAntidiagonal.antidiagonal L, ∑ x_1 ∈ range M, f i * f x_1 * (CC x.1 x.2 i * CC x.1 x.2 x_1) = …
        refine sum_congr rfl fun m hm => ?_
        --> m : ℕ;  hm : m ∈ range M
        --> ⊢ F L * ∑ x ∈ HasAntidiagonal.antidiagonal L, ∑ x_1 ∈ range M, f m * f x_1 * (CC x.1 x.2 m * CC x.1 x.2 x_1) = (if m ≤ L then tt (L - m) / √2 * F L else 0) * (f m * f m)
        rw [sum_comm]
        --> ⊢ F L * ∑ y ∈ range M, ∑ x ∈ HasAntidiagonal.antidiagonal L, f m * f y * (CC x.1 x.2 m * CC x.1 x.2 y) = …
        simp only [← mul_sum, talmi]
        --> ⊢ (F L * ∑ x ∈ range M, f m * f x * if m = x then if m ≤ L then tt (L - m) / √2 else 0 else 0) = …
        rw [sum_eq_single_of_mem m hm fun b _ e => by simp [e.symm], if_pos rfl]
        --> ⊢ F L * (f m * f m * …) = …
        split <;> ring
    _ ≤ _ := by
        rw [sum_comm]
        --> ⊢ ∑ y ∈ range M, ∑ x ∈ range (2 * B), (if y ≤ x then tt (x - y) / √2 * F x else 0) * f y ^ 2 ≤ ∑ m ∈ range M, D m * f m ^ 2
        refine sum_le_sum fun m _ => ?_
        --> m : ℕ;  x✝ : m ∈ range M
        --> ⊢ ∑ x ∈ range (2 * B), (if m ≤ x then tt (x - m) / √2 * F x else 0) * f m ^ 2 ≤ D m * f m ^ 2
        rw [← sum_mul, ← sum_filter, show (range (2 * B)).filter (m ≤ ·) = Ico m (2 * B) by ext; /-> ⊢ a✝ ∈ {x ∈ range (2 * B) | m ≤ x} ↔ a✝ ∈ Ico m (2 * B) -/ simp [and_comm],
          sum_Ico_eq_sum_range]
        --> ⊢ (∑ k ∈ range (2 * B - m), tt (m + k - m) / √2 * F (m + k)) * f m ^ 2 ≤ D m * f m ^ 2
        gcongr
        --> ⊢ ∑ k ∈ range (2 * B - m), tt (m + k - m) / √2 * F (m + k) ≤ D m
        simpa using hD m _

end BS
end

/-! ## The Birman–Schwinger operator in the oscillator basis

A state has coefficients `c T i`, for fermions in the orbitals `T` and the impurity in orbital `i`.
A function on the contact plane has coefficients `f S m`, for spectators in `S` and the pair in `m`. -/
noncomputable section
namespace BS
open MeasureTheory Finset

def sg (n : ℕ) (S : Finset ℕ) : ℝ := ∏ j ∈ range n, if j ∈ S then -1 else 1
def en (S : Finset ℕ) : ℕ := ∑ j ∈ S, j
abbrev PS (B k : ℕ) := powersetCard k (range B)

lemma sg_sq (n : ℕ) (S : Finset ℕ) : sg n S ^ 2 = 1 := by
  rw [sg, ← prod_pow]; /-> ⊢ ∏ x ∈ range n, (if x ∈ S then -1 else 1) ^ 2 = 1 -/ exact prod_eq_one fun j _ => by split <;> simp
@[simp] lemma sg_insert (n : ℕ) (S : Finset ℕ) : sg n (insert n S) = sg n S :=
  prod_congr rfl fun j hj => by simp [(mem_range.1 hj).ne]
@[simp] lemma sg_erase (n : ℕ) (S : Finset ℕ) : sg n (S.erase n) = sg n S :=
  prod_congr rfl fun j hj => by simp [(mem_range.1 hj).ne]
lemma en_erase {n : ℕ} {T : Finset ℕ} (h : n ∈ T) : en (T.erase n) + n = en T := sum_erase_add _ _ h
lemma en_insert {n : ℕ} {T : Finset ℕ} (h : n ∉ T) : en (insert n T) = en T + n := by
  rw [en, sum_insert h, add_comm, en]

lemma reindex (B k : ℕ) (F : Finset ℕ → ℕ → ℝ) : ∑ T ∈ PS B (k + 1), ∑ n ∈ T, F T n =
    ∑ S ∈ PS B k, ∑ n ∈ range B, if n ∉ S then F (insert n S) n else 0 := by
  simp only [← sum_filter]
  --> ⊢ ∑ T ∈ PS B (k + 1), ∑ n ∈ T, F T n = ∑ x ∈ PS B k, ∑ a ∈ range B with a ∉ x, F (insert a x) a
  rw [sum_sigma', sum_sigma']
  --> ⊢ ∑ x ∈ (PS B (k + 1)).sigma fun T => T, F x.fst x.snd = ∑ x ∈ (PS B k).sigma fun x => {a ∈ range B | a ∉ x}, F (insert x.snd x.fst) x.snd
  refine sum_nbij' (fun p => ⟨p.1.erase p.2, p.2⟩) (fun p => ⟨insert p.2 p.1, p.2⟩) ?_ ?_ ?_ ?_ ?_ <;>
    rintro ⟨T, n⟩ h <;> simp only [mem_sigma, mem_powersetCard, mem_filter] at h ⊢
  --> T : Finset ℕ;  n : ℕ;  h : (T ⊆ range B ∧ #T = k + 1) ∧ n ∈ T
  --> ⊢ (T.erase n ⊆ range B ∧ #(T.erase n) = k) ∧ n ∈ range B ∧ n ∉ T.erase n
  · exact ⟨⟨(erase_subset _ _).trans h.1.1, by simp [h.2, h.1.2]⟩, h.1.1 h.2, by simp⟩
  --> T : Finset ℕ;  n : ℕ;  h : (T ⊆ range B ∧ #T = k) ∧ n ∈ range B ∧ n ∉ T
  --> ⊢ (insert n T ⊆ range B ∧ #(insert n T) = k + 1) ∧ n ∈ insert n T
  · exact ⟨⟨insert_subset h.2.1 h.1.1, by simp [h.2.2, h.1.2]⟩, by simp⟩
  --> T : Finset ℕ;  n : ℕ;  h : (T ⊆ range B ∧ #T = k + 1) ∧ n ∈ T  ⊢ ⟨insert n (T.erase n), n⟩ = ⟨T, n⟩
  · simp [h.2]
  --> T : Finset ℕ;  n : ℕ;  h : (T ⊆ range B ∧ #T = k) ∧ n ∈ range B ∧ n ∉ T
  --> ⊢ ⟨(insert n T).erase n, n⟩ = ⟨T, n⟩
  · simp [h.2.2]
  --> T : Finset ℕ;  n : ℕ;  h : (T ⊆ range B ∧ #T = k + 1) ∧ n ∈ T  ⊢ F T n = F (insert n (T.erase n)) n
  · simp [h.2]

def flip (n : ℕ) (T : Finset ℕ) : Finset ℕ := symmDiff T {n}
lemma mem_flip {n j : ℕ} {T : Finset ℕ} : j ∈ flip n T ↔ if j = n then j ∉ T else j ∈ T := by
  by_cases e : j = n <;> simp [flip, mem_symmDiff, e]

lemma sg_flip (n m : ℕ) (T : Finset ℕ) : sg n (flip m T) = (if m < n then -1 else 1) * sg n T := by
  rw [show (if m < n then -1 else 1 : ℝ) = ∏ j ∈ range n, if j = m then -1 else 1 by simp [prod_ite_eq'],
    sg, sg, ← prod_mul_distrib]
  --> ⊢ (∏ j ∈ range n, if j ∈ flip m T then -1 else 1) = ∏ x ∈ range n, (if x = m then -1 else 1) * if x ∈ T then -1 else 1
  refine prod_congr rfl fun j _ => ?_
  --> j : ℕ;  x✝ : j ∈ range n
  --> ⊢ (if j ∈ flip m T then -1 else 1) = (if j = m then -1 else 1) * if j ∈ T then -1 else 1
  by_cases e : j = m <;> by_cases h : j ∈ T <;> simp_all [mem_flip]

lemma majorana (B : ℕ) (v : ℕ → ℝ) (f : Finset ℕ → ℝ) :
    ∑ T ∈ (range B).powerset, (∑ n ∈ range B, v n * (sg n T * f (flip n T))) ^ 2 =
      (∑ n ∈ range B, v n ^ 2) * ∑ T ∈ (range B).powerset, f T ^ 2 := by
  have ff : ∀ n T, flip n (flip n T) = T := fun n T => by simp [flip]
  have fc : ∀ n m T, flip n (flip m T) = flip m (flip n T) := fun n m T => symmDiff_right_comm _ _ _
  have inv : ∀ n ∈ range B, ∀ F : Finset ℕ → ℝ, ∑ T ∈ (range B).powerset, F (flip n T) = ∑ T ∈ (range B).powerset, F T := by
    intro n hn F
    --> n : ℕ;  hn : n ∈ range B;  F : Finset ℕ → ℝ
    have : ∀ T ∈ (range B).powerset, flip n T ∈ (range B).powerset := fun T h =>
      mem_powerset.2 (symmDiff_subset_union.trans (union_subset (mem_powerset.1 h) (singleton_subset_iff.2 hn)))
    exact sum_nbij' (flip n) (flip n) this this (fun _ _ => ff _ _) (fun _ _ => ff _ _) fun _ _ => rfl
  conv_lhs => simp only [sq, sum_mul_sum, mul_mul_mul_comm (v _)]
  --> ⊢ ∑ x ∈ (range B).powerset, ∑ x_1 ∈ range B, ∑ x_2 ∈ range B, v x_1 * v x_2 * (sg x_1 x * f (flip x_1 x) * (sg x_2 x * f (flip x_2 x))) = …
  rw [sum_comm, sum_mul]
  --> ⊢ ∑ y ∈ range B, ∑ x ∈ (range B).powerset, ∑ x_1 ∈ range B, v y * v x_1 * (sg y x * f (flip y x) * (sg x_1 x * f (flip x_1 x))) = ∑ i ∈ range B, v i ^ 2 * ∑ T ∈ (range B).powerset, f T ^ 2
  refine sum_congr rfl fun n hn => ?_
  --> n : ℕ;  hn : n ∈ range B
  --> ⊢ ∑ x ∈ (range B).powerset, ∑ x_1 ∈ range B, v n * v x_1 * (sg n x * f (flip n x) * (sg x_1 x * f (flip x_1 x))) = v n ^ 2 * ∑ T ∈ (range B).powerset, f T ^ 2
  rw [sum_comm, sum_eq_single_of_mem n hn, ← mul_sum, ← inv n hn (f · ^ 2)]
  --> ⊢ v n * v n * ∑ i ∈ (range B).powerset, sg n i * f (flip n i) * (sg n i * f (flip n i)) = v n ^ 2 * ∑ T ∈ (range B).powerset, f (flip n T) ^ 2
  · simp only [← sq, mul_pow, sg_sq, one_mul]
  --> ⊢ ∀ b ∈ range B, b ≠ n → ∑ x ∈ (range B).powerset, v n * v b * (sg n x * f (flip n x) * (sg b x * f (flip b x))) = 0
  intro m hm e
  --> m : ℕ;  hm : m ∈ range B;  e : m ≠ n
  --> ⊢ ∑ x ∈ (range B).powerset, v n * v m * (sg n x * f (flip n x) * (sg m x * f (flip m x))) = 0
  rw [← mul_sum]
  --> ⊢ v n * v m * ∑ i ∈ (range B).powerset, sg n i * f (flip n i) * (sg m i * f (flip m i)) = 0
  refine mul_eq_zero_of_right _ (self_eq_neg.1 ?_)
  --> ⊢ … = -∑ i ∈ (range B).powerset, sg n i * f (flip n i) * (sg m i * f (flip m i))
  conv_lhs => rw [← inv n hn, ← inv m hm]
  --> ⊢ ∑ T ∈ (range B).powerset, sg n (flip n (flip m T)) * f (flip n (flip n (flip m T))) * (sg m (flip n (flip m T)) * f (flip m (flip n (flip m T)))) = …
  rw [← sum_neg_distrib]
  --> ⊢ … = ∑ x ∈ (range B).powerset, -(sg n x * f (flip n x) * (sg m x * f (flip m x)))
  refine sum_congr rfl fun T _ => ?_
  --> T : Finset ℕ;  x✝ : T ∈ (range B).powerset  ⊢ … = -(sg n T * f (flip n T) * (sg m T * f (flip m T)))
  rw [ff, fc m n, ff]
  --> ⊢ sg n (flip n (flip m T)) * f (flip m T) * (sg m (flip n (flip m T)) * f (flip n T)) = …
  rcases e.lt_or_gt with h | h <;> simp [sg_flip, h, h.not_gt] <;> ring

/-- The Pauli principle: a creation operator has the norm of its orbital. -/
lemma pauli (B k : ℕ) (v : ℕ → ℝ) (f : Finset ℕ → ℝ) :
    ∑ T ∈ PS B (k + 1), (∑ n ∈ T, v n * (sg n T * f (T.erase n))) ^ 2 ≤
      (∑ n ∈ range B, v n ^ 2) * ∑ S ∈ PS B k, f S ^ 2 := by
  have := majorana B v fun S => if #S = k then f S else 0
  --> this : ∑ T ∈ (range B).powerset, (∑ n ∈ range B, v n * (sg n T * if #(flip n T) = k then f (flip n T) else 0)) ^ 2 = (∑ n ∈ range B, v n ^ 2) * ∑ T ∈ (range B).powerset, (if #T = k then f T else 0) ^ 2
  simp only [PS, powersetCard_eq_filter, sum_filter]
  --> ⊢ (∑ a ∈ (range B).powerset, if #a = k + 1 then (∑ n ∈ a, v n * (sg n a * f (a.erase n))) ^ 2 else 0) ≤ (∑ n ∈ range B, v n ^ 2) * ∑ a ∈ (range B).powerset, if #a = k then f a ^ 2 else 0
  simp only [ite_pow, ne_eq, OfNat.ofNat_ne_zero, not_false_eq_true, zero_pow] at this
  --> this : … = (∑ n ∈ range B, v n ^ 2) * ∑ x ∈ (range B).powerset, if #x = k then f x ^ 2 else 0
  rw [← this]
  --> ⊢ … ≤ ∑ T ∈ (range B).powerset, (∑ n ∈ range B, v n * (sg n T * if #(flip n T) = k then f (flip n T) else 0)) ^ 2
  refine sum_le_sum fun T hT => ?_
  --> T : Finset ℕ;  hT : T ∈ (range B).powerset
  --> ⊢ (if #T = k + 1 then (∑ n ∈ T, v n * (sg n T * f (T.erase n))) ^ 2 else 0) ≤ …
  split_ifs with h
  swap; /-> h : ¬#T = k + 1  ⊢ 0 ≤ (∑ n ∈ range B, v n * (sg n T * if #(flip n T) = k then f (flip n T) else 0)) ^ 2 -/ positivity
  --> h : #T = k + 1
  --> ⊢ (∑ n ∈ T, v n * (sg n T * f (T.erase n))) ^ 2 ≤ (∑ n ∈ range B, v n * (sg n T * if #(flip n T) = k then f (flip n T) else 0)) ^ 2
  rw [← sum_subset (mem_powerset.1 hT)]
  --> ⊢ … ≤ (∑ x ∈ T, v x * (sg x T * if #(flip x T) = k then f (flip x T) else 0)) ^ 2
  · refine le_of_eq (congrArg (· ^ 2) (sum_congr rfl fun n hn => ?_))
    --> n : ℕ;  hn : n ∈ T
    --> ⊢ v n * (sg n T * f (T.erase n)) = v n * (sg n T * if #(flip n T) = k then f (flip n T) else 0)
    rw [show flip n T = T.erase n by ext j; /-> j : ℕ  ⊢ j ∈ flip n T ↔ j ∈ T.erase n -/ by_cases e : j = n <;> simp [mem_flip, e, hn]]
    --> ⊢ v n * (sg n T * f (T.erase n)) = v n * (sg n T * if #(T.erase n) = k then f (T.erase n) else 0)
    simp [hn, h]
  --> ⊢ ∀ x ∈ range B, x ∉ T → v x * (sg x T * if #(flip x T) = k then f (flip x T) else 0) = 0
  · intro n _ hn
    --> n : ℕ;  a✝ : n ∈ range B;  hn : n ∉ T
    --> ⊢ v n * (sg n T * if #(flip n T) = k then f (flip n T) else 0) = 0
    rw [show flip n T = insert n T by ext j; /-> j : ℕ  ⊢ j ∈ flip n T ↔ j ∈ insert n T -/ by_cases e : j = n <;> simp [mem_flip, e, hn]]
    --> ⊢ v n * (sg n T * if #(insert n T) = k then f (insert n T) else 0) = 0
    rw [if_neg (by rw [card_insert_of_notMem hn]; omega)]; /-> ⊢ v n * (sg n T * 0) = 0 -/ simp

abbrev Co := Finset ℕ → ℕ → ℝ
def aa (B : ℕ) (f : Co) (S : Finset ℕ) (i n : ℕ) : ℝ := ∑ m ∈ range (2 * B), f S m * CC i n m
/-- The adjoint of the restriction to the contact plane. -/
def uu (B : ℕ) (f : Co) : Co := fun T i => ∑ n ∈ T, sg n T * aa B f (T.erase n) i n
def uK (B K : ℕ) (f : Co) : Co := fun T i => ∑ n ∈ T, (if n < K then sg n T else 0) * aa B f (T.erase n) i n
/-- The restriction to the contact plane. -/
def bb (B : ℕ) (c : Co) : Co := fun S m =>
  ∑ i ∈ range B, ∑ n ∈ range B, CC i n m * if n ∉ S then sg n S * c (insert n S) i else 0
def sumS (B k : ℕ) (F : Co) : ℝ := ∑ S ∈ PS B k, ∑ m ∈ range (2 * B), F S m
def sumT (B k : ℕ) (F : Co) : ℝ := ∑ T ∈ PS B (k + 1), ∑ i ∈ range B, F T i

lemma adjoint (B k : ℕ) (c f : Co) :
    sumT B k (fun T i => c T i * uu B f T i) = sumS B k fun S m => f S m * bb B c S m := by
  simp only [sumT, sumS, uu, bb, aa, mul_sum]
  --> ⊢ ∑ x ∈ PS B (k + 1), ∑ x_1 ∈ range B, ∑ x_2 ∈ x, ∑ i ∈ range (2 * B), c x x_1 * (sg x_2 x * (f (x.erase x_2) i * CC x_1 x_2 i)) = ∑ x ∈ PS B k, ∑ m ∈ range (2 * B), ∑ x_1 ∈ range B, ∑ i ∈ range B, f x m * (CC x_1 i m * if i ∉ x then sg i x * c (insert i x) x_1 else 0)
  rw [sum_congr rfl fun T _ => sum_comm, reindex]
  --> ⊢ (∑ S ∈ PS B k, ∑ n ∈ range B, if n ∉ S then ∑ x ∈ range B, ∑ i ∈ range (2 * B), c (insert n S) x * (sg n (insert n S) * (f ((insert n S).erase n) i * CC x n i)) else 0) = …
  refine sum_congr rfl fun S _ => ?_
  --> S : Finset ℕ;  x✝ : S ∈ PS B k
  --> ⊢ (∑ n ∈ range B, …) = ∑ m ∈ range (2 * B), ∑ x ∈ range B, ∑ i ∈ range B, f S m * (CC x i m * if i ∉ S then sg i S * c (insert i S) x else 0)
  rw [sum_comm (s := range (2 * B)), sum_congr rfl fun T _ => sum_comm (s := range (2 * B)), sum_comm]
  --> ⊢ … = ∑ y ∈ range B, ∑ x ∈ range B, ∑ x_1 ∈ range (2 * B), f S x_1 * (CC x y x_1 * if y ∉ S then sg y S * c (insert y S) x else 0)
  refine sum_congr rfl fun n _ => ?_
  --> n : ℕ;  x✝ : n ∈ range B
  --> ⊢ (if n ∉ S then … else 0) = ∑ x ∈ range B, ∑ x_1 ∈ range (2 * B), f S x_1 * (CC x n x_1 * if n ∉ S then sg n S * c (insert n S) x else 0)
  by_cases h : n ∈ S
  --> h : n ∈ S
  · simp [h]
  --> h : n ∉ S
  · simp only [h, not_false_eq_true, if_true, erase_insert h, sg_insert]
    --> ⊢ ∑ x ∈ range B, ∑ x_1 ∈ range (2 * B), c (insert n S) x * (sg n S * (f S x_1 * CC x n x_1)) = ∑ x ∈ range B, ∑ x_1 ∈ range (2 * B), f S x_1 * (CC x n x_1 * (sg n S * c (insert n S) x))
    exact sum_congr rfl fun i _ => sum_congr rfl fun m _ => by ring

lemma pauli2 (B k K : ℕ) (f : Co) :
    sumT B k (fun T i => uK B K f T i ^ 2) ≤ Rr K * sumS B k fun S m => f S m ^ 2 := by
  let g (S : Finset ℕ) (y : ℝ) := ∑ m ∈ range (2 * B), f S m * ch m y
  let e (T : Finset ℕ) (n : ℕ) (y : ℝ) := ∑ m ∈ range (2 * B), f (T.erase n) m * (he n y * ch m y)
  let F (T : Finset ℕ) (y : ℝ) := ∑ n ∈ T, (if n < K then sg n T else 0) * e T n y
  have p2 := fun n m => ((he_pg n).mul (ch_pg m)).l2
  --> p2 : ∀ (n m : ℕ), MemLp (fun y => he n y * ch m y) 2 volume
  have e2 : ∀ T n, MemLp (e T n) 2 volume := fun T n => l2_sum _ (p2 n) _
  have F2 : ∀ T, MemLp (F T) 2 volume := fun T => l2_sum _ (e2 T) _
  have g2 : ∀ S, Integrable fun y => g S y ^ 2 := fun S => (l2_sum _ ch_on.l2 _).integrable_sq
  have u : ∀ T i, uK B K f T i = ip volume (he i) (F T) := fun T i => by
    --> T : Finset ℕ;  i : ℕ  ⊢ uK B K f T i = ip volume (he i) (F T)
    rw [ip_comm, ip_sum _ (e2 T) _ (he_on.l2 i)]
    --> ⊢ uK B K f T i = ∑ i_1 ∈ T, (if i_1 < K then sg i_1 T else 0) * ip volume (e T i_1) (he i)
    refine sum_congr rfl fun n _ => ?_
    --> n : ℕ;  x✝ : n ∈ T
    --> ⊢ (if n < K then sg n T else 0) * aa B f (T.erase n) i n = (if n < K then sg n T else 0) * ip volume (e T n) (he i)
    rw [ip_sum _ (p2 n) _ (he_on.l2 i)]
    --> ⊢ … = (if n < K then sg n T else 0) * ∑ i_1 ∈ range (2 * B), f (T.erase n) i_1 * ip volume (fun y => he n y * ch i_1 y) (he i)
    simp only [aa, CC, ip_comm _ (he i)]; /-> ⊢ (if n < K then sg n T else 0) * ∑ m ∈ range (2 * B), f (T.erase n) m * ∫ (y : ℝ), he i y * he n y * ch m y = (if n < K then sg n T else 0) * ∑ x ∈ range (2 * B), f (T.erase n) x * ip volume (he i) fun y => he n y * ch x y -/ simp only [ip, mul_assoc]
  calc _ ≤ ∑ T ∈ PS B (k + 1), ∫ y, F T y ^ 2 := sum_le_sum fun T _ => by
        --> T : Finset ℕ;  x✝ : T ∈ PS B (k + 1)
        --> ⊢ ∑ i ∈ range B, (fun T i => uK B K f T i ^ 2) T i ≤ ∫ (y : ℝ), F T y ^ 2
        simp only [u]; /-> ⊢ ∑ x ∈ range B, ip volume (he x) (F T) ^ 2 ≤ ∫ (y : ℝ), F T y ^ 2 -/ exact (he_on.bessel (F2 T) _).trans (by simp [ip, sq])
    _ ≤ ∫ y, Rr K * ∑ S ∈ PS B k, g S y ^ 2 := by
        rw [← integral_finset_sum _ fun T _ => (F2 T).integrable_sq]
        --> ⊢ ∫ (a : ℝ), ∑ i ∈ PS B (k + 1), F i a ^ 2 ≤ ∫ (y : ℝ), Rr K * ∑ S ∈ PS B k, g S y ^ 2
        refine integral_mono (integrable_finset_sum _ fun T _ => (F2 T).integrable_sq)
          ((integrable_finset_sum _ fun S _ => g2 S).const_mul _) fun y => ?_
        --> y : ℝ  ⊢ ∑ i ∈ PS B (k + 1), F i y ^ 2 ≤ Rr K * ∑ S ∈ PS B k, g S y ^ 2
        refine le_trans (le_of_eq ?_) ((pauli B k (fun n => if n < K then he n y else 0) (g · y)).trans ?_)
        --> ⊢ ∑ i ∈ PS B (k + 1), F i y ^ 2 = ∑ T ∈ PS B (k + 1), (∑ n ∈ T, (if n < K then he n y else 0) * (sg n T * g (T.erase n) y)) ^ 2
        · refine sum_congr rfl fun T _ => congrArg (· ^ 2) (sum_congr rfl fun n _ => ?_)
          --> T : Finset ℕ;  x✝¹ : T ∈ PS B (k + 1);  n : ℕ;  x✝ : n ∈ T
          --> ⊢ (if n < K then sg n T else 0) * e T n y = (if n < K then he n y else 0) * (sg n T * g (T.erase n) y)
          simp only [e, g, mul_sum]
          --> ⊢ ∑ i ∈ range (2 * B), (if n < K then sg n T else 0) * (f (T.erase n) i * (he n y * ch i y)) = ∑ i ∈ range (2 * B), (if n < K then he n y else 0) * (sg n T * (f (T.erase n) i * ch i y))
          exact sum_congr rfl fun m _ => by split <;> ring
        --> ⊢ (∑ n ∈ range B, (if n < K then he n y else 0) ^ 2) * ∑ S ∈ PS B k, g S y ^ 2 ≤ Rr K * ∑ S ∈ PS B k, g S y ^ 2
        · refine mul_le_mul_of_nonneg_right (le_trans ?_ (density K y)) (by positivity)
          --> ⊢ ∑ n ∈ range B, (if n < K then he n y else 0) ^ 2 ≤ ∑ j ∈ range K, he j y ^ 2
          simp only [ite_pow, ne_eq, OfNat.ofNat_ne_zero, not_false_eq_true, zero_pow, ← sum_filter]
          --> ⊢ ∑ a ∈ range B with a < K, he a y ^ 2 ≤ ∑ a ∈ range K, he a y ^ 2
          exact sum_le_sum_of_subset_of_nonneg (fun n h => mem_range.2 (mem_filter.1 h).2) fun _ _ _ => sq_nonneg _
    _ = _ := by
        rw [integral_const_mul, integral_finset_sum _ fun S _ => g2 S]
        --> ⊢ Rr K * ∑ i ∈ PS B k, ∫ (a : ℝ), g i a ^ 2 ∂volume = Rr K * sumS B k fun S m => f S m ^ 2
        simp only [g, ch_on.norm, sumS]

lemma aa_zero {B : ℕ} {f : Co} {S : Finset ℕ} (h : ∀ m, f S m = 0) (i n : ℕ) : aa B f S i n = 0 := by
  simp [aa, h]

lemma PS_erase {B k n : ℕ} {T : Finset ℕ} (h : T ∈ PS B (k + 1)) (hn : n ∈ T) : #(T.erase n) = k := by
  simp [hn, (mem_powersetCard.1 h).2]

/-- The Birman–Schwinger bound for highly excited spectators. -/
lemma high (B k cut : ℕ) (w : ℕ → ℝ) (θ : ℝ) (w0 : ∀ n, 0 < w n) (wm : Monotone w)
    (hθ : ∀ n, ∑ j ∈ range n, dR j / w j ≤ θ) (f c : Co) (hf : ∀ S, #S = k → en S < cut → ∀ m, f S m = 0) :
    2 * sumT B k (fun T i => c T i * uu B f T i) ≤
      sumT B k (fun T i => (if en T < cut then 0 else w (en T - cut)) * c T i ^ 2) +
        θ * sumS B k fun S m => f S m ^ 2 := by
  set F := sumS B k fun S m => f S m ^ 2
  --> ⊢ (2 * sumT B k fun T i => c T i * uu B f T i) ≤ (sumT B k fun T i => (if en T < cut then 0 else w (en T - cut)) * c T i ^ 2) + θ * F
  have F0 : 0 ≤ F := by simp only [F, sumS]; /-> ⊢ 0 ≤ ∑ S ∈ PS B k, ∑ m ∈ range (2 * B), f S m ^ 2 -/ positivity
  have uk : ∀ K, ∀ T ∈ PS B (k + 1), en T < cut + K → ∀ i, uu B f T i = uK B K f T i := fun K T hT h i =>
    sum_congr rfl fun n hn => by
      --> K : ℕ;  T : Finset ℕ;  hT : T ∈ PS B (k + 1);  h : en T < cut + K;  i n : ℕ;  hn : n ∈ T
      --> ⊢ sg n T * aa B f (T.erase n) i n = (if n < K then sg n T else 0) * aa B f (T.erase n) i n
      split_ifs with e
      --> e : n < K  ⊢ sg n T * aa B f (T.erase n) i n = sg n T * aa B f (T.erase n) i n
      · rfl
      --> e : ¬n < K  ⊢ sg n T * aa B f (T.erase n) i n = 0 * aa B f (T.erase n) i n
      · rw [aa_zero (hf _ (PS_erase hT hn) (by have := en_erase hn; omega))]; /-> ⊢ sg n T * 0 = 0 * 0 -/ simp
  have u0 : ∀ T ∈ PS B (k + 1), en T < cut → ∀ i, uu B f T i = 0 := fun T hT h i => by
    --> T : Finset ℕ;  hT : T ∈ PS B (k + 1);  h : en T < cut;  i : ℕ  ⊢ uu B f T i = 0
    rw [uk 0 T hT h]; /-> ⊢ uK B 0 f T i = 0 -/ simp [uK]
  let m (K : ℕ) := sumT B k fun T i => if en T < cut + K then uu B f T i ^ 2 else 0
  let s (K : ℕ) := sumT B k fun T i => if en T < cut + K then uu B f T i ^ 2 / w (en T - cut) else 0
  have mb : ∀ K, m K ≤ Rr K * F := fun K => le_trans (sum_le_sum fun T hT => sum_le_sum fun i _ => by
    --> K : ℕ;  T : Finset ℕ;  hT : T ∈ PS B (k + 1);  i : ℕ;  x✝ : i ∈ range B
    --> ⊢ (fun T i => if en T < cut + K then uu B f T i ^ 2 else 0) T i ≤ uK B K f T i ^ 2
    dsimp only; split_ifs with h
    --> h : en T < cut + K  ⊢ uu B f T i ^ 2 ≤ uK B K f T i ^ 2
    · rw [uk K T hT h]
    --> h : ¬en T < cut + K  ⊢ 0 ≤ uK B K f T i ^ 2
    · positivity) (pauli2 B k K f)
  have ab : ∀ K, s K + (Rr K * F - m K) / w K ≤ (∑ j ∈ range K, dR j / w j) * F := fun K => by
    --> K : ℕ  ⊢ s K + (Rr K * F - m K) / w K ≤ (∑ j ∈ range K, dR j / w j) * F
    induction K with
    | zero =>
      --> ⊢ s 0 + (Rr 0 * F - m 0) / w 0 ≤ (∑ j ∈ range 0, dR j / w j) * F
      have a : s 0 = 0 := sum_eq_zero fun T hT => sum_eq_zero fun i _ => ite_eq_right_iff.2 fun h => by simp [u0 T hT h]
      have b : m 0 = 0 := sum_eq_zero fun T hT => sum_eq_zero fun i _ => ite_eq_right_iff.2 fun h => by simp [u0 T hT h]
      simp [a, b, Rr]
    | succ K ih =>
      --> ih : s K + (Rr K * F - m K) / w K ≤ (∑ j ∈ range K, dR j / w j) * F
      --> ⊢ s (K + 1) + (Rr (K + 1) * F - m (K + 1)) / w (K + 1) ≤ (∑ j ∈ range (K + 1), dR j / w j) * F
      have a : s (K + 1) = s K + (m (K + 1) - m K) / w K := by
        simp only [s, m, sumT, ← sum_sub_distrib, sum_div, ← sum_add_distrib]
        --> ⊢ (∑ x ∈ PS B (k + 1), ∑ x_1 ∈ range B, if en x < cut + (K + 1) then uu B f x x_1 ^ 2 / w (en x - cut) else 0) = ∑ x ∈ PS B (k + 1), ∑ x_1 ∈ range B, ((if en x < cut + K then uu B f x x_1 ^ 2 / w (en x - cut) else 0) + ((if en x < cut + (K + 1) then uu B f x x_1 ^ 2 else 0) - if en x < cut + K then uu B f x x_1 ^ 2 else 0) / w K)
        refine sum_congr rfl fun T _ => sum_congr rfl fun i _ => ?_
        --> T : Finset ℕ;  x✝¹ : T ∈ PS B (k + 1);  i : ℕ;  x✝ : i ∈ range B
        --> ⊢ (if en T < cut + (K + 1) then uu B f T i ^ 2 / w (en T - cut) else 0) = (if en T < cut + K then uu B f T i ^ 2 / w (en T - cut) else 0) + ((if en T < cut + (K + 1) then uu B f T i ^ 2 else 0) - if en T < cut + K then uu B f T i ^ 2 else 0) / w K
        split_ifs with a b b <;> first | omega | simp
        --> a : en T < cut + (K + 1);  b : ¬en T < cut + K
        --> ⊢ uu B f T i ^ 2 / w (en T - cut) = uu B f T i ^ 2 / w K
        rw [show en T - cut = K by omega]
      have b := div_le_div_of_nonneg_left (sub_nonneg.2 (mb (K + 1))) (w0 K) (wm K.le_succ)
      --> b : (Rr (K + 1) * F - m (K + 1)) / w K.succ ≤ (Rr (K + 1) * F - m (K + 1)) / w K
      have r : Rr (K + 1) = Rr K + dR K := sum_range_succ _ _
      rw [sum_range_succ]
      --> ⊢ s (K + 1) + (Rr (K + 1) * F - m (K + 1)) / w (K + 1) ≤ (∑ x ∈ range K, dR x / w x + dR K / w K) * F
      linear_combination ih + a + b + F / w K * r
  obtain ⟨K, hK⟩ := ((PS B (k + 1)).image en).exists_nat_subset_range
  --> K : ℕ;  hK : image en (PS B (k + 1)) ⊆ range K
  have sb : s K ≤ θ * F := by
    linarith [ab K, div_nonneg (sub_nonneg.2 (mb K)) (w0 K).le, mul_le_mul_of_nonneg_right (hθ K) F0]
  refine le_trans ?_ (add_le_add le_rfl sb)
  --> ⊢ (2 * sumT B k fun T i => c T i * uu B f T i) ≤ (sumT B k fun T i => (if en T < cut then 0 else w (en T - cut)) * c T i ^ 2) + s K
  simp only [s, sumT, mul_sum, ← sum_add_distrib]
  --> ⊢ ∑ x ∈ PS B (k + 1), ∑ i ∈ range B, 2 * (c x i * uu B f x i) ≤ ∑ x ∈ PS B (k + 1), ∑ x_1 ∈ range B, ((if en x < cut then 0 else w (en x - cut)) * c x x_1 ^ 2 + if en x < cut + K then uu B f x x_1 ^ 2 / w (en x - cut) else 0)
  refine sum_le_sum fun T hT => sum_le_sum fun i _ => ?_
  --> T : Finset ℕ;  hT : T ∈ PS B (k + 1);  i : ℕ;  x✝ : i ∈ range B
  --> ⊢ 2 * (c T i * uu B f T i) ≤ (if en T < cut then 0 else w (en T - cut)) * c T i ^ 2 + if en T < cut + K then uu B f T i ^ 2 / w (en T - cut) else 0
  rw [if_pos (show en T < cut + K by have := mem_range.1 (hK (mem_image_of_mem _ hT)); /-> this : en T < K -/ omega)]
  --> ⊢ 2 * (c T i * uu B f T i) ≤ … + uu B f T i ^ 2 / w (en T - cut)
  split_ifs with h
  --> h : en T < cut  ⊢ 2 * (c T i * uu B f T i) ≤ 0 * c T i ^ 2 + uu B f T i ^ 2 / w (en T - cut)
  · simp [u0 T hT h]
  --> h : ¬en T < cut
  --> ⊢ 2 * (c T i * uu B f T i) ≤ w (en T - cut) * c T i ^ 2 + uu B f T i ^ 2 / w (en T - cut)
  · rw [← sub_le_iff_le_add', le_div_iff₀ (w0 _)]
    --> ⊢ (2 * (c T i * uu B f T i) - w (en T - cut) * c T i ^ 2) * w (en T - cut) ≤ uu B f T i ^ 2
    nlinarith [sq_nonneg (w (en T - cut) * c T i - uu B f T i)]

/-- The part of the Birman–Schwinger operator from intermediate states with at least `Λ` quanta.
The Pauli bound also covers lower states, which are later subtracted. -/
lemma tail (B k cut M Λ : ℕ) (G : ℕ → ℕ → ℝ) (F D : ℕ → ℝ) (G2 : ℝ) (F0 : ∀ L, 0 ≤ F L) (G20 : 0 ≤ G2)
    (hF : ∀ E i, Λ ≤ E + i → G E i ≤ F (E + i)) (hG : ∀ E i, Λ ≤ E + i → E ≤ cut + M → G E i ≤ G2)
    (hD : ∀ m n, ∑ r ∈ range n, tt r / √2 * F (m + r) ≤ D m)
    (f : Co) (hf : ∀ S, ¬(S ⊆ range M ∧ en S < cut) → ∀ m, f S m = 0) :
    sumT B k (fun T i => if Λ ≤ en T + i then G (en T) i * uu B f T i ^ 2 else if T ⊆ range M then G2 * uu B f T i ^ 2 else 0) ≤
      sumS B k fun S m => (D (en S + m) + G2 * Rr M) * f S m ^ 2 := by
  have a : sumT B k (fun T i => ∑ n ∈ T, F (en T + i) * aa B f (T.erase n) i n ^ 2) ≤
      sumS B k fun S m => D (en S + m) * f S m ^ 2 := by
    rw [sumT, sum_congr rfl fun T _ => sum_comm, reindex]
    --> ⊢ (∑ S ∈ PS B k, ∑ n ∈ range B, if n ∉ S then ∑ x ∈ range B, F (en (insert n S) + x) * aa B f ((insert n S).erase n) x n ^ 2 else 0) ≤ …
    refine sum_le_sum fun S _ => le_trans ?_ (direct (F := fun L => F (en S + L)) (fun L => F0 _)
      (fun m n => by simpa only [add_assoc] using hD (en S + m) n) B _ (f S))
    --> S : Finset ℕ;  x✝ : S ∈ PS B k
    --> ⊢ (∑ n ∈ range B, …) ≤ ∑ i ∈ range B, ∑ n ∈ range B, F (en S + (i + n)) * (∑ m ∈ range (2 * B), f S m * CC i n m) ^ 2
    rw [sum_comm]
    --> ⊢ … ≤ ∑ y ∈ range B, ∑ x ∈ range B, F (en S + (x + y)) * (∑ m ∈ range (2 * B), f S m * CC x y m) ^ 2
    refine sum_le_sum fun n _ => ?_
    --> n : ℕ;  x✝ : n ∈ range B
    --> ⊢ (if n ∉ S then … else 0) ≤ ∑ x ∈ range B, F (en S + (x + n)) * (∑ m ∈ range (2 * B), f S m * CC x n m) ^ 2
    split_ifs with h
    --> h : n ∈ S  ⊢ 0 ≤ ∑ x ∈ range B, F (en S + (x + n)) * (∑ m ∈ range (2 * B), f S m * CC x n m) ^ 2
    · exact sum_nonneg fun i _ => mul_nonneg (F0 _) (sq_nonneg _)
    --> h : n ∉ S
    --> ⊢ ∑ x ∈ range B, F (en (insert n S) + x) * aa B f ((insert n S).erase n) x n ^ 2 ≤ ∑ x ∈ range B, F (en S + (x + n)) * (∑ m ∈ range (2 * B), f S m * CC x n m) ^ 2
    · exact sum_le_sum fun i _ => by rw [erase_insert h, en_insert h, add_assoc, add_comm n, aa]
  have b := mul_le_mul_of_nonneg_left (pauli2 B k M f) G20
  --> b : (G2 * sumT B k fun T i => uK B M f T i ^ 2) ≤ G2 * (Rr M * sumS B k fun S m => f S m ^ 2)
  refine le_trans ?_ ((add_le_add a b).trans (by simp only [sumS, mul_sum, add_mul, sum_add_distrib, mul_assoc, le_refl]))
  --> ⊢ … ≤ (sumT B k fun T i => ∑ n ∈ T, F (en T + i) * aa B f (T.erase n) i n ^ 2) + G2 * sumT B k fun T i => uK B M f T i ^ 2
  simp only [sumT, mul_sum, ← sum_add_distrib]
  --> ⊢ (∑ x ∈ PS B (k + 1), ∑ x_1 ∈ range B, if Λ ≤ en x + x_1 then G (en x) x_1 * uu B f x x_1 ^ 2 else if x ⊆ range M then G2 * uu B f x x_1 ^ 2 else 0) ≤ ∑ x ∈ PS B (k + 1), ∑ x_1 ∈ range B, (∑ n ∈ x, F (en x + x_1) * aa B f (x.erase n) x_1 n ^ 2 + G2 * uK B M f x x_1 ^ 2)
  refine sum_le_sum fun T _ => sum_le_sum fun i _ => ?_
  --> T : Finset ℕ;  x✝¹ : T ∈ PS B (k + 1);  i : ℕ;  x✝ : i ∈ range B
  --> ⊢ (if Λ ≤ en T + i then G (en T) i * uu B f T i ^ 2 else if T ⊆ range M then G2 * uu B f T i ^ 2 else 0) ≤ ∑ n ∈ T, F (en T + i) * aa B f (T.erase n) i n ^ 2 + G2 * uK B M f T i ^ 2
  have p : ∀ n ∈ T, 0 ≤ F (en T + i) * aa B f (T.erase n) i n ^ 2 := fun n _ => mul_nonneg (F0 _) (sq_nonneg _)
  have q : 0 ≤ G2 * uK B M f T i ^ 2 := by positivity
  split_ifs with h sub
  rotate_left
  --> h : ¬Λ ≤ en T + i;  sub : T ⊆ range M
  --> ⊢ G2 * uu B f T i ^ 2 ≤ ∑ n ∈ T, F (en T + i) * aa B f (T.erase n) i n ^ 2 + G2 * uK B M f T i ^ 2
  · rw [show uK B M f T i = uu B f T i from sum_congr rfl fun n hn => by rw [if_pos (mem_range.1 (sub hn))]]
    --> ⊢ G2 * uu B f T i ^ 2 ≤ ∑ n ∈ T, F (en T + i) * aa B f (T.erase n) i n ^ 2 + G2 * uu B f T i ^ 2
    exact le_add_of_nonneg_left (sum_nonneg p)
  --> h : ¬Λ ≤ en T + i;  sub : ¬T ⊆ range M
  --> ⊢ 0 ≤ ∑ n ∈ T, F (en T + i) * aa B f (T.erase n) i n ^ 2 + G2 * uK B M f T i ^ 2
  · exact add_nonneg (sum_nonneg p) q
  --> h : Λ ≤ en T + i
  --> ⊢ G (en T) i * uu B f T i ^ 2 ≤ ∑ n ∈ T, F (en T + i) * aa B f (T.erase n) i n ^ 2 + G2 * uK B M f T i ^ 2
  by_cases e : ∃ n ∈ T, M ≤ n
  --> e : ∃ n ∈ T, M ≤ n
  · obtain ⟨n, hn, e⟩ := e
    --> n : ℕ;  hn : n ∈ T;  e : M ≤ n
    refine le_add_of_le_of_nonneg (le_trans ?_ (single_le_sum p hn)) q
    --> ⊢ G (en T) i * uu B f T i ^ 2 ≤ F (en T + i) * aa B f (T.erase n) i n ^ 2
    rw [uu, sum_eq_single_of_mem n hn, mul_pow, sg_sq, one_mul]
    --> ⊢ G (en T) i * aa B f (T.erase n) i n ^ 2 ≤ F (en T + i) * aa B f (T.erase n) i n ^ 2
    · gcongr; /-> ⊢ G (en T) i ≤ F (en T + i) -/ exact hF _ _ h
    --> ⊢ ∀ b ∈ T, b ≠ n → sg b T * aa B f (T.erase b) i b = 0
    · intro j _ ne
      --> j : ℕ;  a✝ : j ∈ T;  ne : j ≠ n  ⊢ sg j T * aa B f (T.erase j) i j = 0
      rw [aa_zero (hf _ fun x => (mem_range.1 (x.1 (mem_erase.2 ⟨ne.symm, hn⟩))).not_ge e), mul_zero]
  --> e : ¬∃ n ∈ T, M ≤ n
  · push_neg at e
    --> e : ∀ n ∈ T, n < M
    refine le_add_of_nonneg_of_le (sum_nonneg p) ?_
    --> ⊢ G (en T) i * uu B f T i ^ 2 ≤ G2 * uK B M f T i ^ 2
    by_cases l : en T ≤ cut + M
    --> l : en T ≤ cut + M
    · rw [show uK B M f T i = uu B f T i from sum_congr rfl fun n hn => by rw [if_pos (e n hn)]]
      --> ⊢ G (en T) i * uu B f T i ^ 2 ≤ G2 * uu B f T i ^ 2
      gcongr; /-> ⊢ G (en T) i ≤ G2 -/ exact hG _ _ h l
    --> l : ¬en T ≤ cut + M
    · rw [show uu B f T i = 0 from sum_eq_zero fun n hn => by
        --> n : ℕ;  hn : n ∈ T  ⊢ sg n T * aa B f (T.erase n) i n = 0
        rw [aa_zero (hf _ fun x => by have := en_erase hn; have := e n hn; omega), mul_zero]]
      --> ⊢ G (en T) i * 0 ^ 2 ≤ G2 * uK B M f T i ^ 2
      simpa using q

/-- The direct and exchange matrix elements, summed over intermediate states below the cutoff. -/
def Kf (Λ : ℕ) (G : Co) (S : Finset ℕ) (m : ℕ) (S' : Finset ℕ) (m' : ℕ) : ℝ :=
  ∑ n ∈ range Λ, if n ∉ S ∧ en S + n - en S' ∉ S' ∧ insert n S = insert (en S + n - en S') S' then
    sg n S * sg (en S + n - en S') S' *
      ∑ i ∈ range (Λ - (en S + n)), G (insert n S) i * CC i n m * CC i (en S + n - en S') m' else 0

def unit (S : Finset ℕ) (m : ℕ) : Co := fun S' m' => if S' = S ∧ m' = m then 1 else 0

lemma sum_unit {A : Finset (Finset ℕ)} {M m : ℕ} {S : Finset ℕ} (h : S ∈ A) (hm : m < M) (F : Co) :
    ∑ S' ∈ A, ∑ m' ∈ range M, unit S m S' m' * F S' m' = F S m := by
  simp [unit, ite_and, h, hm]

lemma uu_unit {B m : ℕ} (hm : m < 2 * B) (S T : Finset ℕ) (i : ℕ) : uu B (unit S m) T i =
    if en T - en S ∉ S ∧ T = insert (en T - en S) S then sg (en T - en S) S * CC i (en T - en S) m else 0 := by
  have a : ∀ n, aa B (unit S m) (T.erase n) i n = if T.erase n = S then CC i n m else 0 := fun n => by
    --> n : ℕ  ⊢ aa B (unit S m) (T.erase n) i n = if T.erase n = S then CC i n m else 0
    simp [aa, unit, ite_and, hm]
  have b : ∀ n ∈ T, T.erase n = S → n = en T - en S := fun n hn e => by have := en_erase hn; rw [e] at this; /-> n : ℕ;  hn : n ∈ T;  e : T.erase n = S;  this : en S + n = en T  ⊢ n = en T - en S -/ omega
  simp only [uu, a]
  --> ⊢ (∑ x ∈ T, sg x T * if T.erase x = S then CC i x m else 0) = …
  generalize en T - en S = j at *
  --> j : ℕ;  b : ∀ n ∈ T, T.erase n = S → n = j
  --> ⊢ … = if j ∉ S ∧ T = insert j S then sg j S * CC i j m else 0
  split_ifs with h
  --> h : j ∉ S ∧ T = insert j S
  --> ⊢ (∑ x ∈ T, sg x T * if T.erase x = S then CC i x m else 0) = sg j S * CC i j m
  · rw [sum_eq_single_of_mem j (by simp [h.2]) fun n hn e => by rw [if_neg fun x => e (b n hn x), mul_zero]]
    --> ⊢ (sg j T * if T.erase j = S then CC i j m else 0) = sg j S * CC i j m
    simp [h.2, h.1]
  --> h : ¬(j ∉ S ∧ T = insert j S)  ⊢ (∑ x ∈ T, sg x T * if T.erase x = S then CC i x m else 0) = 0
  · refine sum_eq_zero fun n hn => ?_
    --> n : ℕ;  hn : n ∈ T  ⊢ (sg n T * if T.erase n = S then CC i n m else 0) = 0
    rw [if_neg fun x => h ?_, mul_zero]
    --> x : T.erase n = S  ⊢ j ∉ S ∧ T = insert j S
    rw [← b n hn x, ← x]; /-> ⊢ n ∉ T.erase n ∧ T = insert n (T.erase n) -/ simp [hn]

lemma Kf_eq {B k Λ m m' : ℕ} {S : Finset ℕ} (G : Co) (S' : Finset ℕ) (hΛ : Λ ≤ B) (h : S ∈ PS B k)
    (hm : m < 2 * B) (hm' : m' < 2 * B) :
    sumT B k (fun T i => (if en T + i < Λ then G T i else 0) * uu B (unit S' m') T i * uu B (unit S m) T i) =
      Kf Λ G S m S' m' := by
  rw [adjoint, sumS, sum_unit h hm, bb, sum_comm, Kf, sum_subset (range_mono hΛ) fun n _ hn => by
    --> n : ℕ;  x✝ : n ∈ range B;  hn : n ∉ range Λ
    --> ⊢ (if n ∉ S ∧ en S + n - en S' ∉ S' ∧ insert n S = insert (en S + n - en S') S' then sg n S * sg (en S + n - en S') S' * ∑ i ∈ range (Λ - (en S + n)), G (insert n S) i * CC i n m * CC i (en S + n - en S') m' else 0) = 0
    simp [show Λ - (en S + n) = 0 by simp at hn; /-> hn : Λ ≤ n -/ omega]]
  --> ⊢ (∑ y ∈ range B, ∑ x ∈ range B, CC x y m * if y ∉ S then sg y S * ((if en (insert y S) + x < Λ then G (insert y S) x else 0) * uu B (unit S' m') (insert y S) x) else 0) = ∑ x ∈ range B, if x ∉ S ∧ en S + x - en S' ∉ S' ∧ insert x S = insert (en S + x - en S') S' then sg x S * sg (en S + x - en S') S' * ∑ i ∈ range (Λ - (en S + x)), G (insert x S) i * CC i x m * CC i (en S + x - en S') m' else 0
  refine sum_congr rfl fun n _ => ?_
  --> n : ℕ;  x✝ : n ∈ range B
  --> ⊢ (∑ x ∈ range B, CC x n m * if n ∉ S then sg n S * ((if en (insert n S) + x < Λ then G (insert n S) x else 0) * uu B (unit S' m') (insert n S) x) else 0) = if n ∉ S ∧ en S + n - en S' ∉ S' ∧ insert n S = insert (en S + n - en S') S' then sg n S * sg (en S + n - en S') S' * ∑ i ∈ range (Λ - (en S + n)), G (insert n S) i * CC i n m * CC i (en S + n - en S') m' else 0
  by_cases e : n ∈ S
  --> e : n ∈ S
  · simp [e]
  --> e : n ∉ S
  simp only [e, not_false_eq_true, if_true, true_and, uu_unit hm', en_insert e]
  --> ⊢ ∑ x ∈ range B, CC x n m * (sg n S * ((if en S + n + x < Λ then G (insert n S) x else 0) * if … then sg (en S + n - en S') S' * CC x (en S + n - en S') m' else 0)) = if en S + n - en S' ∉ S' ∧ insert n S = insert (en S + n - en S') S' then … else 0
  split
  --> h✝ : en S + n - en S' ∉ S' ∧ insert n S = insert (en S + n - en S') S'
  --> ⊢ ∑ x ∈ range B, CC x n m * (sg n S * (… * (sg (en S + n - en S') S' * CC x (en S + n - en S') m'))) = …
  · rw [mul_sum, show range (Λ - (en S + n)) = (range B).filter (en S + n + · < Λ) by ext; simp; omega, sum_filter]
    --> ⊢ … = ∑ a ∈ range B, if en S + n + a < Λ then sg n S * sg (en S + n - en S') S' * (G (insert n S) a * CC a n m * CC a (en S + n - en S') m') else 0
    exact sum_congr rfl fun i _ => by split <;> ring
  --> h✝ : ¬(en S + n - en S' ∉ S' ∧ insert n S = insert (en S + n - en S') S')
  --> ⊢ ∑ x ∈ range B, CC x n m * (sg n S * ((if en S + n + x < Λ then G (insert n S) x else 0) * 0)) = 0
  · simp

def comb (n : ℕ) (S : ℕ → Finset ℕ) (m : ℕ → ℕ) (x : ℕ → ℝ) : Co := fun S' m' => ∑ a ∈ range n, x a * unit (S a) (m a) S' m'

lemma uu_comb (B n : ℕ) (S : ℕ → Finset ℕ) (m : ℕ → ℕ) (x : ℕ → ℝ) (T : Finset ℕ) (i : ℕ) :
    uu B (comb n S m x) T i = ∑ a ∈ range n, x a * uu B (unit (S a) (m a)) T i := by
  simp only [uu, aa, comb, mul_sum, sum_mul]
  --> ⊢ ∑ x_1 ∈ T, ∑ x_2 ∈ range (2 * B), ∑ i_1 ∈ range n, sg x_1 T * (x i_1 * unit (S i_1) (m i_1) (T.erase x_1) x_2 * CC i x_1 x_2) = ∑ x_1 ∈ range n, ∑ x_2 ∈ T, ∑ i_1 ∈ range (2 * B), x x_1 * (sg x_2 T * (unit (S x_1) (m x_1) (T.erase x_2) i_1 * CC i x_2 i_1))
  rw [sum_comm (s := range n)]
  --> ⊢ … = ∑ y ∈ T, ∑ x_1 ∈ range n, ∑ i_1 ∈ range (2 * B), x x_1 * (sg y T * (unit (S x_1) (m x_1) (T.erase y) i_1 * CC i y i_1))
  refine sum_congr rfl fun j _ => sum_comm.trans (sum_congr rfl fun _ _ => sum_congr rfl fun _ _ => by ring)

lemma sum_comb {A : Finset (Finset ℕ)} {M n : ℕ} {S : ℕ → Finset ℕ} {m : ℕ → ℕ} (h : ∀ a < n, S a ∈ A ∧ m a < M)
    (x : ℕ → ℝ) (F : Co) :
    ∑ S' ∈ A, ∑ m' ∈ range M, comb n S m x S' m' * F S' m' = ∑ a ∈ range n, x a * F (S a) (m a) := by
  simp only [comb, sum_mul, mul_assoc]
  --> ⊢ ∑ x_1 ∈ A, ∑ m' ∈ range M, ∑ x_2 ∈ range n, x x_2 * (unit (S x_2) (m x_2) x_1 m' * F x_1 m') = ∑ a ∈ range n, x a * F (S a) (m a)
  rw [sum_congr rfl fun _ _ => sum_comm, sum_comm]
  --> ⊢ ∑ y ∈ range n, ∑ x_1 ∈ A, ∑ x_2 ∈ range M, x y * (unit (S y) (m y) x_1 x_2 * F x_1 x_2) = ∑ a ∈ range n, x a * F (S a) (m a)
  refine sum_congr rfl fun a ha => ?_
  --> a : ℕ;  ha : a ∈ range n
  --> ⊢ ∑ x_1 ∈ A, ∑ x_2 ∈ range M, x a * (unit (S a) (m a) x_1 x_2 * F x_1 x_2) = x a * F (S a) (m a)
  simp only [← mul_sum]; /-> ⊢ x a * ∑ i ∈ A, ∑ i_1 ∈ range M, unit (S a) (m a) i i_1 * F i i_1 = x a * F (S a) (m a) -/ rw [sum_unit (h a (mem_range.1 ha)).1 (h a (mem_range.1 ha)).2]

/-- `S 0, …, S (n - 1)` are all the sets of `k` orbitals with fewer than `cut` quanta. -/
structure Lists (k cut M n : ℕ) (S : ℕ → Finset ℕ) : Prop where
  mem : ∀ s < n, S s ⊆ range M ∧ #(S s) = k ∧ en (S s) < cut
  inj : ∀ s < n, ∀ t < n, S s = S t → s = t
  all : ∀ T, #T = k → en T < cut → ∃ s < n, S s = T

section
variable {k cut M n p : ℕ} {S : ℕ → Finset ℕ}
lemma dlt {a : ℕ} (h : a < n * p) : a / p < n ∧ a % p < p :=
  ⟨Nat.div_lt_of_lt_mul (by rwa [mul_comm]), Nat.mod_lt _ (Nat.pos_of_ne_zero fun e => by simp [e] at h)⟩

lemma Lists.at (h : Lists k cut M n S) (x : ℕ → ℝ) {a : ℕ} (ha : a < n * p) :
    comb (n * p) (fun a => S (a / p)) (· % p) x (S (a / p)) (a % p) = x a := by
  rw [comb, sum_eq_single_of_mem a (mem_range.2 ha)]
  --> ⊢ x a * unit (S (a / p)) (a % p) (S (a / p)) (a % p) = x a
  · simp [unit]
  --> ⊢ ∀ b ∈ range (n * p), b ≠ a → x b * unit (S (b / p)) (b % p) (S (a / p)) (a % p) = 0
  intro b hb e
  --> b : ℕ;  hb : b ∈ range (n * p);  e : b ≠ a
  rw [unit, if_neg fun q => e ?_, mul_zero]
  --> q : S (a / p) = S (b / p) ∧ a % p = b % p  ⊢ b = a
  rw [← Nat.div_add_mod a p, h.inj _ (dlt ha).1 _ (dlt (mem_range.1 hb)).1 q.1, q.2, Nat.div_add_mod]

lemma Lists.off (h : Lists k cut M n S) (x : ℕ → ℝ) {T : Finset ℕ} {m : ℕ} (e : ¬(en T < cut ∧ m < p)) :
    comb (n * p) (fun a => S (a / p)) (· % p) x T m = 0 :=
  sum_eq_zero fun a ha => by
    --> ⊢ x a * unit ((fun a => S (a / p)) a) ((fun x => x % p) a) T m = 0
    have d := dlt (mem_range.1 ha)
    --> d : a / p < n ∧ a % p < p
    exact mul_eq_zero_of_right _ (if_neg (by rintro ⟨rfl, rfl⟩; /-> e : ¬(en ((fun a => S (a / p)) a) < cut ∧ (fun x => x % p) a < p)  ⊢ False -/ exact e ⟨(h.mem _ d.1).2.2, d.2⟩))

lemma Lists.on (h : Lists k cut M n S) (f : Co) {T : Finset ℕ} (hT : #T = k) (m : ℕ) :
    comb (n * p) (fun a => S (a / p)) (· % p) (fun a => f (S (a / p)) (a % p)) T m =
      if en T < cut ∧ m < p then f T m else 0 := by
  split_ifs with e
  swap; /-> e : ¬(en T < cut ∧ m < p)  ⊢ comb (n * p) (fun a => S (a / p)) (fun x => x % p) (fun a => f (S (a / p)) (a % p)) T m = 0 -/ exact h.off _ e
  --> e : en T < cut ∧ m < p
  --> ⊢ comb (n * p) (fun a => S (a / p)) (fun x => x % p) (fun a => f (S (a / p)) (a % p)) T m = f T m
  obtain ⟨s, hs, rfl⟩ := h.all T hT e.1
  --> s : ℕ;  hs : s < n;  hT : #(S s) = k;  e : en (S s) < cut ∧ m < p
  --> ⊢ comb (n * p) (fun a => S (a / p)) (fun x => x % p) (fun a => f (S (a / p)) (a % p)) (S s) m = f (S s) m
  have := h.at (p := p) (fun a => f (S (a / p)) (a % p)) (a := m + s * p) (by nlinarith [e.2])
  --> this : comb (n * p) (fun a => S (a / p)) (fun x => x % p) (fun a => f (S (a / p)) (a % p)) (S ((m + s * p) / p)) ((m + s * p) % p) = f (S ((m + s * p) / p)) ((m + s * p) % p)
  rwa [Nat.add_mul_div_right _ _ (by omega), Nat.div_eq_of_lt e.2, zero_add, Nat.add_mul_mod_self_right,
    Nat.mod_eq_of_lt e.2] at this

lemma Lists.inside (h : Lists k cut M n S) {B M' : ℕ} (hB : M ≤ B) (hp : p ≤ M') :
    ∀ a < n * p, S (a / p) ∈ PS B k ∧ a % p < M' := fun a ha =>
  ⟨mem_powersetCard.2 ⟨(h.mem _ (dlt ha).1).1.trans (range_mono hB), (h.mem _ (dlt ha).1).2.1⟩, (dlt ha).2.trans_le hp⟩

lemma Lists.sum (h : Lists k cut M n S) {B M' : ℕ} (hB : M ≤ B) (hp : p ≤ M') (F : Co) :
    ∑ a ∈ range (n * p), F (S (a / p)) (a % p) = ∑ T ∈ PS B k, ∑ m ∈ range M', if en T < cut ∧ m < p then F T m else 0 := by
  have := sum_comb (h.inside hB hp) (fun a => F (S (a / p)) (a % p)) fun _ _ => 1
  --> this : ∑ S' ∈ PS B k, ∑ m' ∈ range M', comb (n * p) (fun a => S (a / p)) (fun a => a % p) (fun a => F (S (a / p)) (a % p)) S' m' * 1 = ∑ a ∈ range (n * p), F (S (a / p)) (a % p) * 1
  simp only [mul_one] at this
  --> this : ∑ x ∈ PS B k, ∑ x_1 ∈ range M', comb (n * p) (fun a => S (a / p)) (fun a => a % p) (fun a => F (S (a / p)) (a % p)) x x_1 = ∑ a ∈ range (n * p), F (S (a / p)) (a % p)
  rw [← this]
  --> ⊢ ∑ x ∈ PS B k, ∑ x_1 ∈ range M', comb (n * p) (fun a => S (a / p)) (fun a => a % p) (fun a => F (S (a / p)) (a % p)) x x_1 = …
  exact sum_congr rfl fun T hT => sum_congr rfl fun m _ => h.on F (mem_powersetCard.1 hT).2 m
end

/-- The data of a Birman–Schwinger certificate at `z` quanta. -/
structure Cert (k : ℕ) (z : ℝ) where
  (cut M Λ L0 ns p : ℕ)
  S : ℕ → Finset ℕ
  (W D : ℕ → ℝ)
  lists : Lists k cut M ns S
  wide : ∀ s < ns, Λ ≤ en (S s) + p
  Wm : Monotone W
  pos : ∀ L, L0 ≤ L → 0 < L - z - W L
  L0le : L0 ≤ Λ
  pos2 : 0 < Λ - z - W (cut + M)
  hD : ∀ m n, ∑ r ∈ range n, tt r / √2 * (if Λ ≤ m + r then 1 / (((m + r : ℕ) : ℝ) - z - W (m + r)) else 0) ≤ D (min m Λ)

namespace Cert
variable {k : ℕ} {z : ℝ} (C : Cert k z)
def G (E i : ℕ) : ℝ := if E + i < C.L0 then 0 else 1 / (((E + i : ℕ) : ℝ) - z - C.W E)
def G' : Co := fun T i => C.G (en T) i - if T ⊆ range C.M then 1 / (C.Λ - z - C.W (C.cut + C.M)) else 0
def diag (l : ℕ) : ℝ := C.D (min l C.Λ) + 1 / (C.Λ - z - C.W (C.cut + C.M)) * Rr C.M
/-- An upper bound on the low block of the Birman–Schwinger operator. -/
def K (a b : ℕ) : ℝ := Kf C.Λ C.G' (C.S (a / C.p)) (a % C.p) (C.S (b / C.p)) (b % C.p) +
  if a = b then C.diag (en (C.S (a / C.p)) + a % C.p) else 0

lemma low {B : ℕ} (hB : C.M + C.Λ + C.p ≤ B) (f c : Co) (hf : ∀ S, ¬(#S = k ∧ en S < C.cut) → ∀ m, f S m = 0)
    (x : ℕ → ℝ) (hx : ∀ a < C.ns * C.p, f (C.S (a / C.p)) (a % C.p) = x a) :
    sumT B k (fun T i => if en T + i < C.L0 then 0 else
        2 * (c T i * uu B f T i) - (((en T + i : ℕ) : ℝ) - z - C.W (en T)) * c T i ^ 2) ≤
      ∑ a ∈ range (C.ns * C.p), ∑ b ∈ range (C.ns * C.p), x a * C.K a b * x b +
        sumS B k fun S m => if m < C.p then 0 else C.diag C.Λ * f S m ^ 2 := by
  have hM : C.M ≤ B := by omega
  have hp : C.p ≤ 2 * B := by omega
  have l0 := C.L0le
  --> l0 : C.L0 ≤ C.Λ
  have t := tail B k C.cut C.M C.Λ C.G (fun L => if C.Λ ≤ L then 1 / (L - z - C.W L) else 0) (fun m => C.D (min m C.Λ))
    (1 / (C.Λ - z - C.W (C.cut + C.M)))
    (fun L => by split_ifs with h; exacts [(one_div_pos.2 (C.pos L (by omega))).le, le_rfl]) (one_div_pos.2 C.pos2).le
    (fun E i h => by
      --> E i : ℕ;  h : C.Λ ≤ E + i  ⊢ C.G E i ≤ if C.Λ ≤ E + i then 1 / (↑(E + i) - z - C.W (E + i)) else 0
      rw [G, if_neg (by omega), if_pos h]
      --> ⊢ 1 / (↑(E + i) - z - C.W E) ≤ 1 / (↑(E + i) - z - C.W (E + i))
      exact one_div_le_one_div_of_le (C.pos _ (by omega)) (by linarith [C.Wm (E.le_add_right i)]))
    (fun E i h e => by
      --> E i : ℕ;  h : C.Λ ≤ E + i;  e : E ≤ C.cut + C.M  ⊢ C.G E i ≤ 1 / (↑C.Λ - z - C.W (C.cut + C.M))
      rw [G, if_neg (by omega)]
      --> ⊢ 1 / (↑(E + i) - z - C.W E) ≤ 1 / (↑C.Λ - z - C.W (C.cut + C.M))
      exact one_div_le_one_div_of_le C.pos2 (by linarith [C.Wm e, (Nat.cast_le (α := ℝ)).2 h])) C.hD f
    (fun S h => hf S fun q => h (by obtain ⟨s, hs, rfl⟩ := C.lists.all S q.1 q.2; /-> s : ℕ;  hs : s < C.ns;  h : ¬(C.S s ⊆ range C.M ∧ en (C.S s) < C.cut);  q : #(C.S s) = k ∧ en (C.S s) < C.cut  ⊢ C.S s ⊆ range C.M ∧ en (C.S s) < C.cut -/ exact ⟨(C.lists.mem s hs).1, q.2⟩))
  --> t : (sumT B k fun T i => if C.Λ ≤ en T + i then C.G (en T) i * uu B f T i ^ 2 else if T ⊆ range C.M then 1 / (↑C.Λ - z - C.W (C.cut + C.M)) * uu B f T i ^ 2 else 0) ≤ sumS B k fun S m => (C.D (min (en S + m) C.Λ) + 1 / (↑C.Λ - z - C.W (C.cut + C.M)) * Rr C.M) * f S m ^ 2
  have wide : ∀ S m, f S m ≠ 0 → en S < C.cut ∧ C.Λ ≤ en S + C.p := fun S m h => by
    --> S : Finset ℕ;  m : ℕ;  h : f S m ≠ 0  ⊢ en S < C.cut ∧ C.Λ ≤ en S + C.p
    have q := not_imp_comm.1 (fun q => hf S q m) h
    --> q : #S = k ∧ en S < C.cut
    obtain ⟨s, hs, rfl⟩ := C.lists.all S q.1 q.2
    --> s : ℕ;  hs : s < C.ns;  h : f (C.S s) m ≠ 0;  q : #(C.S s) = k ∧ en (C.S s) < C.cut
    --> ⊢ en (C.S s) < C.cut ∧ C.Λ ≤ en (C.S s) + C.p
    exact ⟨q.2, C.wide s hs⟩
  have u : ∀ T ∈ PS B (k + 1), ∀ i, en T + i < C.Λ →
      uu B f T i = ∑ a ∈ range (C.ns * C.p), x a * uu B (unit (C.S (a / C.p)) (a % C.p)) T i := fun T hT i h => by
    --> T : Finset ℕ;  hT : T ∈ PS B (k + 1);  i : ℕ;  h : en T + i < C.Λ
    --> ⊢ uu B f T i = ∑ a ∈ range (C.ns * C.p), x a * uu B (unit (C.S (a / C.p)) (a % C.p)) T i
    rw [sum_congr rfl fun a ha => by rw [← hx a (mem_range.1 ha)], ← uu_comb]
    --> ⊢ uu B f T i = uu B (comb (C.ns * C.p) (fun a => C.S (a / C.p)) (fun a => a % C.p) fun a => f (C.S (a / C.p)) (a % C.p)) T i
    refine sum_congr rfl fun n hn => congrArg _ (sum_congr rfl fun m _ => ?_)
    --> n : ℕ;  hn : n ∈ T;  m : ℕ;  x✝ : m ∈ range (2 * B)
    --> ⊢ f (T.erase n) m * CC i n m = comb (C.ns * C.p) (fun a => C.S (a / C.p)) (fun a => a % C.p) (fun a => f (C.S (a / C.p)) (a % C.p)) (T.erase n) m * CC i n m
    rw [C.lists.on f (PS_erase hT hn)]
    --> ⊢ f (T.erase n) m * CC i n m = (if en (T.erase n) < C.cut ∧ m < C.p then f (T.erase n) m else 0) * CC i n m
    by_cases e : f (T.erase n) m = 0
    --> e : f (T.erase n) m = 0
    · simp [e]
    --> e : ¬f (T.erase n) m = 0
    split_ifs with q
    --> q : en (T.erase n) < C.cut ∧ m < C.p  ⊢ f (T.erase n) m * CC i n m = f (T.erase n) m * CC i n m
    · rfl
    --> q : ¬(en (T.erase n) < C.cut ∧ m < C.p)  ⊢ f (T.erase n) m * CC i n m = 0 * CC i n m
    · rw [CC_zero m i n (by have := wide _ _ e; have := en_erase hn; omega)]; /-> ⊢ f (T.erase n) m * 0 = 0 * 0 -/ simp
  have fin : sumT B k (fun T i => if en T + i < C.Λ then C.G' T i * uu B f T i ^ 2 else 0) =
      ∑ a ∈ range (C.ns * C.p), ∑ b ∈ range (C.ns * C.p),
        x a * Kf C.Λ C.G' (C.S (a / C.p)) (a % C.p) (C.S (b / C.p)) (b % C.p) * x b := by
    have I := fun a ha => C.lists.inside hM hp a (mem_range.1 ha)
    --> I : ∀ a ∈ range (C.ns * C.p), C.S (a / C.p) ∈ PS B k ∧ a % C.p < 2 * B
    rw [sum_congr rfl fun a ha => sum_congr rfl fun b hb => by
      --> a : ℕ;  ha : a ∈ range (C.ns * C.p);  b : ℕ;  hb : b ∈ range (C.ns * C.p)
      --> ⊢ x a * Kf C.Λ C.G' (C.S (a / C.p)) (a % C.p) (C.S (b / C.p)) (b % C.p) * x b = ?m.948 a b
      rw [← Kf_eq C.G' _ (by omega) (I a ha).1 (I a ha).2 (I b hb).2]]
    --> ⊢ … = ∑ a ∈ range (C.ns * C.p), ∑ b ∈ range (C.ns * C.p), (x a * sumT B k fun T i => (if en T + i < C.Λ then C.G' T i else 0) * uu B (unit (C.S (b / C.p)) (b % C.p)) T i * uu B (unit (C.S (a / C.p)) (a % C.p)) T i) * x b
    simp only [sumT, mul_sum, sum_mul]
    --> ⊢ (∑ x ∈ PS B (k + 1), ∑ x_1 ∈ range B, if en x + x_1 < C.Λ then C.G' x x_1 * uu B f x x_1 ^ 2 else 0) = ∑ x_1 ∈ range (C.ns * C.p), ∑ x_2 ∈ range (C.ns * C.p), ∑ x_3 ∈ PS B (k + 1), ∑ i ∈ range B, x x_1 * ((if en x_3 + i < C.Λ then C.G' x_3 i else 0) * uu B (unit (C.S (x_2 / C.p)) (x_2 % C.p)) x_3 i * uu B (unit (C.S (x_1 / C.p)) (x_1 % C.p)) x_3 i) * x x_2
    rw [← sum_product' (range (C.ns * C.p)), sum_comm (s := _ ×ˢ _)]
    --> ⊢ … = ∑ y ∈ PS B (k + 1), ∑ x_1 ∈ range (C.ns * C.p) ×ˢ range (C.ns * C.p), ∑ i ∈ range B, x x_1.1 * ((if en y + i < C.Λ then C.G' y i else 0) * uu B (unit (C.S (x_1.2 / C.p)) (x_1.2 % C.p)) y i * uu B (unit (C.S (x_1.1 / C.p)) (x_1.1 % C.p)) y i) * x x_1.2
    refine sum_congr rfl fun T hT => ?_
    --> T : Finset ℕ;  hT : T ∈ PS B (k + 1)
    --> ⊢ (∑ x ∈ range B, if en T + x < C.Λ then C.G' T x * uu B f T x ^ 2 else 0) = ∑ x_1 ∈ …, ∑ i ∈ range B, x x_1.1 * ((if en T + i < C.Λ then C.G' T i else 0) * uu B … T i * uu B … T i) * x x_1.2
    rw [sum_comm]
    --> ⊢ … = ∑ y ∈ range B, ∑ x_1 ∈ …, x x_1.1 * ((if en T + y < C.Λ then C.G' T y else 0) * uu B … T y * uu B … T y) * x x_1.2
    refine sum_congr rfl fun i _ => ?_
    --> i : ℕ;  x✝ : i ∈ range B
    --> ⊢ (if en T + i < C.Λ then C.G' T i * uu B f T i ^ 2 else 0) = ∑ x_1 ∈ …, x x_1.1 * ((if en T + i < C.Λ then C.G' T i else 0) * uu B … T i * uu B … T i) * x x_1.2
    split_ifs with h
    --> h : en T + i < C.Λ  ⊢ C.G' T i * uu B f T i ^ 2 = ∑ x_1 ∈ …, x x_1.1 * (C.G' T i * … * …) * x x_1.2
    · rw [u T hT i h, sq, sum_mul_sum, ← sum_product', mul_sum]
      --> ⊢ ∑ i_1 ∈ …, C.G' T i * (x i_1.1 * uu B (unit (C.S (i_1.1 / C.p)) (i_1.1 % C.p)) T i * (x i_1.2 * uu B (unit (C.S (i_1.2 / C.p)) (i_1.2 % C.p)) T i)) = ∑ x_1 ∈ range (C.ns * C.p) ×ˢ range (C.ns * C.p), …
      exact sum_congr rfl fun _ _ => by ring
    --> h : ¬en T + i < C.Λ  ⊢ 0 = ∑ x_1 ∈ …, x x_1.1 * (0 * … * …) * x x_1.2
    · simp
  have dg : sumS B k (fun S m => C.diag (en S + m) * f S m ^ 2) =
      ∑ a ∈ range (C.ns * C.p), x a * C.diag (en (C.S (a / C.p)) + a % C.p) * x a +
        sumS B k fun S m => if m < C.p then 0 else C.diag C.Λ * f S m ^ 2 := by
    rw [sum_congr rfl fun a ha => by rw [← hx a (mem_range.1 ha)],
      C.lists.sum hM hp fun S m => f S m * C.diag (en S + m) * f S m]
    --> ⊢ … = (∑ T ∈ PS B k, ∑ m ∈ range (2 * B), if en T < C.cut ∧ m < C.p then f T m * C.diag (en T + m) * f T m else 0) + …
    simp only [sumS, ← sum_add_distrib]
    --> ⊢ ∑ x ∈ PS B k, ∑ x_1 ∈ range (2 * B), C.diag (en x + x_1) * f x x_1 ^ 2 = ∑ x ∈ PS B k, ∑ x_1 ∈ range (2 * B), ((if en x < C.cut ∧ x_1 < C.p then f x x_1 * C.diag (en x + x_1) * f x x_1 else 0) + if x_1 < C.p then 0 else C.diag C.Λ * f x x_1 ^ 2)
    refine sum_congr rfl fun S _ => sum_congr rfl fun m _ => ?_
    --> S : Finset ℕ;  x✝¹ : S ∈ PS B k;  m : ℕ;  x✝ : m ∈ range (2 * B)
    --> ⊢ C.diag (en S + m) * f S m ^ 2 = (if en S < C.cut ∧ m < C.p then f S m * C.diag (en S + m) * f S m else 0) + if m < C.p then 0 else C.diag C.Λ * f S m ^ 2
    by_cases e : f S m = 0
    --> e : f S m = 0
    · simp [e]
    --> e : ¬f S m = 0
    have := wide _ _ e
    --> this : en S < C.cut ∧ C.Λ ≤ en S + C.p
    by_cases q : m < C.p
    --> q : m < C.p
    · simp [q, this.1]; /-> ⊢ C.diag (en S + m) * f S m ^ 2 = f S m * C.diag (en S + m) * f S m -/ ring
    --> q : ¬m < C.p
    · simp [q, diag, show C.Λ ≤ en S + m by omega]
  simp only [K, mul_add, add_mul, sum_add_distrib, mul_ite, ite_mul, mul_zero, zero_mul, sum_ite_eq]
  --> ⊢ … ≤ (∑ x_1 ∈ range (C.ns * C.p), ∑ x_2 ∈ range (C.ns * C.p), x x_1 * Kf C.Λ C.G' (C.S (x_1 / C.p)) (x_1 % C.p) (C.S (x_2 / C.p)) (x_2 % C.p) * x x_2 + ∑ x_1 ∈ range (C.ns * C.p), if x_1 ∈ range (C.ns * C.p) then x x_1 * C.diag (en (C.S (x_1 / C.p)) + x_1 % C.p) * x x_1 else 0) + …
  rw [sum_ite_of_true fun _ h => h, add_assoc, ← dg, ← fin]
  --> ⊢ … ≤ (sumT B k fun T i => if en T + i < C.Λ then C.G' T i * uu B f T i ^ 2 else 0) + sumS B k fun S m => C.diag (en S + m) * f S m ^ 2
  refine le_trans ?_ (add_le_add le_rfl t)
  --> ⊢ … ≤ … + sumT B k fun T i => if C.Λ ≤ en T + i then C.G (en T) i * uu B f T i ^ 2 else if T ⊆ range C.M then 1 / (↑C.Λ - z - C.W (C.cut + C.M)) * uu B f T i ^ 2 else 0
  simp only [sumT, ← sum_add_distrib]
  --> ⊢ (∑ x ∈ PS B (k + 1), ∑ x_1 ∈ range B, if en x + x_1 < C.L0 then 0 else 2 * (c x x_1 * uu B f x x_1) - (↑(en x + x_1) - z - C.W (en x)) * c x x_1 ^ 2) ≤ ∑ x ∈ PS B (k + 1), ∑ x_1 ∈ range B, ((if en x + x_1 < C.Λ then C.G' x x_1 * uu B f x x_1 ^ 2 else 0) + if C.Λ ≤ en x + x_1 then C.G (en x) x_1 * uu B f x x_1 ^ 2 else if x ⊆ range C.M then 1 / (↑C.Λ - z - C.W (C.cut + C.M)) * uu B f x x_1 ^ 2 else 0)
  refine sum_le_sum fun T _ => sum_le_sum fun i _ => ?_
  --> T : Finset ℕ;  x✝¹ : T ∈ PS B (k + 1);  i : ℕ;  x✝ : i ∈ range B
  --> ⊢ (if en T + i < C.L0 then 0 else 2 * (c T i * uu B f T i) - (↑(en T + i) - z - C.W (en T)) * c T i ^ 2) ≤ (if en T + i < C.Λ then C.G' T i * uu B f T i ^ 2 else 0) + if C.Λ ≤ en T + i then C.G (en T) i * uu B f T i ^ 2 else if T ⊆ range C.M then 1 / (↑C.Λ - z - C.W (C.cut + C.M)) * uu B f T i ^ 2 else 0
  trans C.G (en T) i * uu B f T i ^ 2
  swap; rw [G']; /-> ⊢ C.G (en T) i * uu B f T i ^ 2 ≤ (if en T + i < C.Λ then (C.G (en T) i - if T ⊆ range C.M then 1 / (↑C.Λ - z - C.W (C.cut + C.M)) else 0) * uu B f T i ^ 2 else 0) + … -/ split_ifs <;> first | omega | linarith
  --> ⊢ … ≤ C.G (en T) i * uu B f T i ^ 2
  rw [G]; split_ifs with h
  --> h : en T + i < C.L0  ⊢ 0 ≤ 0 * uu B f T i ^ 2
  · simp
  --> h : ¬en T + i < C.L0  ⊢ … ≤ 1 / (↑(en T + i) - z - C.W (en T)) * uu B f T i ^ 2
  have d0 : 0 < ((en T + i : ℕ) : ℝ) - z - C.W (en T) := by
    linarith [C.pos _ (not_lt.1 h), C.Wm ((en T).le_add_right i)]
  generalize ((en T + i : ℕ) : ℝ) - z - C.W (en T) = d at *
  --> d : ℝ;  d0 : 0 < d  ⊢ 2 * (c T i * uu B f T i) - d * c T i ^ 2 ≤ 1 / d * uu B f T i ^ 2
  rw [one_div_mul_eq_div, le_div_iff₀ ‹_›]; /-> ⊢ (2 * (c T i * uu B f T i) - d * c T i ^ 2) * d ≤ uu B f T i ^ 2 -/ nlinarith [sq_nonneg (d * c T i - uu B f T i)]
end Cert

/-- States with no component below `L` quanta have at least `z` quanta of energy. -/
def Fock (k : ℕ) (g z : ℝ) (L : ℕ) : Prop := ∀ᶠ B in Filter.atTop, ∀ c : Co,
  (∀ T ∈ PS B (k + 1), ∀ i, en T + i < L → c T i = 0) →
    g * sumS B k (fun S m => bb B c S m ^ 2) ≤ sumT B k fun T i => (((en T + i : ℕ) : ℝ) - z) * c T i ^ 2

/-- The Birman–Schwinger principle for attraction: `g K ≤ 1` gives the bound. -/
theorem birman_schwinger {k : ℕ} {z g : ℝ} (C : Cert k z) (g0 : 0 < g) (w : ℕ → ℝ) (w0 : ∀ n, 0 < w n) (wm : Monotone w)
    (hW : ∀ E, C.W E = if E < C.cut then 0 else w (E - C.cut))
    (hθ : k = 0 ∧ 0 < C.cut ∨ ∀ n, ∑ j ∈ range n, dR j / w j ≤ 1 / g) (hd : C.ns = 0 ∨ C.diag C.Λ ≤ 1 / g)
    (hK : ∀ x : ℕ → ℝ, 0 ≤ ∑ a ∈ range (C.ns * C.p), ∑ b ∈ range (C.ns * C.p),
      x a * ((if a = b then 1 / g else 0) - C.K a b) * x b) : Fock k g z C.L0 := by
  refine Filter.eventually_atTop.2 ⟨C.M + C.Λ + C.p, fun B hB c hc => ?_⟩
  --> B : ℕ;  hB : C.M + C.Λ + C.p ≤ B;  c : Co
  --> hc : ∀ T ∈ PS B (k + 1), ∀ (i : ℕ), en T + i < C.L0 → c T i = 0
  --> ⊢ (g * sumS B k fun S m => bb B c S m ^ 2) ≤ sumT B k fun T i => (↑(en T + i) - z) * c T i ^ 2
  let p : Co := fun S m => if #S = k ∧ en S < C.cut then g * bb B c S m else 0
  let q : Co := fun S m => if en S < C.cut then 0 else g * bb B c S m
  have a := C.low hB p c (fun S h m => if_neg h) _ fun _ _ => rfl
  --> a : (sumT B k fun T i => if en T + i < C.L0 then 0 else 2 * (c T i * uu B p T i) - (↑(en T + i) - z - C.W (en T)) * c T i ^ 2) ≤ ∑ a ∈ range (C.ns * C.p), ∑ b ∈ range (C.ns * C.p), p (C.S (a / C.p)) (a % C.p) * C.K a b * p (C.S (b / C.p)) (b % C.p) + sumS B k fun S m => if m < C.p then 0 else C.diag C.Λ * p S m ^ 2
  have b : 2 * sumT B k (fun T i => c T i * uu B q T i) ≤
      sumT B k (fun T i => (if en T < C.cut then 0 else w (en T - C.cut)) * c T i ^ 2) + 1 / g * sumS B k fun S m => q S m ^ 2 := by
    rcases hθ with ⟨rfl, h⟩ | hθ
    --> C : Cert 0 z;  hc : ∀ T ∈ PS B (0 + 1), ∀ (i : ℕ), en T + i < C.L0 → c T i = 0
    --> a : (sumT B 0 …) ≤ … + sumS B 0 …;  h : 0 < C.cut
    --> ⊢ (2 * sumT B 0 fun T i => c T i * uu B q T i) ≤ (sumT B 0 …) + 1 / g * sumS B 0 fun S m => q S m ^ 2
    · rw [adjoint, show sumS B 0 (fun S m => q S m * bb B c S m) = 0 by simp [sumS, q, en, h], mul_zero]
      --> ⊢ 0 ≤ (sumT B 0 fun T i => (if en T < C.cut then 0 else w (en T - C.cut)) * c T i ^ 2) + 1 / g * sumS B 0 fun S m => q S m ^ 2
      refine add_nonneg (sum_nonneg fun T _ => sum_nonneg fun i _ => ?_) (by unfold sumS; /-> ⊢ 0 ≤ 1 / g * ∑ S ∈ PS B 0, ∑ m ∈ range (2 * B), (fun S m => q S m ^ 2) S m -/ positivity)
      --> T : Finset ℕ;  x✝¹ : T ∈ PS B (0 + 1);  i : ℕ;  x✝ : i ∈ range B
      --> ⊢ 0 ≤ (fun T i => (if en T < C.cut then 0 else w (en T - C.cut)) * c T i ^ 2) T i
      have := w0 (en T - C.cut); /-> this : 0 < w (en T - C.cut) -/ positivity
    --> hθ : ∀ (n : ℕ), ∑ j ∈ range n, dR j / w j ≤ 1 / g
    · exact high B k C.cut w _ w0 wm hθ q c fun S _ h m => if_pos h
  have d := hK fun a => p (C.S (a / C.p)) (a % C.p)
  --> d : 0 ≤ ∑ a ∈ range (C.ns * C.p), ∑ b ∈ range (C.ns * C.p), p (C.S (a / C.p)) (a % C.p) * ((if a = b then 1 / g else 0) - C.K a b) * p (C.S (b / C.p)) (b % C.p)
  simp only [mul_sub, sub_mul, sum_sub_distrib, mul_ite, ite_mul, mul_zero, zero_mul, sum_ite_eq] at d
  --> d : 0 ≤ (∑ x ∈ range (C.ns * C.p), if x ∈ range (C.ns * C.p) then p (C.S (x / C.p)) (x % C.p) * (1 / g) * p (C.S (x / C.p)) (x % C.p) else 0) - ∑ x ∈ range (C.ns * C.p), ∑ x_1 ∈ range (C.ns * C.p), p (C.S (x / C.p)) (x % C.p) * C.K x x_1 * p (C.S (x_1 / C.p)) (x_1 % C.p)
  rw [sum_ite_of_true fun _ h => h, C.lists.sum (B := B) (M' := 2 * B) (by omega) (by omega) fun S m => p S m * (1 / g) * p S m] at d
  --> d : 0 ≤ (∑ T ∈ PS B k, ∑ m ∈ range (2 * B), if en T < C.cut ∧ m < C.p then p T m * (1 / g) * p T m else 0) - …
  simp only [← hW] at b
  --> b : … ≤ (sumT B k fun T i => C.W (en T) * c T i ^ 2) + …
  have e : sumT B k (fun T i => if en T + i < C.L0 then 0 else
      2 * (c T i * uu B p T i) - (((en T + i : ℕ) : ℝ) - z - C.W (en T)) * c T i ^ 2) =
      2 * sumT B k (fun T i => c T i * uu B p T i) - sumT B k (fun T i => (((en T + i : ℕ) : ℝ) - z) * c T i ^ 2) +
        sumT B k fun T i => C.W (en T) * c T i ^ 2 := by
    simp only [sumT, mul_sum, ← sum_sub_distrib, ← sum_add_distrib]
    --> ⊢ (∑ x ∈ PS B (k + 1), ∑ x_1 ∈ range B, if en x + x_1 < C.L0 then 0 else 2 * (c x x_1 * uu B p x x_1) - (↑(en x + x_1) - z - C.W (en x)) * c x x_1 ^ 2) = ∑ x ∈ PS B (k + 1), ∑ x_1 ∈ range B, (2 * (c x x_1 * uu B p x x_1) - (↑(en x + x_1) - z) * c x x_1 ^ 2 + C.W (en x) * c x x_1 ^ 2)
    refine sum_congr rfl fun T hT => sum_congr rfl fun i _ => ?_
    --> T : Finset ℕ;  hT : T ∈ PS B (k + 1);  i : ℕ;  x✝ : i ∈ range B
    --> ⊢ (if en T + i < C.L0 then 0 else 2 * (c T i * uu B p T i) - (↑(en T + i) - z - C.W (en T)) * c T i ^ 2) = 2 * (c T i * uu B p T i) - (↑(en T + i) - z) * c T i ^ 2 + C.W (en T) * c T i ^ 2
    split_ifs with h
    --> h : en T + i < C.L0
    --> ⊢ 0 = 2 * (c T i * uu B p T i) - (↑(en T + i) - z) * c T i ^ 2 + C.W (en T) * c T i ^ 2
    · simp [hc T hT i h]
    --> h : ¬en T + i < C.L0
    --> ⊢ 2 * (c T i * uu B p T i) - (↑(en T + i) - z - C.W (en T)) * c T i ^ 2 = 2 * (c T i * uu B p T i) - (↑(en T + i) - z) * c T i ^ 2 + C.W (en T) * c T i ^ 2
    · ring
  rw [adjoint] at e b
  --> b : (2 * sumS B k fun S m => q S m * bb B c S m) ≤ …
  --> e : … = ((2 * sumS B k fun S m => p S m * bb B c S m) - …) + …
  have f : g * sumS B k (fun S m => bb B c S m ^ 2) + 1 / g * sumS B k (fun S m => q S m ^ 2) +
      (∑ S ∈ PS B k, ∑ m ∈ range (2 * B), if en S < C.cut ∧ m < C.p then p S m * (1 / g) * p S m else 0) +
      sumS B k (fun S m => if m < C.p then 0 else C.diag C.Λ * p S m ^ 2) ≤
      2 * sumS B k (fun S m => p S m * bb B c S m) + 2 * sumS B k fun S m => q S m * bb B c S m := by
    simp only [sumS, mul_sum, ← sum_add_distrib]
    --> ⊢ ∑ x ∈ PS B k, ∑ x_1 ∈ range (2 * B), ((g * bb B c x x_1 ^ 2 + 1 / g * q x x_1 ^ 2 + if en x < C.cut ∧ x_1 < C.p then p x x_1 * (1 / g) * p x x_1 else 0) + if x_1 < C.p then 0 else C.diag C.Λ * p x x_1 ^ 2) ≤ ∑ x ∈ PS B k, ∑ x_1 ∈ range (2 * B), (2 * (p x x_1 * bb B c x x_1) + 2 * (q x x_1 * bb B c x x_1))
    refine sum_le_sum fun S hS => sum_le_sum fun m _ => ?_
    --> S : Finset ℕ;  hS : S ∈ PS B k;  m : ℕ;  x✝ : m ∈ range (2 * B)
    --> ⊢ ((g * bb B c S m ^ 2 + 1 / g * q S m ^ 2 + if en S < C.cut ∧ m < C.p then p S m * (1 / g) * p S m else 0) + if m < C.p then 0 else C.diag C.Λ * p S m ^ 2) ≤ 2 * (p S m * bb B c S m) + 2 * (q S m * bb B c S m)
    have hk := (mem_powersetCard.1 hS).2
    --> hk : #S = k
    have gg : 1 / g * g = 1 := by field_simp
    by_cases h : en S < C.cut
    --> h : en S < C.cut
    · by_cases hm : m < C.p <;> simp only [p, q, h, hk, hm, and_self, and_false, if_true, if_false]
      --> hm : m < C.p
      --> ⊢ g * bb B c S m ^ 2 + 1 / g * 0 ^ 2 + g * bb B c S m * (1 / g) * (g * bb B c S m) + 0 ≤ 2 * (g * bb B c S m * bb B c S m) + 2 * (0 * bb B c S m)
      · linear_combination g * bb B c S m ^ 2 * gg
      --> hm : ¬m < C.p
      --> ⊢ g * bb B c S m ^ 2 + 1 / g * 0 ^ 2 + 0 + C.diag C.Λ * (g * bb B c S m) ^ 2 ≤ 2 * (g * bb B c S m * bb B c S m) + 2 * (0 * bb B c S m)
      · obtain ⟨s, hs, -⟩ := C.lists.all S hk h
        --> s : ℕ;  hs : s < C.ns
        linear_combination g * bb B c S m ^ 2 * gg + (g * bb B c S m) ^ 2 * hd.resolve_left (by omega)
    --> h : ¬en S < C.cut
    · simp only [p, q, h, and_false, false_and, if_false, ne_eq, OfNat.ofNat_ne_zero, not_false_eq_true, zero_pow, mul_zero, ite_self]
      --> ⊢ g * bb B c S m ^ 2 + 1 / g * (g * bb B c S m) ^ 2 + 0 + 0 ≤ 2 * (0 * bb B c S m) + 2 * (g * bb B c S m * bb B c S m)
      linear_combination g * bb B c S m ^ 2 * gg
  linarith

/-- The contact matrix element between a state and a function on the contact plane. -/
def tau (T : Finset ℕ) (i : ℕ) (S : Finset ℕ) (m : ℕ) : ℝ :=
  if en T - en S ∉ S ∧ T = insert (en T - en S) S then sg (en T - en S) S * CC i (en T - en S) m else 0

/-- The Birman–Schwinger principle for repulsion. The free states below `z` are kept explicitly,
and `Z` approximates the inverse of `1/g - K` on them. -/
theorem birman_schwinger_repulsive {k : ℕ} {z g : ℝ} (C : Cert k z) (g0 : g < 0) (hW : ∀ E, C.W E = 0)
    (L nt q M' : ℕ) (big : ℝ) (T : ℕ → Finset ℕ) (lists : Lists (k + 1) C.L0 M' nt T) (wide : ∀ t < nt, C.L0 ≤ en (T t) + q)
    (Z : ℕ → ℕ → ℝ)
    (hK : ∀ y : ℕ → ℝ, 0 ≤ ∑ s ∈ range (nt * q), ∑ t ∈ range (nt * q), y s *
      ((if s = t then if en (T (s / q)) + s % q < L then big else ((en (T (s / q)) + s % q : ℕ) : ℝ) - z else 0) +
        ∑ a ∈ range (C.ns * C.p), Z s a * (Z t a / g - ∑ b ∈ range (C.ns * C.p), C.K a b * Z t b -
          if en (T (t / q)) + t % q < C.L0 then 2 * tau (T (t / q)) (t % q) (C.S (a / C.p)) (a % C.p) else 0)) * y t) :
    Fock k g z L := by
  refine Filter.eventually_atTop.2 ⟨C.M + C.Λ + C.p + M' + q, fun B hB c hc => ?_⟩
  --> B : ℕ;  hB : C.M + C.Λ + C.p + M' + q ≤ B;  c : Co
  --> hc : ∀ T ∈ PS B (k + 1), ∀ (i : ℕ), en T + i < L → c T i = 0
  --> ⊢ (g * sumS B k fun S m => bb B c S m ^ 2) ≤ sumT B k fun T i => (↑(en T + i) - z) * c T i ^ 2
  let c' : Co := fun T i => if en T + i < C.L0 then c T i else 0
  let y (s : ℕ) := c' (T (s / q)) (s % q)
  let x (a : ℕ) := ∑ s ∈ range (nt * q), y s * Z s a
  let f := comb (C.ns * C.p) (fun a => C.S (a / C.p)) (· % C.p) x
  have I := C.lists.inside (B := B) (p := C.p) (M' := 2 * B) (by omega) (by omega)
  --> I : ∀ a < C.ns * C.p, C.S (a / C.p) ∈ PS B k ∧ a % C.p < 2 * B
  have a := C.low (B := B) (by omega) f c (fun S h m => sum_eq_zero fun a ha => by
    --> S : Finset ℕ;  h : ¬(#S = k ∧ en S < C.cut);  m a : ℕ;  ha : a ∈ range (C.ns * C.p)
    --> ⊢ x a * unit ((fun a => C.S (a / C.p)) a) ((fun x => x % C.p) a) S m = 0
    exact mul_eq_zero_of_right _ (if_neg (by rintro ⟨rfl, -⟩; exact h (C.lists.mem _ (dlt (mem_range.1 ha)).1).2))) x fun a ha => C.lists.at x ha
  --> a : (sumT B k fun T i => if en T + i < C.L0 then 0 else 2 * (c T i * uu B f T i) - (↑(en T + i) - z - C.W (en T)) * c T i ^ 2) ≤ ∑ a ∈ range (C.ns * C.p), ∑ b ∈ range (C.ns * C.p), x a * C.K a b * x b + sumS B k fun S m => if m < C.p then 0 else C.diag C.Λ * f S m ^ 2
  rw [show sumS B k (fun S m => if m < C.p then 0 else C.diag C.Λ * f S m ^ 2) = 0 from
    sum_eq_zero fun S _ => sum_eq_zero fun m _ => ite_eq_left_iff.2 fun h => by
      --> S : Finset ℕ;  x✝¹ : S ∈ PS B k;  m : ℕ;  x✝ : m ∈ range (2 * B);  h : ¬m < C.p
      --> ⊢ C.diag C.Λ * f S m ^ 2 = 0
      rw [show f S m = 0 from C.lists.off x fun e => h e.2]; simp] at a
  --> a : (sumT B k fun T i => if en T + i < C.L0 then 0 else 2 * (c T i * uu B f T i) - (↑(en T + i) - z - C.W (en T)) * c T i ^ 2) ≤ ∑ a ∈ range (C.ns * C.p), ∑ b ∈ range (C.ns * C.p), x a * C.K a b * x b + 0
  have n : sumS B k (fun S m => f S m * f S m) = ∑ a ∈ range (C.ns * C.p), x a * x a :=
    (sum_comb I x f).trans (sum_congr rfl fun a ha => congrArg _ (C.lists.at x (mem_range.1 ha)))
  have b : g * sumS B k (fun S m => bb B c S m ^ 2) + sumS B k (fun S m => f S m * f S m) / g ≤
      2 * sumT B k fun T i => c T i * uu B f T i := by
    rw [adjoint]
    --> ⊢ … ≤ 2 * sumS B k fun S m => f S m * bb B c S m
    simp only [sumS, mul_sum, sum_div, ← sum_add_distrib]
    --> ⊢ ∑ x ∈ PS B k, ∑ x_1 ∈ range (2 * B), (g * bb B c x x_1 ^ 2 + f x x_1 * f x x_1 / g) ≤ ∑ x ∈ PS B k, ∑ i ∈ range (2 * B), 2 * (f x i * bb B c x i)
    refine sum_le_sum fun S _ => sum_le_sum fun m _ => ?_
    --> S : Finset ℕ;  x✝¹ : S ∈ PS B k;  m : ℕ;  x✝ : m ∈ range (2 * B)
    --> ⊢ g * bb B c S m ^ 2 + f S m * f S m / g ≤ 2 * (f S m * bb B c S m)
    rw [← le_sub_iff_add_le', div_le_iff_of_neg g0]; /-> ⊢ (2 * (f S m * bb B c S m) - g * bb B c S m ^ 2) * g ≤ f S m * f S m -/ nlinarith [sq_nonneg (g * bb B c S m - f S m)]
  let F : Co := fun T i => c' T i * (if en T + i < L then big else ((en T + i : ℕ) : ℝ) - z) * c' T i - 2 * c' T i * uu B f T i
  have d : 0 ≤ ∑ s ∈ range (nt * q), F (T (s / q)) (s % q) + (∑ a ∈ range (C.ns * C.p), x a * x a) / g -
      ∑ a ∈ range (C.ns * C.p), ∑ b ∈ range (C.ns * C.p), x a * C.K a b * x b := by
    have sw : ∀ R : ℕ → ℕ → ℝ, ∑ s ∈ range (nt * q), ∑ t ∈ range (nt * q), y s * (∑ a ∈ range (C.ns * C.p), Z s a * R t a) * y t =
        ∑ a ∈ range (C.ns * C.p), x a * ∑ t ∈ range (nt * q), y t * R t a := fun R => by
      --> R : ℕ → ℕ → ℝ
      --> ⊢ ∑ s ∈ range (nt * q), ∑ t ∈ range (nt * q), (y s * ∑ a ∈ range (C.ns * C.p), Z s a * R t a) * y t = ∑ a ∈ range (C.ns * C.p), x a * ∑ t ∈ range (nt * q), y t * R t a
      simp only [x, sum_mul_sum]
      --> ⊢ … = ∑ x ∈ range (C.ns * C.p), ∑ i ∈ range (nt * q), ∑ j ∈ range (nt * q), y i * Z i x * (y j * R j x)
      rw [sum_comm (s := range (C.ns * C.p))]
      --> ⊢ … = ∑ y_1 ∈ range (nt * q), ∑ x ∈ range (C.ns * C.p), ∑ j ∈ range (nt * q), y y_1 * Z y_1 x * (y j * R j x)
      refine sum_congr rfl fun s _ => ?_
      --> s : ℕ;  x✝ : s ∈ range (nt * q)
      --> ⊢ … = ∑ x ∈ range (C.ns * C.p), ∑ j ∈ range (nt * q), y s * Z s x * (y j * R j x)
      rw [sum_comm]
      --> ⊢ … = ∑ y_1 ∈ range (nt * q), ∑ x ∈ range (C.ns * C.p), y s * Z s x * (y y_1 * R y_1 x)
      exact sum_congr rfl fun t _ => by rw [mul_sum, sum_mul]; /-> t : ℕ;  x✝ : t ∈ range (nt * q)  ⊢ ∑ i ∈ range (C.ns * C.p), y s * (Z s i * R t i) * y t = ∑ x ∈ range (C.ns * C.p), y s * Z s x * (y t * R t x) -/ exact sum_congr rfl fun _ _ => by ring
    refine (hK y).trans (le_of_eq ?_)
    --> ⊢ ∑ s ∈ range (nt * q), ∑ t ∈ range (nt * q), y s * ((if s = t then if en (T (s / q)) + s % q < L then big else ↑(en (T (s / q)) + s % q) - z else 0) + ∑ a ∈ range (C.ns * C.p), Z s a * (Z t a / g - ∑ b ∈ range (C.ns * C.p), C.K a b * Z t b - if en (T (t / q)) + t % q < C.L0 then 2 * tau (T (t / q)) (t % q) (C.S (a / C.p)) (a % C.p) else 0)) * y t = …
    simp only [mul_add, add_mul, sum_add_distrib, sw]
    --> ⊢ ∑ x ∈ range (nt * q), ∑ x_1 ∈ range (nt * q), (y x * if x = x_1 then if en (T (x / q)) + x % q < L then big else ↑(en (T (x / q)) + x % q) - z else 0) * y x_1 + ∑ a ∈ range (C.ns * C.p), x a * ∑ t ∈ range (nt * q), y t * … = …
    simp only [F, mul_sub (x _), mul_sub (y _), sum_sub_distrib]
    have e1 : ∀ d : ℕ → ℝ, ∑ s ∈ range (nt * q), ∑ t ∈ range (nt * q), y s * (if s = t then d s else 0) * y t =
        ∑ s ∈ range (nt * q), y s * d s * y s := fun d => sum_congr rfl fun s hs => by simp [mem_range.1 hs]
    have e2 : ∀ a, x a * ∑ t ∈ range (nt * q), y t * (Z t a / g) = x a * x a / g := fun a => by
      --> a : ℕ  ⊢ x a * ∑ t ∈ range (nt * q), y t * (Z t a / g) = x a * x a / g
      simp only [← mul_div_assoc, ← sum_div, x]
    have e3 : ∀ a, x a * ∑ t ∈ range (nt * q), y t * ∑ b ∈ range (C.ns * C.p), C.K a b * Z t b =
        ∑ b ∈ range (C.ns * C.p), x a * C.K a b * x b := fun a => by
      --> a : ℕ  ⊢ x a * ∑ t ∈ range (nt * q), y t * … = …
      generalize x a = r
      --> r : ℝ  ⊢ r * … = ∑ b ∈ range (C.ns * C.p), r * C.K a b * x b
      simp only [x, mul_sum]; /-> ⊢ ∑ x ∈ range (nt * q), ∑ i ∈ range (C.ns * C.p), r * (y x * (C.K a i * Z x i)) = ∑ x ∈ range (C.ns * C.p), ∑ i ∈ range (nt * q), r * C.K a x * (y i * Z i x) -/ exact sum_comm.trans (sum_congr rfl fun _ _ => sum_congr rfl fun _ _ => by ring)
    have e4 : ∑ a ∈ range (C.ns * C.p), x a * ∑ t ∈ range (nt * q), y t *
        (if en (T (t / q)) + t % q < C.L0 then 2 * tau (T (t / q)) (t % q) (C.S (a / C.p)) (a % C.p) else 0) =
        ∑ t ∈ range (nt * q), 2 * y t * uu B f (T (t / q)) (t % q) := by
      simp only [f, uu_comb, mul_sum]
      --> ⊢ ∑ x_1 ∈ range (C.ns * C.p), ∑ i ∈ range (nt * q), x x_1 * (y i * if en (T (i / q)) + i % q < C.L0 then 2 * tau (T (i / q)) (i % q) (C.S (x_1 / C.p)) (x_1 % C.p) else 0) = ∑ x_1 ∈ range (nt * q), ∑ i ∈ range (C.ns * C.p), 2 * y x_1 * (x i * uu B (unit (C.S (i / C.p)) (i % C.p)) (T (x_1 / q)) (x_1 % q))
      refine sum_comm.trans (sum_congr rfl fun t _ => sum_congr rfl fun a ha => ?_)
      --> t : ℕ;  x✝ : t ∈ range (nt * q);  a : ℕ;  ha : a ∈ range (C.ns * C.p)
      --> ⊢ x a * (y t * if en (T (t / q)) + t % q < C.L0 then 2 * tau (T (t / q)) (t % q) (C.S (a / C.p)) (a % C.p) else 0) = 2 * y t * (x a * uu B (unit (C.S (a / C.p)) (a % C.p)) (T (t / q)) (t % q))
      rw [uu_unit (I a (mem_range.1 ha)).2, ← tau]
      --> ⊢ … = 2 * y t * (x a * tau (T (t / q)) (t % q) (C.S (a / C.p)) (a % C.p))
      simp only [y, c']; /-> ⊢ x a * ((if en (T (t / q)) + t % q < C.L0 then c (T (t / q)) (t % q) else 0) * …) = (2 * if en (T (t / q)) + t % q < C.L0 then c (T (t / q)) (t % q) else 0) * … -/ split <;> ring
    simp only [e1, e2, e3, e4, sum_div]; simp only [y]; ring
  rw [lists.sum (B := B) (M' := B) (by omega) (by omega)] at d
  --> d : 0 ≤ (∑ T ∈ PS B (k + 1), ∑ m ∈ range B, if en T < C.L0 ∧ m < q then F T m else 0) + … - …
  have e : sumT B k (fun T i => if en T + i < C.L0 then 0 else
      2 * (c T i * uu B f T i) - (((en T + i : ℕ) : ℝ) - z - C.W (en T)) * c T i ^ 2) =
      2 * sumT B k (fun T i => c T i * uu B f T i) - sumT B k (fun T i => (((en T + i : ℕ) : ℝ) - z) * c T i ^ 2) +
        ∑ T ∈ PS B (k + 1), ∑ i ∈ range B, if en T < C.L0 ∧ i < q then F T i else 0 := by
    simp only [sumT, mul_sum, ← sum_sub_distrib, ← sum_add_distrib, hW]
    --> ⊢ (∑ x ∈ PS B (k + 1), ∑ x_1 ∈ range B, if en x + x_1 < C.L0 then 0 else 2 * (c x x_1 * uu B f x x_1) - (↑(en x + x_1) - z - 0) * c x x_1 ^ 2) = ∑ x ∈ PS B (k + 1), ∑ x_1 ∈ range B, (2 * (c x x_1 * uu B f x x_1) - (↑(en x + x_1) - z) * c x x_1 ^ 2 + if en x < C.L0 ∧ x_1 < q then F x x_1 else 0)
    refine sum_congr rfl fun T' hT => sum_congr rfl fun i _ => ?_
    --> T' : Finset ℕ;  hT : T' ∈ PS B (k + 1);  i : ℕ;  x✝ : i ∈ range B
    --> ⊢ (if en T' + i < C.L0 then 0 else 2 * (c T' i * uu B f T' i) - (↑(en T' + i) - z - 0) * c T' i ^ 2) = 2 * (c T' i * uu B f T' i) - (↑(en T' + i) - z) * c T' i ^ 2 + if en T' < C.L0 ∧ i < q then F T' i else 0
    by_cases h : en T' + i < C.L0
    --> h : en T' + i < C.L0
    · obtain ⟨t, ht, e⟩ := lists.all T' (mem_powersetCard.1 hT).2 (by omega)
      --> t : ℕ;  ht : t < nt;  e : T t = T'
      have := e ▸ wide t ht
      --> this : C.L0 ≤ en T' + q
      simp only [F, c', h, if_true, show en T' < C.L0 ∧ i < q by omega, and_self]
      --> ⊢ 0 = … + ((c T' i * if en T' + i < L then big else ↑(en T' + i) - z) * c T' i - 2 * c T' i * uu B f T' i)
      split_ifs with l
      --> l : en T' + i < L  ⊢ 0 = … + (c T' i * big * c T' i - 2 * c T' i * uu B f T' i)
      · simp [hc T' hT i l]
      --> l : ¬en T' + i < L  ⊢ 0 = … + (c T' i * (↑(en T' + i) - z) * c T' i - 2 * c T' i * uu B f T' i)
      · ring
    --> h : ¬en T' + i < C.L0
    · simp [F, c', h]
  rw [n] at b
  --> b : … + (∑ a ∈ range (C.ns * C.p), x a * x a) / g ≤ …
  linarith

end BS
end

/-! ## From wave functions in the continuum to oscillator coefficients -/
noncomputable section
namespace BS
open MeasureTheory Finset Filter Topology
variable {d k : ℕ}

def Ph (n : Fin d → ℕ) (x : Sp d) : ℝ := ∏ j, he (n j) (x j)

lemma prod_on {e : Fin d → ℕ → ℝ → ℝ} (p : ∀ j n, PG (e j n)) (h : ∀ j, ON volume (e j)) :
    ON volume fun (n : Fin d → ℕ) (x : Sp d) => ∏ j, e j (n j) (x j) := by
  refine ⟨fun n => (memLp_two_iff_integrable_sq (Integrable.fintype_prod fun j => (p j (n j)).int).1).2 ?_, fun n m => ?_⟩
  --> n : Fin d → ℕ  ⊢ Integrable (fun x => (∏ i, e i (n i) (x i)) ^ 2) (Measure.pi fun j => volume)
  · simp only [← prod_pow]; /-> ⊢ Integrable (fun x => ∏ x_1, e x_1 (n x_1) (x x_1) ^ 2) (Measure.pi fun j => volume) -/ exact Integrable.fintype_prod fun j => (p j (n j)).l2.integrable_sq
  --> n m : Fin d → ℕ
  --> ⊢ (ip volume (fun x => ∏ j, e j (n j) (x j)) fun x => ∏ j, e j (m j) (x j)) = if n = m then 1 else 0
  · simp only [ip, ← prod_mul_distrib]
    --> ⊢ ∫ (x : Sp d), ∏ x_1, e x_1 (n x_1) (x x_1) * e x_1 (m x_1) (x x_1) = if n = m then 1 else 0
    rw [integral_fintype_prod_volume_eq_prod fun j y => e j (n j) y * e j (m j) y]
    --> ⊢ ∏ i, ∫ (x : ℝ), e i (n i) x * e i (m i) x = if n = m then 1 else 0
    refine (prod_congr rfl fun j _ => (h j).on _ _).trans ?_
    --> ⊢ (∏ j, if n j = m j then 1 else 0) = if n = m then 1 else 0
    simp [prod_ite_zero, funext_iff]

lemma Ph_on : ON volume (Ph (d := d)) := prod_on (fun _ => he_pg) fun _ => he_on
@[fun_prop] lemma Ph_diff (n : Fin d → ℕ) : Differentiable ℝ (Ph n) := by unfold Ph; /-> ⊢ Differentiable ℝ fun x => ∏ j, he (n j) (x j) -/ fun_prop

lemma Ph_upd (n : Fin (d + 1) → ℕ) (i : Fin (d + 1)) (a : ℕ) (x : Sp (d + 1)) :
    Ph (Function.update n i a) x = he a (x i) * ∏ j, he (n (i.succAbove j)) (x (i.succAbove j)) := by
  rw [Ph, Fin.prod_univ_succAbove _ i]; /-> ⊢ he (Function.update n i a i) (x i) * ∏ i_1, he (Function.update n i a (i.succAbove i_1)) (x (i.succAbove i_1)) = … -/ simp

lemma mx_Ph (n : Fin (d + 1) → ℕ) (i : Fin (d + 1)) : mx i (Ph n) = fun x =>
    √2 / 2 * √(n i : ℝ) * Ph (Function.update n i (n i - 1)) x + √2 / 2 * √(n i + 1 : ℝ) * Ph (Function.update n i (n i + 1)) x := by
  ext x
  --> x : Sp (d + 1)  ⊢ mx i (Ph n) x = …
  rw [Ph_upd, Ph_upd, mx, Ph, Fin.prod_univ_succAbove _ i]
  --> ⊢ x i * (he (n i) (x i) * ∏ i_1, he (n (i.succAbove i_1)) (x (i.succAbove i_1))) = √2 / 2 * √↑(n i) * (he (n i - 1) (x i) * ∏ j, he (n (i.succAbove j)) (x (i.succAbove j))) + √2 / 2 * √(↑(n i) + 1) * (he (n i + 1) (x i) * ∏ j, he (n (i.succAbove j)) (x (i.succAbove j)))
  linear_combination (∏ j, he (n (i.succAbove j)) (x (i.succAbove j))) * (-√2 / 2 * he_rec (n i) (x i) - x i * he (n i) (x i) / 2 * s2)

lemma pd_Ph (n : Fin (d + 1) → ℕ) (i : Fin (d + 1)) : pd i (Ph n) = fun x =>
    √2 / 2 * √(n i : ℝ) * Ph (Function.update n i (n i - 1)) x + -(√2 / 2 * √(n i + 1 : ℝ)) * Ph (Function.update n i (n i + 1)) x := by
  ext x
  --> x : Sp (d + 1)  ⊢ pd i (Ph n) x = …
  have a := slice_deriv (Ph_diff n) i (i.removeNth x) (x i)
  --> a : HasDerivAt (fun t => Ph n (i.insertNth t (i.removeNth x))) (pd i (Ph n) (i.insertNth (x i) (i.removeNth x))) (x i)
  simp only [Ph, Fin.prod_univ_succAbove _ i, Fin.insertNth_apply_same, Fin.insertNth_apply_succAbove, Fin.insertNth_self_removeNth] at a
  --> a : HasDerivAt (fun t => he (n i) t * ∏ x_1, he (n (i.succAbove x_1)) (i.removeNth x x_1)) (pd i (Ph n) x) (x i)
  rw [a.unique ((he_der (n i) (x i)).mul_const _), Ph_upd, Ph_upd]
  --> ⊢ (√2 * √↑(n i) * he (n i - 1) (x i) - x i * he (n i) (x i)) * ∏ x_1, he (n (i.succAbove x_1)) (i.removeNth x x_1) = √2 / 2 * √↑(n i) * (he (n i - 1) (x i) * ∏ j, he (n (i.succAbove j)) (x (i.succAbove j))) + -(√2 / 2 * √(↑(n i) + 1)) * (he (n i + 1) (x i) * ∏ j, he (n (i.succAbove j)) (x (i.succAbove j)))
  simp only [Fin.removeNth]
  --> ⊢ … * ∏ x_1, he (n (i.succAbove x_1)) (x (i.succAbove x_1)) = √2 / 2 * √↑(n i) * (he (n i - 1) (x i) * ∏ x_1, he (n (i.succAbove x_1)) (x (i.succAbove x_1))) + -(√2 / 2 * √(↑(n i) + 1)) * (he (n i + 1) (x i) * ∏ x_1, he (n (i.succAbove x_1)) (x (i.succAbove x_1)))
  linear_combination (∏ j, he (n (i.succAbove j)) (x (i.succAbove j))) * (√2 / 2 * he_rec (n i) (x i) + x i * he (n i) (x i) / 2 * s2)

lemma zero_of_char {u : Sp d → ℝ} (I : Integrable u)
    (h : ∀ L : Sp d →L[ℝ] ℝ, ∫ x, u x • Complex.exp (L x * Complex.I) = 0) : u =ᵐ[volume] 0 := …  -- left out, as it's proved elsewhere

/-- The oscillator functions are complete. -/
lemma complete {f : Sp (d + 1) → ℝ} (hf : MemLp f 2 volume) (h : ∀ n, ip volume (Ph n) f = 0) : f =ᵐ[volume] 0 := by
  let V := Submodule.span ℝ (Set.range (Ph (d := d + 1)))
  have a : ∀ g ∈ V, MemLp g 2 volume ∧ ip volume g f = 0 := fun g hg => by
    --> g : Sp (d + 1) → ℝ;  hg : g ∈ V  ⊢ MemLp g 2 volume ∧ ip volume g f = 0
    induction hg using Submodule.span_induction with
    --> m : x✝ ∈ Set.range Ph  ⊢ MemLp x✝ 2 volume ∧ ip volume x✝ f = 0
    | mem _ m => obtain ⟨n, rfl⟩ := m; /-> n : Fin (d + 1) → ℕ  ⊢ MemLp (Ph n) 2 volume ∧ ip volume (Ph n) f = 0 -/ exact ⟨Ph_on.l2 n, h n⟩
    --> ⊢ MemLp 0 2 volume ∧ ip volume 0 f = 0
    | zero => simp [ip]
    --> p q : Sp (d + 1) → ℝ;  hx✝ : p ∈ Submodule.span ℝ (Set.range Ph)
    --> hy✝ : q ∈ Submodule.span ℝ (Set.range Ph);  a : MemLp p 2 volume ∧ ip volume p f = 0
    --> b : MemLp q 2 volume ∧ ip volume q f = 0  ⊢ MemLp (p + q) 2 volume ∧ ip volume (p + q) f = 0
    | add p q _ _ a b => exact ⟨a.1.add b.1, by simpa [a.2, b.2, Pi.add_def] using ip_lin a.1 b.1 hf 1 1⟩
    --> r : ℝ;  p : Sp (d + 1) → ℝ;  hx✝ : p ∈ Submodule.span ℝ (Set.range Ph)
    --> a : MemLp p 2 volume ∧ ip volume p f = 0  ⊢ MemLp (r • p) 2 volume ∧ ip volume (r • p) f = 0
    | smul r p _ a => exact ⟨a.1.const_smul r, by simpa [a.2, Pi.smul_def] using ip_lin a.1 a.1 hf r 0⟩
  have b : ∀ i, ∀ g ∈ V, (fun x : Sp (d + 1) => x i) * g ∈ V := fun i g hg => by
    --> i : Fin (d + 1);  g : Sp (d + 1) → ℝ;  hg : g ∈ V  ⊢ (fun x => x i) * g ∈ V
    induction hg using Submodule.span_induction with
    | mem _ m =>
      --> m : x✝ ∈ Set.range Ph  ⊢ (fun x => x i) * x✝ ∈ V
      obtain ⟨n, rfl⟩ := m
      --> n : Fin (d + 1) → ℕ  ⊢ (fun x => x i) * Ph n ∈ V
      change mx i _ ∈ V
      --> ⊢ mx i (Ph n) ∈ V
      rw [mx_Ph]
      --> ⊢ (fun x => √2 / 2 * √↑(n i) * Ph (Function.update n i (n i - 1)) x + √2 / 2 * √(↑(n i) + 1) * Ph (Function.update n i (n i + 1)) x) ∈ V
      exact V.add_mem (V.smul_mem _ (Submodule.subset_span ⟨_, rfl⟩)) (V.smul_mem _ (Submodule.subset_span ⟨_, rfl⟩))
    --> ⊢ (fun x => x i) * 0 ∈ V
    | zero => simp
    --> p q : Sp (d + 1) → ℝ;  hx✝ : p ∈ Submodule.span ℝ (Set.range Ph)
    --> hy✝ : q ∈ Submodule.span ℝ (Set.range Ph);  a : (fun x => x i) * p ∈ V;  b : (fun x => x i) * q ∈ V
    --> ⊢ (fun x => x i) * (p + q) ∈ V
    | add p q _ _ a b => rw [mul_add]; /-> ⊢ (fun x => x i) * p + (fun x => x i) * q ∈ V -/ exact V.add_mem a b
    --> r : ℝ;  p : Sp (d + 1) → ℝ;  hx✝ : p ∈ Submodule.span ℝ (Set.range Ph);  a : (fun x => x i) * p ∈ V
    --> ⊢ (fun x => x i) * r • p ∈ V
    | smul r p _ a => rw [mul_smul_comm]; /-> ⊢ r • ((fun x => x i) * p) ∈ V -/ exact V.smul_mem r a
  have z := zero_of_char (imul (Ph_on.l2 0) hf) fun L => by
    --> L : Sp (d + 1) →L[ℝ] ℝ  ⊢ ∫ (x : Sp (d + 1)), (Ph 0 x * f x) • Complex.exp (↑(L x) * Complex.I) = 0
    obtain ⟨l, hl⟩ : ∃ l : Sp (d + 1), ∀ x, L x = ∑ i, x i * l i := ⟨_, L.toLinearMap.pi_apply_eq_sum_univ⟩
    have c : ∀ m : ℕ, (fun x => L x ^ m * Ph 0 x) ∈ V := fun m => by
      --> m : ℕ  ⊢ (fun x => L x ^ m * Ph 0 x) ∈ V
      induction m with
      --> ⊢ (fun x => L x ^ 0 * Ph 0 x) ∈ V
      | zero => simp only [pow_zero, one_mul]; /-> ⊢ (fun x => Ph 0 x) ∈ V -/ exact Submodule.subset_span ⟨0, rfl⟩
      | succ m ih =>
        --> ih : (fun x => L x ^ m * Ph 0 x) ∈ V  ⊢ (fun x => L x ^ (m + 1) * Ph 0 x) ∈ V
        convert V.sum_mem fun i (_ : i ∈ univ) => V.smul_mem (l i) (b i _ ih) using 1
        --> ⊢ (fun x => L x ^ (m + 1) * Ph 0 x) = ∑ i, l i • ((fun x => x i) * fun x => L x ^ m * Ph 0 x)
        ext x
        --> x : Sp (d + 1)
        --> ⊢ L x ^ (m + 1) * Ph 0 x = (∑ i, l i • ((fun x => x i) * fun x => L x ^ m * Ph 0 x)) x
        rw [pow_succ', mul_assoc]; nth_rw 1 [hl]; rw [sum_mul, Finset.sum_apply]
        --> ⊢ ∑ i, x i * l i * (L x ^ m * Ph 0 x) = ∑ c, (l c • ((fun x => x c) * fun x => L x ^ m * Ph 0 x)) x
        exact sum_congr rfl fun i _ => by simp; /-> i : Fin (d + 1);  x✝ : i ∈ univ  ⊢ x i * l i * (L x ^ m * Ph 0 x) = l i * (x i * (L x ^ m * Ph 0 x)) -/ ring
    have e : ∀ s : ℝ, MemLp (fun x => Real.exp (s * L x) * Ph 0 x) 2 volume := fun s => by
      --> s : ℝ  ⊢ MemLp (fun x => Real.exp (s * L x) * Ph 0 x) 2 volume
      refine (memLp_two_iff_integrable_sq ((by fun_prop : Continuous fun x => Real.exp (s * L x)).mul
        (Ph_diff 0).continuous).aestronglyMeasurable).2 ?_
      --> ⊢ Integrable (fun x => ((fun x => Real.exp (s * L x)) * Ph 0) x ^ 2) volume
      refine (Integrable.fintype_prod (μ := fun _ => volume) fun i =>
        ((he_pg 0).l2.integrable_sq.comp_sub_right (s * l i)).const_mul (Real.exp ((s * l i) ^ 2 / 2) ^ 2)).congr (ae_of_all _ fun x => ?_)
      --> x : Fin (d + 1) → ℝ
      --> ⊢ (fun x => ∏ i, Real.exp ((s * l i) ^ 2 / 2) ^ 2 * he 0 (x i - s * l i) ^ 2) x = … x
      simp only [Pi.mul_apply, hl, mul_sum, Real.exp_sum, Ph, ← prod_mul_distrib, ← prod_pow, ← mul_pow]
      --> ⊢ ∏ x_1, (Real.exp ((s * l x_1) ^ 2 / 2) * he 0 (x x_1 - s * l x_1)) ^ 2 = ∏ x_1, (Real.exp (s * (x x_1 * l x_1)) * he (0 x_1) (x x_1)) ^ 2
      refine prod_congr rfl fun i _ => congrArg (· ^ 2) ?_
      --> i : Fin (d + 1);  x✝ : i ∈ univ
      --> ⊢ Real.exp ((s * l i) ^ 2 / 2) * he 0 (x i - s * l i) = Real.exp (s * (x i * l i)) * he (0 i) (x i)
      simp only [Pi.zero_apply, he]
      --> ⊢ Real.exp ((s * l i) ^ 2 / 2) * (√(1 / √Real.pi) * Real.exp (-(1 / 2) * (x i - s * l i) ^ 2)) = Real.exp (s * (x i * l i)) * (√(1 / √Real.pi) * Real.exp (-(1 / 2) * x i ^ 2))
      rw [mul_left_comm, mul_left_comm (Real.exp _), ← Real.exp_add, ← Real.exp_add]; congr 2; /-> ⊢ (s * l i) ^ 2 / 2 + -(1 / 2) * (x i - s * l i) ^ 2 = s * (x i * l i) + -(1 / 2) * x i ^ 2 -/ ring
    have ex : ∀ x, HasSum (fun m : ℕ => |Ph 0 x * f x| * (|L x| ^ m / m.factorial)) (|Ph 0 x * f x| * Real.exp |L x|) := fun x => by
      --> x : Sp (d + 1)
      --> ⊢ HasSum (fun m => |Ph 0 x * f x| * (|L x| ^ m / ↑m.factorial)) (|Ph 0 x * f x| * Real.exp |L x|)
      have := NormedSpace.expSeries_div_hasSum_exp (|L x| : ℝ)
      --> this : HasSum (fun n => |L x| ^ n / ↑n.factorial) (NormedSpace.exp |L x|)
      rw [← Real.exp_eq_exp_ℝ] at this; /-> this : HasSum (fun n => |L x| ^ n / ↑n.factorial) (Real.exp |L x|) -/ exact this.mul_left _
    refine (hasSum_integral_of_dominated_convergence (F := fun (m : ℕ) x => (Ph 0 x * f x) • ((L x * Complex.I) ^ m / m.factorial))
      (fun m x => |Ph 0 x * f x| * (|L x| ^ m / m.factorial))
      (fun m => (imul (Ph_on.l2 0) hf).1.smul (by fun_prop : Continuous _).aestronglyMeasurable)
      (fun m => ae_of_all _ fun x => by simp) (ae_of_all _ fun x => (ex x).summable) ?_
      (ae_of_all _ fun x => by rw [Complex.exp_eq_exp_ℂ]; exact (NormedSpace.expSeries_div_hasSum_exp (L x * Complex.I : ℂ)).const_smul (Ph 0 x * f x))).unique ?_
    --> ⊢ Integrable (fun a => ∑' (n : ℕ), |Ph 0 a * f a| * (|L a| ^ n / ↑n.factorial)) volume
    · simp only [(ex _).tsum_eq]
      --> ⊢ Integrable (fun a => |Ph 0 a * f a| * Real.exp |L a|) volume
      refine ((imul (e 1) hf).abs.sup (imul (e (-1)) hf).abs).congr (ae_of_all _ fun x => ?_)
      --> x : Sp (d + 1)
      --> ⊢ ((fun a => |Real.exp (1 * L a) * Ph 0 a * f a|) ⊔ fun a => |Real.exp (-1 * L a) * Ph 0 a * f a|) x = … x
      simp only [Pi.sup_apply, mul_assoc, abs_mul (Real.exp _), Real.abs_exp, one_mul, neg_mul]
      --> ⊢ max (Real.exp (L x) * |Ph 0 x * f x|) (Real.exp (-L x) * |Ph 0 x * f x|) = |Ph 0 x * f x| * Real.exp |L x|
      rw [← max_mul_of_nonneg _ _ (abs_nonneg _), ← Real.exp_monotone.map_max, mul_comm]; /-> ⊢ |Ph 0 x * f x| * Real.exp (max (L x) (-L x)) = |Ph 0 x * f x| * Real.exp |L x| -/ rfl
    --> ⊢ HasSum (fun n => ∫ (a : Sp (d + 1)), (Ph 0 a * f a) • ((↑(L a) * Complex.I) ^ n / ↑n.factorial)) 0
    · refine hasSum_zero.congr_fun fun m => ?_
      --> m : ℕ  ⊢ ∫ (a : Sp (d + 1)), (Ph 0 a * f a) • ((↑(L a) * Complex.I) ^ m / ↑m.factorial) = 0
      trans ∫ x, (L x ^ m * Ph 0 x * f x) • (Complex.I ^ m / m.factorial)
      --> ⊢ … = ∫ (x : Sp (d + 1)), (L x ^ m * Ph 0 x * f x) • (Complex.I ^ m / ↑m.factorial)
      · congr 1; ext x; simp; /-> x : Sp (d + 1)  ⊢ ↑(Ph 0 x) * ↑(f x) * ((↑(L x) * Complex.I) ^ m / ↑m.factorial) = ↑(L x) ^ m * ↑(Ph 0 x) * ↑(f x) * (Complex.I ^ m / ↑m.factorial) -/ ring
      --> ⊢ ∫ (x : Sp (d + 1)), (L x ^ m * Ph 0 x * f x) • (Complex.I ^ m / ↑m.factorial) = 0
      · rw [integral_smul_const]; /-> ⊢ (∫ (x : Sp (d + 1)), L x ^ m * Ph 0 x * f x) • (Complex.I ^ m / ↑m.factorial) = 0 -/ exact smul_eq_zero_of_left (a _ (c m)).2 _
  --> z : (fun x => Ph 0 x * f x) =ᵐ[volume] 0
  filter_upwards [z] with x hx
  --> x : Sp (d + 1);  hx : Ph 0 x * f x = 0 x  ⊢ f x = 0 x
  refine (mul_eq_zero.1 hx).resolve_left (prod_ne_zero_iff.2 fun j _ => ?_)
  --> j : Fin (d + 1);  x✝ : j ∈ univ  ⊢ he (0 j) (x j) ≠ 0
  simp only [Pi.zero_apply, he]; /-> ⊢ √(1 / √Real.pi) * Real.exp (-(1 / 2) * x j ^ 2) ≠ 0 -/ positivity

def co (ψ : Sp d → ℝ) (n : Fin d → ℕ) : ℝ := ip volume (Ph n) ψ

lemma parseval {f : Sp (d + 1) → ℝ} (hf : MemLp f 2 volume) : HasSum (fun n => co f n ^ 2) (ip volume f f) := by
  have := (HilbertBasis.mkOfOrthogonalEqBot (Ph_on (d := d + 1)).ortho (by
    --> ⊢ (Submodule.span ℝ (Set.range fun i => MemLp.toLp (Ph i) ⋯))ᗮ = ⊥
    refine (Submodule.eq_bot_iff _).2 fun u hu => Lp.eq_zero_iff_ae_eq_zero.2 (complete (Lp.memLp u) fun n => ?_)
    --> u : ↥(Lp ℝ 2 volume);  hu : u ∈ (Submodule.span ℝ (Set.range fun i => MemLp.toLp (Ph i) ⋯))ᗮ
    --> n : Fin (d + 1) → ℕ  ⊢ ip volume (Ph n) ↑↑u = 0
    rw [← ip_inner (Ph_on.l2 n) (Lp.memLp u), Lp.toLp_coeFn]
    --> ⊢ inner ℝ (MemLp.toLp (Ph n) ⋯) u = 0
    exact hu _ (Submodule.subset_span ⟨n, rfl⟩))).hasSum_inner_mul_inner (hf.toLp f) (hf.toLp f)
  --> this : HasSum (fun i => inner ℝ (MemLp.toLp f hf) ((HilbertBasis.mkOfOrthogonalEqBot ⋯ ⋯) i) * inner ℝ ((HilbertBasis.mkOfOrthogonalEqBot ⋯ ⋯) i) (MemLp.toLp f hf)) (inner ℝ (MemLp.toLp f hf) (MemLp.toLp f hf))
  simpa only [HilbertBasis.coe_mkOfOrthogonalEqBot, ip_inner, ip_comm f (Ph _), co, sq] using this

def lo (i : Fin d) (c : (Fin d → ℕ) → ℝ) (n : Fin d → ℕ) : ℝ := √2 / 2 * √(n i : ℝ) * c (Function.update n i (n i - 1))
def up (i : Fin d) (c : (Fin d → ℕ) → ℝ) (n : Fin d → ℕ) : ℝ := √2 / 2 * √(n i + 1 : ℝ) * c (Function.update n i (n i + 1))

lemma Ph_jet (n : Fin (d + 1) → ℕ) : Jet (Ph n) :=
  ⟨Ph_on.l2 n, fun i => by rw [pd_Ph]; /-> ⊢ MemLp (fun x => √2 / 2 * √↑(n i) * Ph (Function.update n i (n i - 1)) x + -(√2 / 2 * √(↑(n i) + 1)) * Ph (Function.update n i (n i + 1)) x) 2 volume -/ exact l2_lin (Ph_on.l2 _) (Ph_on.l2 _) _ _,
    fun i => by rw [mx_Ph]; /-> ⊢ MemLp (fun x => √2 / 2 * √↑(n i) * Ph (Function.update n i (n i - 1)) x + √2 / 2 * √(↑(n i) + 1) * Ph (Function.update n i (n i + 1)) x) 2 volume -/ exact l2_lin (Ph_on.l2 _) (Ph_on.l2 _) _ _⟩

lemma co_mx {ψ : Sp (d + 1) → ℝ} (J : Jet ψ) (i : Fin (d + 1)) (n) : co (mx i ψ) n = up i (co ψ) n + lo i (co ψ) n := by
  rw [show co (mx i ψ) n = ip volume (mx i (Ph n)) ψ by simp only [co, ip, mx]; congr 1; ext; /-> x✝ : Sp (d + 1)  ⊢ Ph n x✝ * (x✝ i * ψ x✝) = x✝ i * Ph n x✝ * ψ x✝ -/ ring,
    mx_Ph, ip_lin (Ph_on.l2 _) (Ph_on.l2 _) J.l2, add_comm]; /-> ⊢ √2 / 2 * √(↑(n i) + 1) * ip volume (Ph (Function.update n i (n i + 1))) ψ + √2 / 2 * √↑(n i) * ip volume (Ph (Function.update n i (n i - 1))) ψ = up i (co ψ) n + lo i (co ψ) n -/ rfl

lemma co_pd {ψ : Sp (d + 1) → ℝ} (h : Differentiable ℝ ψ) (J : Jet ψ) (i : Fin (d + 1)) (n) :
    co (pd i ψ) n = up i (co ψ) n - lo i (co ψ) n := by
  rw [show co (pd i ψ) n = -ip volume (pd i (Ph n)) ψ from integral_mul_fderiv_eq_neg_fderiv_mul_of_integrable
    (imul ((Ph_jet n).pd i) J.l2) (imul (Ph_on.l2 n) (J.pd i)) (imul (Ph_on.l2 n) J.l2) (fun x _ => Ph_diff n x) fun x _ => h x,
    pd_Ph, ip_lin (Ph_on.l2 _) (Ph_on.l2 _) J.l2]
  --> ⊢ -(√2 / 2 * √↑(n i) * ip volume (Ph (Function.update n i (n i - 1))) ψ + -(√2 / 2 * √(↑(n i) + 1)) * ip volume (Ph (Function.update n i (n i + 1))) ψ) = up i (co ψ) n - lo i (co ψ) n
  simp only [up, lo, co]; /-> ⊢ … = √2 / 2 * √(↑(n i) + 1) * ip volume (Ph (Function.update n i (n i + 1))) ψ - √2 / 2 * √↑(n i) * ip volume (Ph (Function.update n i (n i - 1))) ψ -/ ring

lemma hh_ge {ψ : Sp (d + 1) → ℝ} (h : Differentiable ℝ ψ) (J : Jet ψ) (F : Finset (Fin (d + 1) → ℕ)) :
    ∑ n ∈ F, (((∑ i, n i : ℕ) : ℝ) + (d + 1) / 2) * co ψ n ^ 2 ≤ hh ψ ψ := by
  have : ∀ i, ∑ n ∈ F, (2 * n i + 1) * co ψ n ^ 2 ≤ ip volume (pd i ψ) (pd i ψ) + ip volume (mx i ψ) (mx i ψ) := fun i => by
    --> i : Fin (d + 1)
    --> ⊢ ∑ n ∈ F, (2 * ↑(n i) + 1) * co ψ n ^ 2 ≤ ip volume (pd i ψ) (pd i ψ) + ip volume (mx i ψ) (mx i ψ)
    have S : HasSum (fun n => 2 * up i (co ψ) n ^ 2 + 2 * lo i (co ψ) n ^ 2) _ :=
      ((parseval (J.pd i)).add (parseval (J.mx i))).congr_fun fun n => by rw [co_pd h J, co_mx J]; /-> n : Fin (d + 1) → ℕ  ⊢ 2 * up i (co ψ) n ^ 2 + 2 * lo i (co ψ) n ^ 2 = (up i (co ψ) n - lo i (co ψ) n) ^ 2 + (up i (co ψ) n + lo i (co ψ) n) ^ 2 -/ ring
    --> S : HasSum (fun n => 2 * up i (co ψ) n ^ 2 + 2 * lo i (co ψ) n ^ 2) (ip volume (pd i ψ) (pd i ψ) + ip volume (mx i ψ) (mx i ψ))
    let r (n : Fin (d + 1) → ℕ) := Function.update n i (n i + 1)
    let l (n : Fin (d + 1) → ℕ) := Function.update n i (n i - 1)
    have lr : Function.LeftInverse l r := fun n => by simp [l, r]
    have rl : ∀ n, 0 < n i → r (l n) = n := fun n e => by simp [l, r, Nat.sub_add_cancel e]
    refine le_trans ?_ (sum_le_hasSum ((F.filter (0 < · i)).image l ∪ F.image r) (fun _ _ => by positivity) S)
    --> ⊢ … ≤ ∑ i_1 ∈ image l ({x ∈ F | 0 < x i}) ∪ image r F, (2 * up i (co ψ) i_1 ^ 2 + 2 * lo i (co ψ) i_1 ^ 2)
    rw [sum_add_distrib]
    --> ⊢ … ≤ ∑ x ∈ …, 2 * up i (co ψ) x ^ 2 + ∑ x ∈ image l ({x ∈ F | 0 < x i}) ∪ image r F, 2 * lo i (co ψ) x ^ 2
    refine le_trans (le_of_eq ?_) (add_le_add (sum_le_sum_of_subset_of_nonneg subset_union_left fun _ _ _ => by positivity)
      (sum_le_sum_of_subset_of_nonneg subset_union_right fun _ _ _ => by positivity))
    --> ⊢ … = ∑ i_1 ∈ image l ({x ∈ F | 0 < x i}), 2 * up i (co ψ) i_1 ^ 2 + ∑ i_1 ∈ image r F, 2 * lo i (co ψ) i_1 ^ 2
    rw [sum_image lr.injective.injOn, sum_image fun a ha b hb e => by
      --> a : Fin (d + 1) → ℕ;  ha : a ∈ ↑({x ∈ F | 0 < x i});  b : Fin (d + 1) → ℕ
      --> hb : b ∈ ↑({x ∈ F | 0 < x i});  e : l a = l b  ⊢ a = b
      rw [← rl a (mem_filter.1 ha).2, e, rl b (mem_filter.1 hb).2], sum_filter, ← sum_add_distrib]
    --> ⊢ … = ∑ x ∈ F, ((if 0 < x i then 2 * up i (co ψ) (l x) ^ 2 else 0) + 2 * lo i (co ψ) (r x) ^ 2)
    refine sum_congr rfl fun n _ => ?_
    --> n : Fin (d + 1) → ℕ;  x✝ : n ∈ F
    --> ⊢ (2 * ↑(n i) + 1) * co ψ n ^ 2 = (if 0 < n i then 2 * up i (co ψ) (l n) ^ 2 else 0) + 2 * lo i (co ψ) (r n) ^ 2
    have q : √(n i + 1 : ℝ) ^ 2 = n i + 1 := Real.sq_sqrt (by positivity)
    split_ifs with e
    --> e : 0 < n i  ⊢ (2 * ↑(n i) + 1) * co ψ n ^ 2 = 2 * up i (co ψ) (l n) ^ 2 + 2 * lo i (co ψ) (r n) ^ 2
    · simp [up, lo, l, r, Nat.sub_add_cancel e, Nat.cast_sub e, mul_pow, div_pow, q]; /-> ⊢ (2 * ↑(n i) + 1) * co ψ n ^ 2 = 2 * (2 / 2 ^ 2 * ↑(n i) * co ψ n ^ 2) + 2 * (2 / 2 ^ 2 * (↑(n i) + 1) * co ψ n ^ 2) -/ ring
    --> e : ¬0 < n i  ⊢ (2 * ↑(n i) + 1) * co ψ n ^ 2 = 0 + 2 * lo i (co ψ) (r n) ^ 2
    · simp [lo, r, mul_pow, div_pow, q]; rw [show n i = 0 by omega]; /-> ⊢ (2 * ↑0 + 1) * co ψ n ^ 2 = 2 * (2 / 2 ^ 2 * (↑0 + 1) * co ψ n ^ 2) -/ ring
  rw [hh, le_div_iff₀ two_pos]
  --> ⊢ (∑ n ∈ F, …) * 2 ≤ ∑ i, (ip volume (pd i ψ) (pd i ψ) + ip volume (mx i ψ) (mx i ψ))
  refine le_trans (le_of_eq ?_) (sum_le_sum fun i _ => this i)
  --> ⊢ (∑ n ∈ F, (↑(∑ i, n i) + (↑d + 1) / 2) * co ψ n ^ 2) * 2 = ∑ i, ∑ n ∈ F, (2 * ↑(n i) + 1) * co ψ n ^ 2
  rw [sum_comm, sum_mul]
  --> ⊢ ∑ i ∈ F, (↑(∑ i_1, i i_1) + (↑d + 1) / 2) * co ψ i ^ 2 * 2 = ∑ y ∈ F, ∑ x, (2 * ↑(y x) + 1) * co ψ y ^ 2
  refine sum_congr rfl fun n _ => ?_
  --> n : Fin (d + 1) → ℕ;  x✝ : n ∈ F
  --> ⊢ (↑(∑ i, n i) + (↑d + 1) / 2) * co ψ n ^ 2 * 2 = ∑ x, (2 * ↑(n x) + 1) * co ψ n ^ 2
  rw [← sum_mul, sum_add_distrib, ← mul_sum]; simp; /-> ⊢ (∑ x, ↑(n x) + (↑d + 1) / 2) * co ψ n ^ 2 * 2 = (2 * ∑ i, ↑(n i) + (↑d + 1)) * co ψ n ^ 2 -/ ring

def box (d B : ℕ) : Finset (Fin d → ℕ) := Fintype.piFinset fun _ => range B
lemma box_mem (n : Fin d → ℕ) : ∀ᶠ B in atTop, n ∈ box d B := by
  simp only [box, Fintype.mem_piFinset, mem_range, eventually_all]; /-> ⊢ ∀ (i : Fin d), ∀ᶠ (x : ℕ) in atTop, n i < x -/ exact fun i => eventually_gt_atTop _
lemma box_tend : Tendsto (box d) atTop atTop :=
  tendsto_atTop.2 fun F => (F.eventually_all.2 fun n _ => box_mem n).mono fun _ h => h

lemma box_succ (B : ℕ) (F : (Fin (d + 1) → ℕ) → ℝ) :
    ∑ n ∈ box (d + 1) B, F n = ∑ s ∈ box d B, ∑ i ∈ range B, F (Fin.cons i s) := by
  rw [← sum_product_right']
  refine (sum_equiv (Fin.consEquiv fun _ => ℕ) (fun p => ?_) fun _ _ => rfl).symm
  simp [box, Fin.forall_fin_succ]

def trunc (c : (Fin d → ℕ) → ℝ) (B : ℕ) (x : Sp d) : ℝ := ∑ n ∈ box d B, c n * Ph n x
lemma trunc_diff (c : (Fin d → ℕ) → ℝ) (B : ℕ) : Differentiable ℝ (trunc c B) := by unfold trunc; /-> ⊢ Differentiable ℝ fun x => ∑ n ∈ box d B, c n * Ph n x -/ fun_prop
lemma trunc_jet (c : (Fin (d + 1) → ℕ) → ℝ) (B : ℕ) : Jet (trunc c B) := by
  refine ⟨l2_sum _ Ph_on.l2 _, fun i => ?_, fun i => ?_⟩
  --> i : Fin (d + 1)  ⊢ MemLp (pd i (trunc c B)) 2 volume
  · refine (l2_sum (box _ B) (fun n => (Ph_jet n).pd i) c).ae_eq (ae_of_all _ fun x => ?_)
    --> x : Sp (d + 1)  ⊢ ∑ i_1 ∈ box (d + 1) B, c i_1 * pd i (Ph i_1) x = pd i (trunc c B) x
    unfold trunc
    --> ⊢ ∑ i_1 ∈ box (d + 1) B, c i_1 * pd i (Ph i_1) x = pd i (fun x => ∑ n ∈ box (d + 1) B, c n * Ph n x) x
    simp [pd, (HasFDerivAt.fun_sum (u := box _ B) fun n _ => (Ph_diff n x).hasFDerivAt.const_mul (c n)).fderiv]
  --> i : Fin (d + 1)  ⊢ MemLp (mx i (trunc c B)) 2 volume
  · refine (l2_sum (box _ B) (fun n => (Ph_jet n).mx i) c).ae_eq (ae_of_all _ fun x => ?_)
    --> x : Sp (d + 1)  ⊢ ∑ i_1 ∈ box (d + 1) B, c i_1 * mx i (Ph i_1) x = mx i (trunc c B) x
    simp only [mx, trunc, mul_sum]; /-> ⊢ ∑ i_1 ∈ box (d + 1) B, c i_1 * (x i * Ph i_1 x) = ∑ i_1 ∈ box (d + 1) B, x i * (c i_1 * Ph i_1 x) -/ exact sum_congr rfl fun _ _ => by ring

lemma l2c_of_co {F : ℕ → Sp (d + 1) → ℝ} {f : Sp (d + 1) → ℝ} (hF : ∀ B, MemLp (F B) 2 volume) (hf : MemLp f 2 volume)
    {b : (Fin (d + 1) → ℕ) → ℝ} (hb : Summable b) (le : ∀ B n, (co (F B) n - co f n) ^ 2 ≤ b n)
    (ev : ∀ n, ∀ᶠ B in atTop, co (F B) n = co f n) : L2c volume F f := by
  have := tendsto_tsum_of_dominated_convergence (𝓕 := atTop) (f := fun B n => (co (F B) n - co f n) ^ 2) (g := fun _ => 0) hb
    (fun n => tendsto_nhds_of_eventually_eq ((ev n).mono fun B e => by simp [e])) (.of_forall fun B n => by simpa using le B n)
  --> this : Tendsto (fun x => ∑' (k : Fin (d + 1) → ℕ), (co (F x) k - co f k) ^ 2) atTop (𝓝 (∑' (k : Fin (d + 1) → ℕ), 0))
  rw [tsum_zero] at this
  --> this : Tendsto (fun x => ∑' (k : Fin (d + 1) → ℕ), (co (F x) k - co f k) ^ 2) atTop (𝓝 0)
  refine ⟨hF, hf, this.congr fun B => ?_⟩
  --> B : ℕ  ⊢ ∑' (k : Fin (d + 1) → ℕ), (co (F B) k - co f k) ^ 2 = ∫ (x : Sp (d + 1)), (F B x - f x) ^ 2
  have := (parseval (l2_lin (hF B) hf 1 (-1))).tsum_eq
  --> this : ∑' (b : Fin (d + 1) → ℕ), co (fun x => 1 * F B x + -1 * f x) b ^ 2 = ip volume (fun x => 1 * F B x + -1 * f x) fun x => 1 * F B x + -1 * f x
  simp only [co, ip_lin' (hF B) hf (Ph_on.l2 _)] at this
  --> this : ∑' (b : Fin (d + 1) → ℕ), (1 * ip volume (Ph b) (F B) + -1 * ip volume (Ph b) f) ^ 2 = …
  simpa [co, sub_eq_add_neg, ip, sq] using this

lemma trunc_vj {ψ : Sp (d + 1) → ℝ} (h : Test ψ) (j : Fin d) :
    Tendsto (fun B => vj j (trunc (co ψ) B) (trunc (co ψ) B)) atTop (𝓝 (vj j ψ ψ)) := by
  have c : ∀ B n, co (trunc (co ψ) B) n = if n ∈ box _ B then co ψ n else 0 := fun B n => Ph_on.coef _ _ _
  --> c : ∀ (B : ℕ) (n : Fin (d + 1) → ℕ), co (trunc (co ψ) B) n = if n ∈ box (d + 1) B then co ψ n else 0
  have a := l2c_of_co (fun B => (trunc_jet (co ψ) B).l2) h.jet.l2 (parseval h.jet.l2).summable
    (fun B n => by rw [c]; split <;> simp [sq_nonneg]) fun n => (box_mem n).mono fun B e => by simp [c, e]
  --> a : L2c volume (trunc (co ψ)) ψ
  have b := l2c_of_co (fun B => (trunc_jet (co ψ) B).pd 0) (h.jet.pd 0) ((parseval (h.jet.pd 0)).add (parseval (h.jet.mx 0))).summable
    (fun B n => by
      --> B : ℕ;  n : Fin (d + 1) → ℕ
      --> ⊢ (co (pd 0 (trunc (co ψ) B)) n - co (pd 0 ψ) n) ^ 2 ≤ co (pd 0 ψ) n ^ 2 + co (mx 0 ψ) n ^ 2
      rw [co_pd (trunc_diff _ _) (trunc_jet _ _), co_pd h.diff h.jet, co_mx h.jet]
      --> ⊢ (up 0 (co (trunc (co ψ) B)) n - lo 0 (co (trunc (co ψ) B)) n - (up 0 (co ψ) n - lo 0 (co ψ) n)) ^ 2 ≤ (up 0 (co ψ) n - lo 0 (co ψ) n) ^ 2 + (up 0 (co ψ) n + lo 0 (co ψ) n) ^ 2
      have u : up 0 (co (trunc (co ψ) B)) n = up 0 (co ψ) n ∨ up 0 (co (trunc (co ψ) B)) n = 0 := by
        simp only [up, c]; /-> ⊢ (√2 / 2 * √(↑(n 0) + 1) * if Function.update n 0 (n 0 + 1) ∈ box (d + 1) B then co ψ (Function.update n 0 (n 0 + 1)) else 0) = √2 / 2 * √(↑(n 0) + 1) * co ψ (Function.update n 0 (n 0 + 1)) ∨ (√2 / 2 * √(↑(n 0) + 1) * if Function.update n 0 (n 0 + 1) ∈ box (d + 1) B then co ψ (Function.update n 0 (n 0 + 1)) else 0) = 0 -/ split <;> simp
      have l : lo 0 (co (trunc (co ψ) B)) n = lo 0 (co ψ) n ∨ lo 0 (co (trunc (co ψ) B)) n = 0 := by
        simp only [lo, c]; /-> ⊢ (√2 / 2 * √↑(n 0) * if Function.update n 0 (n 0 - 1) ∈ box (d + 1) B then co ψ (Function.update n 0 (n 0 - 1)) else 0) = √2 / 2 * √↑(n 0) * co ψ (Function.update n 0 (n 0 - 1)) ∨ (√2 / 2 * √↑(n 0) * if Function.update n 0 (n 0 - 1) ∈ box (d + 1) B then co ψ (Function.update n 0 (n 0 - 1)) else 0) = 0 -/ split <;> simp
      rcases u with u | u <;> rcases l with l | l <;> rw [u, l] <;>
        nlinarith [sq_nonneg (up 0 (co ψ) n), sq_nonneg (lo 0 (co ψ) n), sq_nonneg (up 0 (co ψ) n + lo 0 (co ψ) n)])
    fun n => by
      --> n : Fin (d + 1) → ℕ  ⊢ ∀ᶠ (B : ℕ) in atTop, co (pd 0 (trunc (co ψ) B)) n = co (pd 0 ψ) n
      filter_upwards [box_mem (Function.update n 0 (n 0 + 1)), box_mem (Function.update n 0 (n 0 - 1))] with B p q
      --> B : ℕ;  p : Function.update n 0 (n 0 + 1) ∈ box (d + 1) B
      --> q : Function.update n 0 (n 0 - 1) ∈ box (d + 1) B
      rw [co_pd (trunc_diff _ _) (trunc_jet _ _), co_pd h.diff h.jet]; /-> ⊢ up 0 (co (trunc (co ψ) B)) n - lo 0 (co (trunc (co ψ) B)) n = up 0 (co ψ) n - lo 0 (co ψ) n -/ simp [up, lo, c, p, q]
  --> b : L2c volume (fun B => pd 0 (trunc (co ψ) B)) (pd 0 ψ)
  exact ((b.restrict _).ip (a.restrict _)).add ((a.restrict _).ip (b.restrict _))

lemma vj_trunc (c : (Fin (k + 2) → ℕ) → ℝ) (B : ℕ) : vj 0 (trunc c B) (trunc c B) =
    ∑ s ∈ box k B, ∑ m ∈ range (2 * B), (∑ i ∈ range B, ∑ n ∈ range B, CC i n m * c (Fin.cons i (Fin.cons n s))) ^ 2 := by
  have o := prod_on (d := k + 1) (e := Fin.cons ch fun _ => he) (Fin.cases ch_pg fun _ => he_pg) (Fin.cases ch_on fun _ => he_on)
  --> o : ON volume fun n x => ∏ j, Fin.cons ch (fun x => he) j (n j) (x j)
  have := o.norm ((box k B ×ˢ range (2 * B)).image fun p => Fin.cons p.2 p.1)
    fun t => ∑ i ∈ range B, ∑ n ∈ range B, CC i n (t 0) * c (Fin.cons i (Fin.cons n (Fin.tail t)))
  --> this : ∫ (x : Sp (k + 1)), (∑ i ∈ image (fun p => Fin.cons p.2 p.1) (box k B ×ˢ range (2 * B)), (∑ i_1 ∈ range B, ∑ n ∈ range B, CC i_1 n (i 0) * c (Fin.cons i_1 (Fin.cons n (Fin.tail i)))) * ∏ j, Fin.cons ch (fun x => he) j (i j) (x j)) ^ 2 = ∑ i ∈ image (fun p => Fin.cons p.2 p.1) (box k B ×ˢ range (2 * B)), (∑ i_1 ∈ range B, ∑ n ∈ range B, CC i_1 n (i 0) * c (Fin.cons i_1 (Fin.cons n (Fin.tail i)))) ^ 2
  have inj : Function.Injective fun p : (Fin k → ℕ) × ℕ => (Fin.cons p.2 p.1 : Fin (k + 1) → ℕ) := fun p q e => by
    --> p q : (Fin k → ℕ) × ℕ;  e : (fun p => Fin.cons p.2 p.1) p = (fun p => Fin.cons p.2 p.1) q  ⊢ p = q
    simpa [Prod.ext_iff, and_comm] using e
  simp only [sum_image inj.injOn, sum_product, Fin.cons_zero, Fin.tail_cons, Fin.prod_univ_succ, Fin.cons_succ] at this
  --> this : ∫ (x : Sp (k + 1)), (∑ x_1 ∈ box k B, ∑ x_2 ∈ range (2 * B), (∑ x ∈ range B, ∑ x_3 ∈ range B, CC x x_3 x_2 * c (Fin.cons x (Fin.cons x_3 x_1))) * (ch x_2 (x 0) * ∏ x_3, he (x_1 x_3) (x x_3.succ))) ^ 2 = ∑ x ∈ box k B, ∑ x_1 ∈ range (2 * B), (∑ x_2 ∈ range B, ∑ x_3 ∈ range B, CC x_2 x_3 x_1 * c (Fin.cons x_2 (Fin.cons x_3 x))) ^ 2
  rw [← this, vj_trace (trunc_diff _ _) (trunc_jet _ _)]
  --> ⊢ ∫ (z : Sp (k + 1)), trunc c B (Fin.cons (z 0) z) ^ 2 = ∫ (x : Sp (k + 1)), (∑ x_1 ∈ box k B, ∑ x_2 ∈ range (2 * B), (∑ x ∈ range B, ∑ x_3 ∈ range B, CC x x_3 x_2 * c (Fin.cons x (Fin.cons x_3 x_1))) * (ch x_2 (x 0) * ∏ x_3, he (x_1 x_3) (x x_3.succ))) ^ 2
  congr 1; ext z; congr 1
  --> z : Sp (k + 1)
  --> ⊢ trunc c B (Fin.cons (z 0) z) = ∑ x ∈ box k B, ∑ x_1 ∈ range (2 * B), (∑ x_2 ∈ range B, ∑ x_3 ∈ range B, CC x_2 x_3 x_1 * c (Fin.cons x_2 (Fin.cons x_3 x))) * (ch x_1 (z 0) * ∏ x_2, he (x x_2) (z x_2.succ))
  simp only [trunc, box_succ, Ph, Fin.prod_univ_succ, Fin.cons_zero, Fin.cons_succ, sum_mul]
  --> ⊢ ∑ x ∈ box k B, ∑ x_1 ∈ range B, ∑ x_2 ∈ range B, c (Fin.cons x_2 (Fin.cons x_1 x)) * (he x_2 (z 0) * (he x_1 (z 0) * ∏ x_3, he (x x_3) (z x_3.succ))) = ∑ x ∈ box k B, ∑ x_1 ∈ range (2 * B), ∑ x_2 ∈ range B, ∑ i ∈ range B, CC x_2 i x_1 * c (Fin.cons x_2 (Fin.cons i x)) * (ch x_1 (z 0) * ∏ x_3, he (x x_3) (z x_3.succ))
  refine sum_congr rfl fun s _ => ?_
  --> s : Fin k → ℕ;  x✝ : s ∈ box k B
  --> ⊢ ∑ x ∈ range B, ∑ x_1 ∈ range B, c (Fin.cons x_1 (Fin.cons x s)) * (he x_1 (z 0) * (he x (z 0) * ∏ x, he (s x) (z x.succ))) = ∑ x ∈ range (2 * B), ∑ x_1 ∈ range B, ∑ i ∈ range B, CC x_1 i x * c (Fin.cons x_1 (Fin.cons i s)) * (ch x (z 0) * ∏ x, he (s x) (z x.succ))
  rw [sum_comm, sum_comm (s := range (2 * B))]
  --> ⊢ ∑ y ∈ range B, ∑ x ∈ range B, c (Fin.cons y (Fin.cons x s)) * (he y (z 0) * …) = ∑ y ∈ range B, ∑ x ∈ range (2 * B), ∑ i ∈ range B, CC y i x * c (Fin.cons y (Fin.cons i s)) * …
  refine sum_congr rfl fun i hi => ?_
  --> i : ℕ;  hi : i ∈ range B
  --> ⊢ ∑ x ∈ range B, c (Fin.cons i (Fin.cons x s)) * (he i (z 0) * …) = ∑ x ∈ range (2 * B), ∑ i_1 ∈ range B, CC i i_1 x * c (Fin.cons i (Fin.cons i_1 s)) * …
  rw [sum_comm]
  --> ⊢ … = ∑ y ∈ range B, ∑ x ∈ range (2 * B), CC i y x * c (Fin.cons i (Fin.cons y s)) * …
  refine sum_congr rfl fun n hn => ?_
  --> n : ℕ;  hn : n ∈ range B
  --> ⊢ c (Fin.cons i (Fin.cons n s)) * (he i (z 0) * (he n (z 0) * ∏ x, he (s x) (z x.succ))) = ∑ x ∈ range (2 * B), CC i n x * c (Fin.cons i (Fin.cons n s)) * …
  rw [← mul_assoc (he i _), he_mul (2 * B) _ i n (by simp at hi hn; omega), sum_mul, mul_sum]
  --> ⊢ ∑ i_1 ∈ range (2 * B), c (Fin.cons i (Fin.cons n s)) * (CC i n i_1 * ch i_1 (z 0) * ∏ x, he (s x) (z x.succ)) = …
  exact sum_congr rfl fun m _ => by ring

/-- The sign of the permutation that sorts a tuple. -/
def ep (t : Fin d → ℕ) : ℝ := SignType.sign (Matrix.vandermonde fun j => (t j : ℝ)).det

lemma ep_zero (t : Fin d → ℕ) : ep t = 0 ↔ ¬Function.Injective t := by
  rw [← (Nat.cast_injective (R := ℝ)).of_comp_iff t, ← Matrix.det_vandermonde_ne_zero_iff, not_not, ep, Function.comp_def]
  --> ⊢ ↑(SignType.sign (Matrix.vandermonde fun j => ↑(t j)).det) = 0 ↔ (Matrix.vandermonde fun x => ↑(t x)).det = 0
  generalize (Matrix.vandermonde fun j => (t j : ℝ)).det = r
  --> r : ℝ  ⊢ ↑(SignType.sign r) = 0 ↔ r = 0
  rcases lt_trichotomy r 0 with h | h | h <;> simp [h] <;> linarith

lemma ep_perm (t : Fin d → ℕ) (σ : Equiv.Perm (Fin d)) : ep (t ∘ σ) = (Equiv.Perm.sign σ : ℤ) * ep t := by
  have := Matrix.det_permute σ (Matrix.vandermonde fun j => (t j : ℝ))
  --> this : ((Matrix.vandermonde fun j => ↑(t j)).submatrix (⇑σ) id).det = ↑↑(Equiv.Perm.sign σ) * (Matrix.vandermonde fun j => ↑(t j)).det
  change (Matrix.vandermonde fun j => ((t ∘ σ) j : ℝ)).det = _ at this
  --> this : (Matrix.vandermonde fun j => ↑((t ∘ ⇑σ) j)).det = …
  rw [ep, ep, this]
  --> ⊢ ↑(SignType.sign (↑↑(Equiv.Perm.sign σ) * (Matrix.vandermonde fun j => ↑(t j)).det)) = ↑↑(Equiv.Perm.sign σ) * ↑(SignType.sign (Matrix.vandermonde fun j => ↑(t j)).det)
  rcases Int.units_eq_one_or (Equiv.Perm.sign σ) with e | e <;> simp [e, Left.sign_neg]

lemma ep_cons (n : ℕ) (s : Fin d → ℕ) : ep (Fin.cons n s) = if n ∉ univ.image s then sg n (univ.image s) * ep s else 0 := by
  by_cases h : n ∈ univ.image s
  --> h : n ∈ image s univ
  · rw [if_neg (not_not.2 h), ep_zero, Fin.cons_injective_iff]; /-> ⊢ ¬(n ∉ Set.range s ∧ Function.Injective s) -/ exact fun q => q.1 (by simpa using h)
  --> h : n ∉ image s univ
  rw [if_pos h]
  --> ⊢ ep (Fin.cons n s) = sg n (image s univ) * ep s
  by_cases i : Function.Injective s
  swap; rw [(ep_zero s).2 i, mul_zero, ep_zero, Fin.cons_injective_iff]; /-> i : ¬Function.Injective s  ⊢ ¬(n ∉ Set.range s ∧ Function.Injective s) -/ exact fun q => i q.2
  --> i : Function.Injective s
  have : ep (Fin.cons n s) = (∏ j, (SignType.sign ((s j : ℝ) - n) : ℝ)) * ep s := by
    simp only [ep, Matrix.det_vandermonde, Fin.prod_univ_succ, Fin.prod_Ioi_zero, Fin.prod_Ioi_succ, Fin.cons_zero,
      Fin.cons_succ, sign_mul, SignType.coe_mul]
    --> ⊢ ↑(SignType.sign (∏ x, (↑(s x) - ↑n))) * ↑(SignType.sign (∏ x, ∏ x_1 > x, (↑(s x_1) - ↑(s x)))) = … * ↑(SignType.sign (∏ x, ∏ x_1 > x, (↑(s x_1) - ↑(s x))))
    congr 1; /-> ⊢ ↑(SignType.sign (∏ x, (↑(s x) - ↑n))) = ∏ j, ↑(SignType.sign (↑(s j) - ↑n)) -/ exact map_prod ((SignType.castHom (α := ℝ)).comp (signHom (α := ℝ))) _ _
  rw [this, ← prod_image (f := fun j : ℕ => (SignType.sign ((j : ℝ) - n) : ℝ)) i.injOn, sg, prod_ite_mem, inter_comm, ← prod_ite_mem]
  --> ⊢ (∏ x ∈ image s univ, ↑(SignType.sign (↑x - ↑n))) * ep s = (∏ i ∈ image s univ, if i ∈ range n then -1 else 1) * ep s
  congr 1
  --> ⊢ ∏ x ∈ image s univ, ↑(SignType.sign (↑x - ↑n)) = ∏ i ∈ image s univ, if i ∈ range n then -1 else 1
  refine prod_congr rfl fun j hj => ?_
  --> j : ℕ;  hj : j ∈ image s univ  ⊢ ↑(SignType.sign (↑j - ↑n)) = if j ∈ range n then -1 else 1
  rcases (ne_of_mem_of_not_mem hj h).lt_or_gt with l | l <;> simp [l, l.not_gt]

lemma count (B : ℕ) : ∀ (d : ℕ) (F : Finset ℕ → ℝ),
    ∑ t ∈ box d B, ep t ^ 2 * F (univ.image t) = d.factorial * ∑ T ∈ PS B d, F T
  | 0, F => by simp [box, ep]
  | d + 1, F => by
    --> ⊢ ∑ t ∈ box (d + 1) B, ep t ^ 2 * F (image t univ) = ↑(d + 1).factorial * ∑ T ∈ PS B (d + 1), F T
    have r := reindex B d fun T _ => F T
    --> r : ∑ T ∈ PS B (d + 1), ∑ n ∈ T, F T = ∑ S ∈ PS B d, ∑ n ∈ range B, if n ∉ S then F (insert n S) else 0
    rw [sum_congr rfl fun T hT => by rw [sum_const, (mem_powersetCard.1 hT).2, nsmul_eq_mul], ← mul_sum] at r
    --> r : ↑(d + 1) * ∑ i ∈ PS B (d + 1), F i = ∑ S ∈ PS B d, ∑ n ∈ range B, if n ∉ S then F (insert n S) else 0
    rw [Nat.factorial_succ, mul_comm (d + 1), Nat.cast_mul, mul_assoc, r, ← count B d, box_succ]
    --> ⊢ ∑ s ∈ box d B, ∑ i ∈ range B, ep (Fin.cons i s) ^ 2 * F (image (Fin.cons i s) univ) = ∑ t ∈ box d B, ep t ^ 2 * ∑ n ∈ range B, if n ∉ image t univ then F (insert n (image t univ)) else 0
    refine sum_congr rfl fun s _ => ?_
    --> s : Fin d → ℕ;  x✝ : s ∈ box d B
    --> ⊢ … = ep s ^ 2 * ∑ n ∈ range B, if n ∉ image s univ then F (insert n (image s univ)) else 0
    rw [mul_sum]
    --> ⊢ … = ∑ i ∈ range B, ep s ^ 2 * if i ∉ image s univ then F (insert i (image s univ)) else 0
    refine sum_congr rfl fun n _ => ?_
    --> n : ℕ;  x✝ : n ∈ range B
    --> ⊢ ep (Fin.cons n s) ^ 2 * F (image (Fin.cons n s) univ) = ep s ^ 2 * if n ∉ image s univ then F (insert n (image s univ)) else 0
    rw [ep_cons, show univ.image (Fin.cons n s : Fin (d + 1) → ℕ) = insert n (univ.image s) by
      ext; /-> ⊢ a✝ ∈ image (Fin.cons n s) univ ↔ a✝ ∈ insert n (image s univ) -/ simp [Fin.exists_fin_succ, eq_comm]]
    --> ⊢ (if n ∉ image s univ then sg n (image s univ) * ep s else 0) ^ 2 * F (insert n (image s univ)) = …
    split <;> simp [mul_pow, sg_sq]

lemma anti_sets {c : (Fin (d + 1) → ℕ) → ℝ} (h : Anti c) : ∃ c' : Co, ∀ i t, c (Fin.cons i t) = ep t * c' (univ.image t) i := by
  refine ⟨fun T i => if e : #T = d then c (Fin.cons i (T.orderEmbOfFin e)) / ep (T.orderEmbOfFin e) else 0, fun i t => ?_⟩
  --> i : ℕ;  t : Fin d → ℕ
  --> ⊢ c (Fin.cons i t) = ep t * (fun T i => if e : #T = d then c (Fin.cons i ⇑(T.orderEmbOfFin e)) / ep ⇑(T.orderEmbOfFin e) else 0) (image t univ) i
  by_cases inj : Function.Injective t
  --> inj : Function.Injective t
  · have e : #(univ.image t) = d := by simp [card_image_of_injective _ inj]
    have := orderEmbOfFin_unique e (f := t ∘ Tuple.sort t) (by simp)
      ((Tuple.monotone_sort t).strictMono_of_injective (inj.comp (Equiv.injective _)))
    --> this : t ∘ ⇑(Tuple.sort t) = ⇑((image t univ).orderEmbOfFin e)
    have z := (ep_zero t).not.2 (not_not.2 inj)
    --> z : ¬ep t = 0
    simp only [dif_pos e, ← this, h.perm, ep_perm]
    --> ⊢ c (Fin.cons i t) = ep t * (↑↑(Equiv.Perm.sign (Tuple.sort t)) * c (Fin.cons i t) / (↑↑(Equiv.Perm.sign (Tuple.sort t)) * ep t))
    rw [mul_div_mul_left _ _ (by simp), mul_div_cancel₀ _ z]
  --> inj : ¬Function.Injective t
  · rw [(ep_zero t).2 inj, zero_mul]
    --> ⊢ c (Fin.cons i t) = 0
    obtain ⟨a, b, e, ne⟩ := Function.not_injective_iff.1 inj
    --> a b : Fin d;  e : t a = t b;  ne : a ≠ b
    have := h.perm (Equiv.swap a b) i t
    --> this : c (Fin.cons i (t ∘ ⇑(Equiv.swap a b))) = ↑↑(Equiv.Perm.sign (Equiv.swap a b)) * c (Fin.cons i t)
    rw [show t ∘ Equiv.swap a b = t from funext (Equiv.apply_swap_eq_self e)] at this
    --> this : c (Fin.cons i t) = ↑↑(Equiv.Perm.sign (Equiv.swap a b)) * c (Fin.cons i t)
    simp [ne] at this; /-> this : c (Fin.cons i t) = -c (Fin.cons i t) -/ linarith

lemma co_anti {ψ : Sp (d + 1) → ℝ} (h : Anti ψ) : Anti (co ψ) := fun i j a b c n => by
  --> ⊢ co ψ (n ∘ ⇑(Equiv.swap i j)) = -co ψ n
  rw [co, ip, ← int_perm (Equiv.swap i j), co, ip, ← integral_neg]
  --> ⊢ ∫ (x : Sp (d + 1)), Ph (n ∘ ⇑(Equiv.swap i j)) (x ∘ ⇑(Equiv.swap i j)) * ψ (x ∘ ⇑(Equiv.swap i j)) = ∫ (a : Sp (d + 1)), -(Ph n a * ψ a)
  congr 1; ext x
  --> x : Sp (d + 1)
  --> ⊢ Ph (n ∘ ⇑(Equiv.swap i j)) (x ∘ ⇑(Equiv.swap i j)) * ψ (x ∘ ⇑(Equiv.swap i j)) = -(Ph n x * ψ x)
  rw [h i j a b c, mul_neg]; congr 2
  --> ⊢ Ph (n ∘ ⇑(Equiv.swap i j)) (x ∘ ⇑(Equiv.swap i j)) = Ph n x
  exact Equiv.prod_comp (Equiv.swap i j) fun j => he (n j) (x j)

lemma en_min (T : Finset ℕ) : en (range #T) ≤ en T ∧ (en T ≤ en (range #T) → T = range #T) := by
  induction T using Finset.induction_on_max with
  --> ⊢ en (range #∅) ≤ en ∅ ∧ (en ∅ ≤ en (range #∅) → ∅ = range #∅)
  | empty => simp
  | insert a T h ih =>
    --> a : ℕ;  h : ∀ x ∈ T, x < a;  ih : en (range #T) ≤ en T ∧ (en T ≤ en (range #T) → T = range #T)
    --> ⊢ en (range #(insert a T)) ≤ en (insert a T) ∧ (en (insert a T) ≤ en (range #(insert a T)) → insert a T = range #(insert a T))
    have n : a ∉ T := fun e => (h a e).false
    have : #T ≤ a := by simpa using card_le_card (show T ⊆ range a from fun x e => mem_range.2 (h x e))
    rw [card_insert_of_notMem n, range_add_one, en_insert n, en_insert (by simp)]
    --> ⊢ en (range #T) + #T ≤ en T + a ∧ (en T + a ≤ en (range #T) + #T → insert a T = insert (#T) (range #T))
    exact ⟨by omega, fun e => by rw [← ih.2 (by omega), show #T = a by omega]⟩

/-- The overlap with the free ground state. -/
def ell (ψ : Sp (d + 1) → ℝ) : ℝ := co ψ (Fin.cons 0 Fin.val)

theorem Fock.bound {g z : ℝ} {L : ℕ} (H : Fock k g z L) {ψ : Sp (k + 2) → ℝ} (h : Test ψ)
    (hL : L ≤ en (range (k + 1)) ∨ L ≤ en (range (k + 1)) + 1 ∧ ell ψ = 0) : 0 ≤ form g (z + (k + 2) / 2) ψ ψ := by
  obtain ⟨c, hc⟩ := anti_sets (co_anti h.anti)
  --> c : Co;  hc : ∀ (i : ℕ) (t : Fin (k + 1) → ℕ), co ψ (Fin.cons i t) = ep t * c (image t univ) i
  have t1 := trunc_vj h 0
  --> t1 : Tendsto (fun B => vj 0 (trunc (co ψ) B) (trunc (co ψ) B)) atTop (𝓝 (vj 0 ψ ψ))
  have t2 := Tendsto.comp (parseval h.jet.l2) box_tend
  --> t2 : Tendsto ((fun s => ∑ b ∈ s, (fun n => co ψ n ^ 2) b) ∘ box (k + 1 + 1)) atTop (𝓝 (ip volume ψ ψ))
  rw [form, vv_eq h]
  --> ⊢ 0 ≤ hh ψ ψ - g * ((↑k + 1) * vj 0 ψ ψ) - (z + (↑k + 2) / 2) * ip volume ψ ψ
  refine ge_of_tendsto ((tendsto_const_nhds.sub ((t1.const_mul _).const_mul _)).sub (t2.const_mul _)) (H.mono fun B H => ?_)
  --> B : ℕ
  --> H : ∀ (c : Co), (∀ T ∈ PS B (k + 1), ∀ (i : ℕ), en T + i < L → c T i = 0) → (g * sumS B k fun S m => bb B c S m ^ 2) ≤ sumT B k fun T i => (↑(en T + i) - z) * c T i ^ 2
  --> ⊢ 0 ≤ hh ψ ψ - g * ((↑k + 1) * vj 0 (trunc (co ψ) B) (trunc (co ψ) B)) - (z + (↑k + 2) / 2) * ((fun s => ∑ b ∈ s, (fun n => co ψ n ^ 2) b) ∘ box (k + 1 + 1)) B
  have H := H c fun T hT i l => by
    --> T : Finset ℕ;  hT : T ∈ PS B (k + 1);  i : ℕ;  l : en T + i < L  ⊢ c T i = 0
    have m := en_min T
    --> m : en (range #T) ≤ en T ∧ (en T ≤ en (range #T) → T = range #T)
    rw [(mem_powersetCard.1 hT).2] at m
    --> m : en (range (k + 1)) ≤ en T ∧ (en T ≤ en (range (k + 1)) → T = range (k + 1))
    obtain ⟨a, b⟩ := hL.resolve_left (by omega)
    --> a : L ≤ en (range (k + 1)) + 1;  b : ell ψ = 0
    rw [ell, hc] at b
    --> b : ep Fin.val * c (image Fin.val univ) 0 = 0
    rw [m.2 (by omega), show i = 0 by omega, ← (mul_eq_zero.1 b).resolve_left ((ep_zero _).not.2 (not_not.2 Fin.val_injective))]
    --> ⊢ c (range (k + 1)) 0 = c (image Fin.val univ) 0
    congr 1; ext; /-> ⊢ a✝ ∈ range (k + 1) ↔ a✝ ∈ image Fin.val univ -/ simp [Fin.exists_iff]
  --> H : (g * sumS B k fun S m => bb B c S m ^ 2) ≤ sumT B k fun T i => (↑(en T + i) - z) * c T i ^ 2
  have v : vj 0 (trunc (co ψ) B) (trunc (co ψ) B) = k.factorial * sumS B k fun S m => bb B c S m ^ 2 := by
    rw [vj_trunc, sumS, ← count]
    --> ⊢ ∑ s ∈ box k B, ∑ m ∈ range (2 * B), (∑ i ∈ range B, ∑ n ∈ range B, CC i n m * co ψ (Fin.cons i (Fin.cons n s))) ^ 2 = ∑ t ∈ box k B, ep t ^ 2 * ∑ m ∈ range (2 * B), bb B c (image t univ) m ^ 2
    refine sum_congr rfl fun s _ => ?_
    --> s : Fin k → ℕ;  x✝ : s ∈ box k B  ⊢ … = ep s ^ 2 * ∑ m ∈ range (2 * B), bb B c (image s univ) m ^ 2
    simp only [mul_sum, ← mul_pow, bb]
    --> ⊢ … = ∑ x ∈ range (2 * B), (∑ x_1 ∈ range B, ∑ i ∈ range B, ep s * (CC x_1 i x * if i ∉ image s univ then sg i (image s univ) * c (insert i (image s univ)) x_1 else 0)) ^ 2
    refine sum_congr rfl fun m _ => congrArg (· ^ 2) (sum_congr rfl fun i _ => sum_congr rfl fun n _ => ?_)
    --> m : ℕ;  x✝² : m ∈ range (2 * B);  i : ℕ;  x✝¹ : i ∈ range B;  n : ℕ;  x✝ : n ∈ range B
    --> ⊢ … = ep s * (CC i n m * if n ∉ image s univ then sg n (image s univ) * c (insert n (image s univ)) i else 0)
    rw [hc, ep_cons, show univ.image (Fin.cons n s : Fin (k + 1) → ℕ) = insert n (univ.image s) by
      ext; simp [Fin.exists_fin_succ, eq_comm]]
    --> ⊢ CC i n m * ((if n ∉ image s univ then sg n (image s univ) * ep s else 0) * c (insert n (image s univ)) i) = …
    split <;> ring
  have e : ∑ n ∈ box (k + 2) B, (((∑ i, n i : ℕ) : ℝ) + ((k + 1 : ℕ) + 1) / 2) * co ψ n ^ 2 -
      (z + (k + 2) / 2) * ∑ n ∈ box (k + 2) B, co ψ n ^ 2 =
      (k + 1).factorial * sumT B k fun T i => (((en T + i : ℕ) : ℝ) - z) * c T i ^ 2 := by
    rw [mul_sum, ← sum_sub_distrib, box_succ, sumT, ← count]
    --> ⊢ ∑ s ∈ box (k + 1) B, ∑ i ∈ range B, ((↑(∑ i_1, Fin.cons i s i_1) + (↑(k + 1) + 1) / 2) * co ψ (Fin.cons i s) ^ 2 - (z + (↑k + 2) / 2) * co ψ (Fin.cons i s) ^ 2) = ∑ t ∈ box (k + 1) B, ep t ^ 2 * ∑ i ∈ range B, (↑(en (image t univ) + i) - z) * c (image t univ) i ^ 2
    refine sum_congr rfl fun t _ => ?_
    --> t : Fin (k + 1) → ℕ;  x✝ : t ∈ box (k + 1) B
    --> ⊢ ∑ i ∈ range B, ((↑(∑ i_1, Fin.cons i t i_1) + (↑(k + 1) + 1) / 2) * co ψ (Fin.cons i t) ^ 2 - (z + (↑k + 2) / 2) * co ψ (Fin.cons i t) ^ 2) = …
    rw [mul_sum]
    --> ⊢ … = ∑ i ∈ range B, ep t ^ 2 * ((↑(en (image t univ) + i) - z) * c (image t univ) i ^ 2)
    refine sum_congr rfl fun i _ => ?_
    --> i : ℕ;  x✝ : i ∈ range B
    --> ⊢ (↑(∑ i_1, Fin.cons i t i_1) + (↑(k + 1) + 1) / 2) * co ψ (Fin.cons i t) ^ 2 - (z + (↑k + 2) / 2) * co ψ (Fin.cons i t) ^ 2 = ep t ^ 2 * ((↑(en (image t univ) + i) - z) * c (image t univ) i ^ 2)
    rw [hc]
    --> ⊢ … * (ep t * c (image t univ) i) ^ 2 - (z + (↑k + 2) / 2) * (ep t * c (image t univ) i) ^ 2 = …
    by_cases inj : Function.Injective t
    --> inj : Function.Injective t
    · rw [en, sum_image inj.injOn, Fin.sum_cons]; push_cast; /-> ⊢ (↑i + ∑ x, ↑(t x) + (↑k + 1 + 1) / 2) * (ep t * c (image t univ) i) ^ 2 - … = ep t ^ 2 * ((∑ x, ↑(t x) + ↑i - z) * c (image t univ) i ^ 2) -/ ring
    --> inj : ¬Function.Injective t
    · simp [(ep_zero t).2 inj]
  have := hh_ge h.diff h.jet (box _ B)
  --> this : ∑ n ∈ box (k + 1 + 1) B, (↑(∑ i, n i) + (↑(k + 1) + 1) / 2) * co ψ n ^ 2 ≤ hh ψ ψ
  rw [Nat.factorial_succ, Nat.cast_mul] at e
  --> e : … = ↑(k + 1) * ↑k.factorial * …
  simp only [Function.comp, v]
  --> ⊢ 0 ≤ hh ψ ψ - g * ((↑k + 1) * (↑k.factorial * sumS B k fun S m => bb B c S m ^ 2)) - (z + (↑k + 2) / 2) * ∑ x ∈ box (k + 1 + 1) B, co ψ x ^ 2
  push_cast at *
  --> t2 : Tendsto ((fun s => ∑ x ∈ s, co ψ x ^ 2) ∘ box (k + 1 + 1)) atTop (𝓝 (ip volume ψ ψ))
  --> H✝ : ∀ (c : Co), (∀ T ∈ PS B (k + 1), ∀ (i : ℕ), en T + i < L → c T i = 0) → (g * sumS B k fun S m => bb B c S m ^ 2) ≤ sumT B k fun T i => (↑(en T) + ↑i - z) * c T i ^ 2
  --> H : (g * sumS B k fun S m => bb B c S m ^ 2) ≤ sumT B k fun T i => (↑(en T) + ↑i - z) * c T i ^ 2
  --> e : ∑ x ∈ box (k + 2) B, (∑ x_1, ↑(x x_1) + (↑k + 1 + 1) / 2) * co ψ x ^ 2 - … = (↑k + 1) * ↑k.factorial * sumT B k fun T i => (↑(en T) + ↑i - z) * c T i ^ 2
  --> this : ∑ x ∈ box (k + 1 + 1) B, (∑ x_1, ↑(x x_1) + (↑k + 1 + 1) / 2) * co ψ x ^ 2 ≤ hh ψ ψ
  linear_combination this - e + ((k + 1) * k.factorial : ℝ) * H

end BS
end

/-! ## The chambers in which the particles have a fixed order

The coordinates in a chamber are the `N` gaps and the sum of the positions. -/
noncomputable section
namespace BS
open MeasureTheory Finset Filter Topology Equiv
variable {N : ℕ}

def gaps₀ : Sp (N + 1) →ₗ[ℝ] Sp (N + 1) where
  toFun y := Fin.snoc (fun l => y l.succ - y l.castSucc) (∑ p, y p)
  map_add' x y := by ext l; refine Fin.lastCases ?_ (fun l => ?_) l <;> simp [sum_add_distrib]; /-> l✝ : Fin (N + 1);  l : Fin N  ⊢ x l.succ + y l.succ - (x l.castSucc + y l.castSucc) = x l.succ - x l.castSucc + (y l.succ - y l.castSucc) -/ ring
  map_smul' r x := by ext l; refine Fin.lastCases ?_ (fun l => ?_) l <;> simp [mul_sum]; /-> l✝ : Fin (N + 1);  l : Fin N  ⊢ r * x l.succ - r * x l.castSucc = r * (x l.succ - x l.castSucc) -/ ring

def gaps : Sp (N + 1) ≃L[ℝ] Sp (N + 1) := (LinearEquiv.ofInjectiveEndo (gaps₀ (N := N)) (by
  --> ⊢ Function.Injective ⇑gaps₀
  refine (injective_iff_map_eq_zero _).2 fun y h => ?_
  --> y : Sp (N + 1);  h : gaps₀ y = 0  ⊢ y = 0
  have a : ∀ p, y p = y 0 := Fin.induction rfl fun l ih => by
    --> l : Fin N;  ih : y l.castSucc = y 0  ⊢ y l.succ = y 0
    have := congrFun h l.castSucc
    --> this : gaps₀ y l.castSucc = 0 l.castSucc
    simp [gaps₀] at this; /-> this : y l.succ - y l.castSucc = 0 -/ linarith
  have b := congrFun h (Fin.last N)
  --> b : gaps₀ y (Fin.last N) = 0 (Fin.last N)
  simp only [gaps₀, LinearMap.coe_mk, AddHom.coe_mk, Fin.snoc_last] at b
  --> b : ∑ p, y p = 0 (Fin.last N)
  rw [sum_congr rfl fun p _ => a p] at b
  --> b : ∑ p, y 0 = 0 (Fin.last N)
  simp [Nat.cast_add_one_ne_zero] at b
  --> b : y 0 = 0
  ext p; rw [a, b]; rfl)).toContinuousLinearEquiv

@[simp] lemma gaps_cast (y : Sp (N + 1)) (l : Fin N) : gaps y l.castSucc = y l.succ - y l.castSucc := by
  simp [gaps, gaps₀]
@[simp] lemma gaps_last (y : Sp (N + 1)) : gaps y (Fin.last N) = ∑ p, y p := by simp [gaps, gaps₀]

/-- The positions, when particle `i` is in place `σ i`. -/
def pos (σ : Perm (Fin (N + 1))) : Sp (N + 1) ≃L[ℝ] Sp (N + 1) :=
  gaps.symm.trans (LinearEquiv.funCongrLeft ℝ ℝ σ).toContinuousLinearEquiv
lemma pos_apply (σ : Perm (Fin (N + 1))) (v : Sp (N + 1)) : pos σ v = gaps.symm v ∘ σ := rfl
lemma pos_symm (σ : Perm (Fin (N + 1))) (x : Sp (N + 1)) : (pos σ).symm x = gaps (x ∘ σ.symm) := rfl

/-- The measure on the wall where gap `w` closes, or on the whole chamber if `w = N`. -/
def nu (w : ℕ) (l : Fin (N + 1)) : Measure ℝ :=
  if l = Fin.last N then volume else if l.val = w then Measure.dirac 0 else volume.restrict (Set.Ioi 0)
instance (w : ℕ) (l : Fin (N + 1)) : SigmaFinite (nu w l) := by unfold nu; /-> ⊢ SigmaFinite (if l = Fin.last N then volume else if ↑l = w then Measure.dirac 0 else volume.restrict (Set.Ioi 0)) -/ split_ifs <;> infer_instance
def mu (N w : ℕ) : Measure (Sp (N + 1)) := Measure.pi (nu w)

def cone (N : ℕ) : Set (Sp (N + 1)) := {v | ∀ l : Fin N, 0 < v l.castSucc}
lemma cone_open : IsOpen (cone N) := by
  rw [cone, Set.setOf_forall]; /-> ⊢ IsOpen (⋂ i, {x | 0 < x i.castSucc}) -/ exact isOpen_iInter_of_finite fun l => isOpen_lt continuous_const (continuous_apply _)
lemma gaps_cone (y : Sp (N + 1)) : gaps y ∈ cone N ↔ StrictMono y := by
  simp [cone, Fin.strictMono_iff_lt_succ]
lemma cone_mono {v : Sp (N + 1)} (h : v ∈ cone N) : StrictMono (gaps.symm v) := (gaps_cone _).1 (by simpa)

lemma mu_eq : mu N N = volume.restrict (cone N) := by
  rw [show cone N = Set.univ.pi fun l => if l = Fin.last N then Set.univ else Set.Ioi 0 by
    ext v; rw [Set.mem_univ_pi, Fin.forall_fin_succ']; simp [cone], volume_pi, Measure.restrict_pi_pi, mu]
  --> ⊢ Measure.pi (nu N) = Measure.pi fun i => volume.restrict (if i = Fin.last N then Set.univ else Set.Ioi 0)
  congr 1; funext l
  --> l : Fin (N + 1)  ⊢ nu N l = volume.restrict (if l = Fin.last N then Set.univ else Set.Ioi 0)
  refine Fin.lastCases ?_ (fun l => ?_) l <;> simp [nu, Nat.ne_of_lt]

lemma ae_cone : ∀ᵐ v ∂mu N N, v ∈ cone N := by rw [mu_eq]; /-> ⊢ ∀ᵐ (v : Sp (N + 1)) ∂volume.restrict (cone N), v ∈ cone N -/ exact ae_restrict_mem cone_open.measurableSet

lemma ae_chamber : ∀ᵐ x : Sp (N + 1), ∃ σ, (pos σ).symm x ∈ cone N := by
  have : ∀ i j : Fin (N + 1), ∀ᵐ x : Sp (N + 1), x i = x j → i = j := fun i j => by
    --> i j : Fin (N + 1)  ⊢ ∀ᵐ (x : Sp (N + 1)), x i = x j → i = j
    by_cases e : i = j
    --> e : i = j
    · simp [e]
    --> e : ¬i = j
    refine measure_mono_null (fun x hx => ?_) (Measure.addHaar_submodule volume
      (LinearMap.eqLocus (LinearMap.proj i : Sp (N + 1) →ₗ[ℝ] ℝ) (LinearMap.proj j)) fun h => ?_)
    --> x : Sp (N + 1);  hx : x ∈ {x | (fun x => x i = x j → i = j) x}ᶜ
    --> ⊢ x ∈ ↑((LinearMap.proj i).eqLocus (LinearMap.proj j))
    · simpa [e] using hx
    --> h : (LinearMap.proj i).eqLocus (LinearMap.proj j) = ⊤  ⊢ False
    · have := Submodule.eq_top_iff'.1 h (Pi.single j 1)
      --> this : Pi.single j 1 ∈ (LinearMap.proj i).eqLocus (LinearMap.proj j)
      simp [e] at this
  filter_upwards [ae_all_iff.2 fun i => ae_all_iff.2 (this i)] with x hx
  --> x : Sp (N + 1);  hx : ∀ (i i_1 : Fin (N + 1)), x i = x i_1 → i = i_1
  exact ⟨(Tuple.sort x).symm, (gaps_cone _).2 ((Tuple.monotone_sort x).strictMono_of_injective
    (Function.Injective.comp (g := x) hx (Equiv.injective _)))⟩

lemma volume_chambers (N : ℕ) : ∃ c : NNReal, 0 < c ∧ volume = c • ∑ σ, (mu N N).map (pos σ) := by
  let m : Measure (Sp (N + 1)) := volume.map (gaps (N := N)).symm
  have : m.IsAddHaarMeasure := ContinuousLinearEquiv.isAddHaarMeasure_map _ _
  obtain ⟨c, c0, hc⟩ : ∃ c : NNReal, 0 < c ∧ volume = c • m :=
    ⟨_, Measure.addHaarScalarFactor_pos_of_isAddHaarMeasure volume m, Measure.isAddLeftInvariant_eq_smul _ _⟩
  refine ⟨c, c0, ?_⟩
  --> ⊢ volume = c • ∑ σ, Measure.map (⇑(pos σ)) (mu N N)
  have ms := fun σ : Perm (Fin (N + 1)) => (cone_open.preimage (pos σ).symm.continuous).measurableSet
  --> ms : ∀ (σ : Perm (Fin (N + 1))), MeasurableSet (⇑(pos σ).symm ⁻¹' cone N)
  have a : ∀ σ, c • (mu N N).map (pos σ) = volume.restrict ((pos σ).symm ⁻¹' cone N) := fun σ => by
    --> σ : Perm (Fin (N + 1))
    --> ⊢ c • Measure.map (⇑(pos σ)) (mu N N) = volume.restrict (⇑(pos σ).symm ⁻¹' cone N)
    conv_rhs => rw [← (perm_pres σ).map_eq, hc]
    --> ⊢ c • Measure.map (⇑(pos σ)) (mu N N) = (Measure.map (fun x => x ∘ ⇑σ) (c • m)).restrict (⇑(pos σ).symm ⁻¹' cone N)
    rw [Measure.map_smul, Measure.restrict_smul, Measure.map_map (perm_pres σ).measurable gaps.symm.continuous.measurable]
    --> ⊢ c • Measure.map (⇑(pos σ)) (mu N N) = c • (Measure.map ((fun x => x ∘ ⇑σ) ∘ ⇑gaps.symm) volume).restrict (⇑(pos σ).symm ⁻¹' cone N)
    change _ = c • (volume.map (pos σ)).restrict _
    --> ⊢ c • Measure.map (⇑(pos σ)) (mu N N) = c • (Measure.map (⇑(pos σ)) volume).restrict (⇑(pos σ).symm ⁻¹' cone N)
    rw [Measure.restrict_map (pos σ).continuous.measurable (ms σ), mu_eq]; /-> ⊢ c • Measure.map (⇑(pos σ)) (volume.restrict (cone N)) = c • Measure.map (⇑(pos σ)) (volume.restrict (⇑(pos σ) ⁻¹' ⇑(pos σ).symm ⁻¹' cone N)) -/ simp
  simp only [smul_sum, a]
  --> ⊢ volume = ∑ x, volume.restrict (⇑(pos x).symm ⁻¹' cone N)
  rw [← Measure.sum_fintype, ← Measure.restrict_iUnion _ ms, Measure.restrict_eq_self_of_ae_mem (by simpa using ae_chamber)]
  --> ⊢ Pairwise (Function.onFun Disjoint fun i => ⇑(pos i).symm ⁻¹' cone N)
  refine fun σ τ ne => Set.disjoint_left.2 fun x p q => ne ?_
  --> σ τ : Perm (Fin (N + 1));  ne : σ ≠ τ;  x : Sp (N + 1);  p : x ∈ (fun i => ⇑(pos i).symm ⁻¹' cone N) σ
  --> q : x ∈ (fun i => ⇑(pos i).symm ⁻¹' cone N) τ  ⊢ σ = τ
  have p := (gaps_cone (x ∘ σ.symm)).1 p; have q := (gaps_cone (x ∘ τ.symm)).1 q
  --> p : StrictMono (x ∘ ⇑(Equiv.symm σ));  q : StrictMono (x ∘ ⇑(Equiv.symm τ))
  have i : Function.Injective x := p.injective.of_comp_right σ.symm.surjective
  exact symm_bijective.injective (DFunLike.coe_injective (i.comp_left (Tuple.unique_monotone p.monotone q.monotone)))

/-- The Jacobian of the change to gaps, times the number of orders of the fermions. -/
def jac (N : ℕ) : ℝ := (volume_chambers N).choose * N.factorial
lemma jac_pos : 0 < jac N := mul_pos (volume_chambers N).choose_spec.1 (by positivity)

lemma integrable_chambers {F : Sp (N + 1) → ℝ} :
    Integrable F ↔ ∀ σ, Integrable (fun v => F (pos σ v)) (mu N N) := by
  obtain ⟨c, c0, h⟩ := volume_chambers N
  --> c : NNReal;  c0 : 0 < c;  h : volume = c • ∑ σ, Measure.map (⇑(pos σ)) (mu N N)
  rw [h, ← Measure.coe_nnreal_smul, integrable_smul_measure (by simpa using c0.ne') (by simp), integrable_finset_sum_measure]
  --> ⊢ (∀ i ∈ univ, Integrable F (Measure.map (⇑(pos i)) (mu N N))) ↔ …
  exact forall_congr' fun σ => by
    --> σ : Perm (Fin (N + 1))
    --> ⊢ σ ∈ univ → Integrable F (Measure.map (⇑(pos σ)) (mu N N)) ↔ Integrable (fun v => F ((pos σ) v)) (mu N N)
    simp only [mem_univ, true_imp_iff]; /-> ⊢ Integrable F (Measure.map (⇑(pos σ)) (mu N N)) ↔ Integrable (fun v => F ((pos σ) v)) (mu N N) -/ exact (pos σ).toHomeomorph.measurableEmbedding.integrable_map_iff

lemma integral_chambers {F : Sp (N + 1) → ℝ} (I : Integrable F) {f : Fin (N + 1) → Sp (N + 1) → ℝ}
    (e : ∀ σ, ∀ v ∈ cone N, F (pos σ v) = f (σ 0) v) : ∫ x, F x = jac N * ∑ k, ∫ v, f k v ∂mu N N := by
  have h := (volume_chambers N).choose_spec.2
  --> h : volume = ⋯.choose • ∑ σ, Measure.map (⇑(pos σ)) (mu N N)
  rw [jac]; generalize (volume_chambers N).choose = c at *
  --> c : NNReal;  h : volume = c • ∑ σ, Measure.map (⇑(pos σ)) (mu N N)
  --> ⊢ ∫ (x : Sp (N + 1)), F x = ↑c * ↑N.factorial * ∑ k, ∫ (v : Sp (N + 1)), f k v ∂mu N N
  have me := fun σ : Perm (Fin (N + 1)) => show MeasurableEmbedding (pos σ) from (pos σ).toHomeomorph.measurableEmbedding
  --> me : ∀ (σ : Perm (Fin (N + 1))), MeasurableEmbedding ⇑(pos σ)
  rw [h, integral_smul_nnreal_measure, integral_finset_sum_measure fun σ _ => (me σ).integrable_map_iff.2 (integrable_chambers.1 I σ),
    sum_congr rfl fun σ _ => ((me σ).integral_map F).trans (integral_congr_ae (ae_cone.mono (e σ))),
    ← Perm.decomposeFin.symm.sum_comp, Fintype.sum_prod_type]
  --> ⊢ c • ∑ x, ∑ y, ∫ (a : Sp (N + 1)), f ((Perm.decomposeFin.symm (x, y)) 0) a ∂mu N N = …
  simp [Fintype.card_perm, NNReal.smul_def, ← mul_sum, mul_assoc]

def eps (σ : Perm (Fin (N + 1))) : ℝ := (Perm.sign σ : ℤ) * (-1) ^ (σ 0).val
lemma eps_sq (σ : Perm (Fin (N + 1))) : eps σ * eps σ = 1 := by
  rw [eps, mul_mul_mul_comm, ← mul_pow]
  --> ⊢ ↑↑(Perm.sign σ) * ↑↑(Perm.sign σ) * (-1 * -1) ^ ↑(σ 0) = 1
  rcases Int.units_eq_one_or (Perm.sign σ) with e | e <;> simp [e]

abbrev Fam (N : ℕ) := Fin (N + 1) → Sp (N + 1) → ℝ

/-- `f k` is the wave function when the impurity is in place `k`. -/
def Rep (ψ : Sp (N + 1) → ℝ) (f : Fam N) : Prop :=
  ∀ σ v, Monotone (gaps.symm v) → ψ (pos σ v) = eps σ * f (σ 0) v

/-- Continuity across the walls. -/
def Comp (f : Fam N) : Prop := ∀ (l : Fin N) v, v l.castSucc = 0 →
  f l.succ v = f l.castSucc v ∧ ∀ k, k ≠ l.castSucc → k ≠ l.succ → f k v = 0

lemma Anti.perm0 {ψ : Sp (N + 1) → ℝ} (h : Anti ψ) (τ : Perm (Fin (N + 1))) (t : τ 0 = 0) (x : Sp (N + 1)) :
    ψ (x ∘ τ) = (Perm.sign τ : ℤ) * ψ x := by
  obtain ⟨⟨p, e⟩, rfl⟩ := Perm.decomposeFin.symm.surjective τ
  --> p : Fin N.succ;  e : Perm (Fin N);  t : (Perm.decomposeFin.symm (p, e)) 0 = 0
  --> ⊢ ψ (x ∘ ⇑(Perm.decomposeFin.symm (p, e))) = ↑↑(Perm.sign (Perm.decomposeFin.symm (p, e))) * ψ x
  obtain rfl : p = 0 := by simpa using t
  --> ⊢ ψ (x ∘ ⇑(Perm.decomposeFin.symm (0, e))) = ↑↑(Perm.sign (Perm.decomposeFin.symm (0, e))) * ψ x
  have := h.perm e (x 0) (Fin.tail x)
  --> this : ψ (Fin.cons (x 0) (Fin.tail x ∘ ⇑e)) = ↑↑(Perm.sign e) * ψ (Fin.cons (x 0) (Fin.tail x))
  rw [Fin.cons_self_tail] at this
  --> this : ψ (Fin.cons (x 0) (Fin.tail x ∘ ⇑e)) = ↑↑(Perm.sign e) * ψ x
  convert this using 2
  --> ⊢ x ∘ ⇑(Perm.decomposeFin.symm (0, e)) = Fin.cons (x 0) (Fin.tail x ∘ ⇑e)
  · ext i; /-> i : Fin (N + 1)  ⊢ (x ∘ ⇑(Perm.decomposeFin.symm (0, e))) i = Fin.cons (x 0) (Fin.tail x ∘ ⇑e) i -/ refine Fin.cases ?_ (fun i => ?_) i <;> simp [Fin.tail]
  --> ⊢ ↑↑(Perm.sign (Perm.decomposeFin.symm (0, e))) = ↑↑(Perm.sign e)
  · simp

/-- Square-integrable in the chamber and on its walls. -/
def Sq (f : Sp (N + 1) → ℝ) : Prop := ∀ w, MemLp f 2 (mu N w)

structure Nice (f : Sp (N + 1) → ℝ) : Prop where
  smooth : ContDiff ℝ (⊤ : ℕ∞) f
  sq : Sq f
  pd : ∀ l, Sq (pd l f)
  mx : ∀ l, Sq (mx l f)
lemma Nice.diff {f : Sp (N + 1) → ℝ} (h : Nice f) : Differentiable ℝ f := h.smooth.differentiable (by simp)

lemma Test.rep {ψ : Sp (N + 1) → ℝ} (h : Test ψ) : ∃ f, Rep ψ f ∧ Comp f ∧ ∀ k, Nice (f k) := by
  let f : Fam N := fun k v => eps (swap 0 k) * ψ (pos (swap 0 k) v)
  have r : ∀ σ v, ψ (pos σ v) = eps σ * f (σ 0) v := fun σ v => by
    --> σ : Perm (Fin (N + 1));  v : Sp (N + 1)  ⊢ ψ ((pos σ) v) = eps σ * f (σ 0) v
    have := h.anti.perm0 (swap 0 (σ 0) * σ) (by simp) (pos (swap 0 (σ 0)) v)
    --> this : ψ ((pos (swap 0 (σ 0))) v ∘ ⇑(swap 0 (σ 0) * σ)) = ↑↑(Perm.sign (swap 0 (σ 0) * σ)) * ψ ((pos (swap 0 (σ 0))) v)
    rw [show pos (swap 0 (σ 0)) v ∘ ⇑(swap 0 (σ 0) * σ) = pos σ v by ext; simp [pos_apply]] at this
    --> this : ψ ((pos σ) v) = ↑↑(Perm.sign (swap 0 (σ 0) * σ)) * ψ ((pos (swap 0 (σ 0))) v)
    rw [this]; simp only [f]; rw [← mul_assoc]; congr 1
    --> ⊢ ↑↑(Perm.sign (swap 0 (σ 0) * σ)) = eps σ * eps (swap 0 (σ 0))
    rw [eps, eps, swap_apply_left, mul_mul_mul_comm, ← mul_pow, map_mul]; push_cast; simp only [mul_neg, mul_one, neg_neg, one_pow]; /-> ⊢ ↑↑(Perm.sign (swap 0 (σ 0))) * ↑↑(Perm.sign σ) = ↑↑(Perm.sign σ) * ↑↑(Perm.sign (swap 0 (σ 0))) -/ ring
  refine ⟨f, fun σ v _ => r σ v, fun l v z => ?_, fun k => ?_⟩
  --> l : Fin N;  v : Sp (N + 1);  z : v l.castSucc = 0
  --> ⊢ f l.succ v = f l.castSucc v ∧ ∀ (k : Fin (N + 1)), k ≠ l.castSucc → k ≠ l.succ → f k v = 0
  · have y : gaps.symm v l.castSucc = gaps.symm v l.succ := by
      have := gaps_cast (gaps.symm v) l; rw [ContinuousLinearEquiv.apply_symm_apply] at this; /-> this : v l.castSucc = gaps.symm v l.succ - gaps.symm v l.castSucc -/ linarith
    have a : ∀ k : Fin (N + 1), (-1) ^ k.val * f k v = -((-1) ^ (swap l.castSucc l.succ k).val * f (swap l.castSucc l.succ k) v) := fun k => by
      --> k : Fin (N + 1)
      --> ⊢ (-1) ^ ↑k * f k v = -((-1) ^ ↑((swap l.castSucc l.succ) k) * f ((swap l.castSucc l.succ) k) v)
      obtain ⟨σ, rfl⟩ : ∃ σ : Perm (Fin (N + 1)), σ 0 = k := ⟨swap 0 k, by simp⟩
      --> ⊢ (-1) ^ ↑(σ 0) * f (σ 0) v = -((-1) ^ ↑((swap l.castSucc l.succ) (σ 0)) * f ((swap l.castSucc l.succ) (σ 0)) v)
      have := r (swap l.castSucc l.succ * σ) v
      --> this : ψ ((pos (swap l.castSucc l.succ * σ)) v) = eps (swap l.castSucc l.succ * σ) * f ((swap l.castSucc l.succ * σ) 0) v
      rw [show pos (swap l.castSucc l.succ * σ) v = pos σ v from funext fun i => apply_swap_eq_self y _, r, eps, eps, map_mul,
        Perm.sign_swap Fin.castSucc_lt_succ.ne] at this
      --> this : ↑↑(Perm.sign σ) * (-1) ^ ↑(σ 0) * f (σ 0) v = ↑↑(-1 * Perm.sign σ) * (-1) ^ ↑((swap l.castSucc l.succ * σ) 0) * …
      apply mul_left_cancel₀ (show ((Perm.sign σ : ℤ) : ℝ) ≠ 0 by simp)
      --> ⊢ ↑↑(Perm.sign σ) * ((-1) ^ ↑(σ 0) * f (σ 0) v) = ↑↑(Perm.sign σ) * …
      simp only [Perm.mul_apply] at this; push_cast at this; /-> this : … = -1 * ↑↑(Perm.sign σ) * (-1) ^ ↑((swap l.castSucc l.succ) (σ 0)) * f ((swap l.castSucc l.succ) (σ 0)) v -/ linear_combination this
    have nz : ∀ n : ℕ, (-1 : ℝ) ^ n ≠ 0 := by simp
    refine ⟨mul_left_cancel₀ (nz l) ?_, fun k p q => mul_left_cancel₀ (nz k) ?_⟩
    --> ⊢ (-1) ^ ↑l * f l.succ v = (-1) ^ ↑l * f l.castSucc v
    · have := a l.castSucc
      --> this : (-1) ^ ↑l.castSucc * f l.castSucc v = -((-1) ^ ↑((swap l.castSucc l.succ) l.castSucc) * f ((swap l.castSucc l.succ) l.castSucc) v)
      simp only [swap_apply_left, Fin.val_succ, Fin.coe_castSucc] at this; /-> this : (-1) ^ ↑l * f l.castSucc v = -((-1) ^ (↑l + 1) * f l.succ v) -/ linear_combination -this
    --> k : Fin (N + 1);  p : k ≠ l.castSucc;  q : k ≠ l.succ  ⊢ (-1) ^ ↑k * f k v = (-1) ^ ↑k * 0
    · have := a k
      --> this : (-1) ^ ↑k * f k v = -((-1) ^ ↑((swap l.castSucc l.succ) k) * f ((swap l.castSucc l.succ) k) v)
      rw [swap_apply_of_ne_of_ne p q] at this; /-> this : (-1) ^ ↑k * f k v = -((-1) ^ ↑k * f k v) -/ linear_combination this / 2
  --> k : Fin (N + 1)
  · have s : ContDiff ℝ (⊤ : ℕ∞) (f k) := contDiff_const.mul (h.smooth.comp (pos _).contDiff)
    have c : HasCompactSupport (f k) := (h.supp.comp_homeomorph (pos (swap 0 k)).toHomeomorph).mul_left (f := fun _ => _)
    have i : ∀ w (l : Fin (N + 1)), IsFiniteMeasureOnCompacts (nu w l) := fun w l => by unfold nu; /-> w : ℕ;  l : Fin (N + 1)  ⊢ IsFiniteMeasureOnCompacts (if l = Fin.last N then volume else if ↑l = w then Measure.dirac 0 else volume.restrict (Set.Ioi 0)) -/ split_ifs <;> infer_instance
    have j : ∀ w, IsFiniteMeasureOnCompacts (mu N w) := fun w => by unfold mu; /-> w : ℕ  ⊢ IsFiniteMeasureOnCompacts (Measure.pi (nu w)) -/ infer_instance
    exact ⟨s, fun w => s.continuous.memLp_of_hasCompactSupport c,
      fun i w => (pd_cont s i).memLp_of_hasCompactSupport (c.fderiv_apply ℝ _),
      fun i w => ((continuous_apply i).mul s.continuous).memLp_of_hasCompactSupport c.mul_left⟩

lemma exists_pos (x : Sp (N + 1)) : ∃ σ v, Monotone (gaps.symm v) ∧ pos σ v = x :=
  ⟨(Tuple.sort x).symm, gaps (x ∘ Tuple.sort x), by simpa using Tuple.monotone_sort x, by ext; /-> x✝ : Fin (N + 1)  ⊢ (pos (Equiv.symm (Tuple.sort x))) (gaps (x ∘ ⇑(Tuple.sort x))) x✝ = x x✝ -/ simp [pos_apply]⟩

lemma Comp.rep {f : Fam N} (h : Comp f) : ∃ ψ, Rep ψ f := by
  have key : ∀ y : Sp (N + 1), Monotone y → ∀ τ : Perm (Fin (N + 1)), y ∘ τ = y → ∀ k,
      (Perm.sign τ : ℤ) * ((-1) ^ (τ k).val * f (τ k) (gaps y)) = (-1) ^ k.val * f k (gaps y) := fun y m τ => by
    --> y : Sp (N + 1);  m : Monotone y;  τ : Perm (Fin (N + 1))
    --> ⊢ y ∘ ⇑τ = y → ∀ (k : Fin (N + 1)), ↑↑(Perm.sign τ) * ((-1) ^ ↑(τ k) * f (τ k) (gaps y)) = (-1) ^ ↑k * f k (gaps y)
    induction τ using (InvImage.wf (fun τ : Perm (Fin (N + 1)) => toLex (⇑τ)) wellFounded_lt).induction with | _ τ ih
    --> ih : ∀ (y_1 : Perm (Fin (N + 1))), InvImage (fun x1 x2 => x1 < x2) (fun τ => toLex ⇑τ) y_1 τ → y ∘ ⇑y_1 = y → ∀ (k : Fin (N + 1)), ↑↑(Perm.sign y_1) * ((-1) ^ ↑(y_1 k) * f (y_1 k) (gaps y)) = (-1) ^ ↑k * f k (gaps y)
    intro e k
    --> e : y ∘ ⇑τ = y;  k : Fin (N + 1)
    by_cases s : StrictMono τ
    --> s : StrictMono ⇑τ
    · simp [(Perm.monotone_iff τ).1 s.monotone]
    --> s : ¬StrictMono ⇑τ
    obtain ⟨l, hl⟩ := not_forall.1 (Fin.strictMono_iff_lt_succ.not.1 s)
    --> l : Fin N;  hl : ¬τ l.castSucc < τ l.succ
    have lt : l.castSucc < l.succ := Fin.castSucc_lt_succ
    have hl : τ l.succ < τ l.castSucc := lt_of_le_of_ne (not_lt.1 hl) (τ.injective.ne lt.ne')
    have z : y l.castSucc = y l.succ := le_antisymm (m lt.le) (by rw [← e]; /-> ⊢ (y ∘ ⇑τ) l.succ ≤ (y ∘ ⇑τ) l.castSucc -/ exact m hl.le)
    have := ih (τ * swap l.castSucc l.succ) (Pi.lex_desc lt.le hl)
      (by rw [Perm.coe_mul, ← Function.comp_assoc, e]; exact funext (apply_swap_eq_self z)) (swap l.castSucc l.succ k)
    --> this : ↑↑(Perm.sign (τ * swap l.castSucc l.succ)) * ((-1) ^ ↑((τ * swap l.castSucc l.succ) ((swap l.castSucc l.succ) k)) * f ((τ * swap l.castSucc l.succ) ((swap l.castSucc l.succ) k)) (gaps y)) = (-1) ^ ↑((swap l.castSucc l.succ) k) * f ((swap l.castSucc l.succ) k) (gaps y)
    rw [map_mul, Perm.sign_swap lt.ne, Perm.mul_apply, swap_apply_self] at this
    --> this : ↑↑(Perm.sign τ * -1) * ((-1) ^ ↑(τ k) * f (τ k) (gaps y)) = …
    push_cast at this
    --> this : ↑↑(Perm.sign τ) * -1 * ((-1) ^ ↑(τ k) * f (τ k) (gaps y)) = …
    obtain ⟨a, b⟩ := h l (gaps y) (by simp [z])
    --> a : f l.succ (gaps y) = f l.castSucc (gaps y)
    --> b : ∀ (k : Fin (N + 1)), k ≠ l.castSucc → k ≠ l.succ → f k (gaps y) = 0
    by_cases p : k = l.castSucc
    --> p : k = l.castSucc
    · subst p; simp only [swap_apply_left, a, Fin.val_succ, Fin.coe_castSucc] at this ⊢; /-> this : ↑↑(Perm.sign τ) * -1 * ((-1) ^ ↑(τ l.castSucc) * f (τ l.castSucc) (gaps y)) = (-1) ^ (↑l + 1) * f l.castSucc (gaps y)  ⊢ ↑↑(Perm.sign τ) * ((-1) ^ ↑(τ l.castSucc) * f (τ l.castSucc) (gaps y)) = (-1) ^ ↑l * f l.castSucc (gaps y) -/ linear_combination -this
    --> p : ¬k = l.castSucc
    by_cases q : k = l.succ
    --> q : k = l.succ
    · subst q; simp only [swap_apply_right, a, Fin.val_succ, Fin.coe_castSucc] at this ⊢; /-> p : ¬l.succ = l.castSucc;  this : ↑↑(Perm.sign τ) * -1 * ((-1) ^ ↑(τ l.succ) * f (τ l.succ) (gaps y)) = (-1) ^ ↑l * f l.castSucc (gaps y)  ⊢ ↑↑(Perm.sign τ) * ((-1) ^ ↑(τ l.succ) * f (τ l.succ) (gaps y)) = (-1) ^ (↑l + 1) * f l.castSucc (gaps y) -/ linear_combination -this
    --> q : ¬k = l.succ
    simp only [swap_apply_of_ne_of_ne p q, b k p q] at this ⊢; /-> this : ↑↑(Perm.sign τ) * -1 * ((-1) ^ ↑(τ k) * f (τ k) (gaps y)) = (-1) ^ ↑k * 0  ⊢ ↑↑(Perm.sign τ) * ((-1) ^ ↑(τ k) * f (τ k) (gaps y)) = (-1) ^ ↑k * 0 -/ linear_combination -this
  choose s u m e using exists_pos (N := N)
  --> s : Sp (N + 1) → Perm (Fin (N + 1));  u : Sp (N + 1) → Sp (N + 1)
  --> m : ∀ (x : Sp (N + 1)), Monotone (gaps.symm (u x));  e : ∀ (x : Sp (N + 1)), (pos (s x)) (u x) = x
  refine ⟨fun x => eps (s x) * f (s x 0) (u x), fun σ v hv => ?_⟩
  --> σ : Perm (Fin (N + 1));  v : Sp (N + 1);  hv : Monotone (gaps.symm v)
  --> ⊢ (fun x => eps (s x) * f ((s x) 0) (u x)) ((pos σ) v) = eps σ * f (σ 0) v
  have m := m (pos σ v); have e := e (pos σ v)
  --> m : Monotone (gaps.symm (u ((pos σ) v)));  e : (pos (s ((pos σ) v))) (u ((pos σ) v)) = (pos σ) v
  dsimp only
  --> ⊢ eps (s ((pos σ) v)) * f ((s ((pos σ) v)) 0) (u ((pos σ) v)) = eps σ * f (σ 0) v
  generalize s (pos σ v) = ρ, u (pos σ v) = w at *
  --> ρ : Perm (Fin (N + 1));  w : Sp (N + 1);  m : Monotone (gaps.symm w);  e : (pos ρ) w = (pos σ) v
  --> ⊢ eps ρ * f (ρ 0) w = eps σ * f (σ 0) v
  obtain ⟨τ, rfl⟩ : ∃ τ, ρ = τ * σ := ⟨ρ * σ⁻¹, by simp⟩
  --> ⊢ eps (τ * σ) * f ((τ * σ) 0) w = eps σ * f (σ 0) v
  have e : gaps.symm w ∘ τ = gaps.symm v := σ.surjective.injective_comp_right e
  have e' : gaps.symm w ∘ τ = gaps.symm w := Tuple.unique_monotone (τ := 1) (e ▸ hv) m
  obtain rfl : w = v := gaps.symm.injective (e'.symm.trans e)
  --> ⊢ eps (τ * σ) * f ((τ * σ) 0) w = eps σ * f (σ 0) w
  have := key _ m τ e' (σ 0)
  --> this : ↑↑(Perm.sign τ) * ((-1) ^ ↑(τ (σ 0)) * f (τ (σ 0)) (gaps (gaps.symm w))) = (-1) ^ ↑(σ 0) * f (σ 0) (gaps (gaps.symm w))
  simp only [eps, map_mul, Perm.mul_apply, ContinuousLinearEquiv.apply_symm_apply] at this ⊢
  --> this : ↑↑(Perm.sign τ) * ((-1) ^ ↑(τ (σ 0)) * f (τ (σ 0)) w) = (-1) ^ ↑(σ 0) * f (σ 0) w
  --> ⊢ ↑↑(Perm.sign τ * Perm.sign σ) * (-1) ^ ↑(τ (σ 0)) * f (τ (σ 0)) w = ↑↑(Perm.sign σ) * (-1) ^ ↑(σ 0) * f (σ 0) w
  push_cast; /-> ⊢ ↑↑(Perm.sign τ) * ↑↑(Perm.sign σ) * (-1) ^ ↑(τ (σ 0)) * f (τ (σ 0)) w = … -/ linear_combination ((Perm.sign σ : ℤ) : ℝ) * this

variable {ψ χ : Sp (N + 1) → ℝ} {f g : Fam N}

lemma Rep.anti (r : Rep ψ f) : Anti ψ := fun i j a b c x => by
  --> ⊢ ψ (x ∘ ⇑(swap i j)) = -ψ x
  obtain ⟨σ, v, m, rfl⟩ := exists_pos x
  --> σ : Perm (Fin (N + 1));  v : Sp (N + 1);  m : Monotone (gaps.symm v)
  --> ⊢ ψ ((pos σ) v ∘ ⇑(swap i j)) = -ψ ((pos σ) v)
  change ψ (pos (σ * swap i j) v) = _
  --> ⊢ ψ ((pos (σ * swap i j)) v) = -ψ ((pos σ) v)
  rw [r _ _ m, r _ _ m]; /-> ⊢ eps (σ * swap i j) * f ((σ * swap i j) 0) v = -(eps σ * f (σ 0) v) -/ simp [eps, a, swap_apply_of_ne_of_ne b.symm c.symm]

/-- The derivative with respect to the particle in place `p`. -/
def dp (p : Fin (N + 1)) (f : Sp (N + 1) → ℝ) (v : Sp (N + 1)) : ℝ := ∑ l, gaps (Pi.single p 1) l * pd l f v

lemma lin_sum (L : Sp (N + 1) →L[ℝ] ℝ) (x : Sp (N + 1)) : L x = ∑ l, x l * L (Pi.single l 1) := by
  conv_lhs => rw [pi_eq_sum_univ' x]
  --> ⊢ L (∑ i, x i • Pi.single i 1) = ∑ l, x l * L (Pi.single l 1)
  simp

lemma Rep.pd (r : Rep ψ f) (n : ∀ k, Nice (f k)) (σ) {v} (hv : v ∈ cone N) (i) :
    pd i ψ (pos σ v) = eps σ * dp (σ i) (f (σ 0)) v := by
  have e : ψ ∘ pos σ =ᶠ[𝓝 v] fun v => eps σ * f (σ 0) v :=
    (cone_open.eventually_mem hv).mono fun v h => r σ v (cone_mono h).monotone
  have := congrArg (· (gaps (Pi.single (σ i) 1))) (e.fderiv_eq (𝕜 := ℝ))
  --> this : (fderiv ℝ (ψ ∘ ⇑(pos σ)) v) (gaps (Pi.single (σ i) 1)) = (fderiv ℝ (fun v => eps σ * f (σ 0) v) v) (gaps (Pi.single (σ i) 1))
  simp only [ContinuousLinearEquiv.comp_right_fderiv, fderiv_const_mul ((n _).diff v)] at this
  --> this : (fderiv ℝ ψ ((pos σ) v) ∘SL ↑(pos σ)) (gaps (Pi.single (σ i) 1)) = (eps σ • fderiv ℝ (f (σ 0)) v) (gaps (Pi.single (σ i) 1))
  have s : pos σ (gaps (Pi.single (σ i) 1)) = Pi.single i 1 := by ext; /-> ⊢ (pos σ) (gaps (Pi.single (σ i) 1)) x✝ = Pi.single i 1 x✝ -/ simp [pos_apply, Pi.single_apply]
  simp only [dp, BS.pd, ← lin_sum]
  --> ⊢ (fderiv ℝ ψ ((pos σ) v)) (Pi.single i 1) = eps σ * (fderiv ℝ (f (σ 0)) v) (gaps (Pi.single (σ i) 1))
  simpa [s] using this

lemma Rep.jet (r : Rep ψ f) (n : ∀ k, Nice (f k)) (c : Continuous ψ) : Jet ψ := by
  have a : ∀ F : Sp (N + 1) → ℝ, Measurable F →
      (∀ σ, ∃ u, MemLp u 2 (mu N N) ∧ ∀ v ∈ cone N, F (pos σ v) = eps σ * u v) → MemLp F 2 volume := fun F m h =>
    (memLp_two_iff_integrable_sq m.aestronglyMeasurable).2 (integrable_chambers.2 fun σ => by
      --> F : Sp (N + 1) → ℝ;  m : Measurable F
      --> h : ∀ (σ : Perm (Fin (N + 1))), ∃ u, MemLp u 2 (mu N N) ∧ ∀ v ∈ cone N, F ((pos σ) v) = eps σ * u v
      --> σ : Perm (Fin (N + 1))  ⊢ Integrable (fun v => F ((pos σ) v) ^ 2) (mu N N)
      obtain ⟨u, a, b⟩ := h σ
      --> u : Sp (N + 1) → ℝ;  a : MemLp u 2 (mu N N);  b : ∀ v ∈ cone N, F ((pos σ) v) = eps σ * u v
      exact (a.const_mul (eps σ)).integrable_sq.congr (ae_cone.mono fun v h => by simp only [b v h]))
  refine ⟨a _ c.measurable fun σ => ⟨_, (n _).sq N, fun v h => r σ v (cone_mono h).monotone⟩,
    fun i => a _ (measurable_fderiv_apply_const ℝ ψ _) fun σ => ⟨_, l2_sum _ (fun l => (n _).pd l N) _, fun v h => r.pd n σ h i⟩,
    fun i => a _ ((measurable_pi_apply i).mul c.measurable) fun σ =>
      ⟨_, l2_sum univ (fun l => (n (σ 0)).mx l N) fun l => pos σ (Pi.single l 1) i, fun v h => ?_⟩⟩
  --> i : Fin (N + 1);  σ : Perm (Fin (N + 1));  v : Sp (N + 1);  h : v ∈ cone N
  --> ⊢ mx i ψ ((pos σ) v) = eps σ * ∑ i_1, (pos σ) (Pi.single i_1 1) i * mx i_1 (f (σ 0)) v
  simp only [mx, r σ v (cone_mono h).monotone]
  --> ⊢ (pos σ) v i * (eps σ * f (σ 0) v) = eps σ * ∑ i_1, (pos σ) (Pi.single i_1 1) i * (v i_1 * f (σ 0) v)
  rw [show pos σ v i = ∑ l, v l * pos σ (Pi.single l 1) i from lin_sum ((ContinuousLinearMap.proj i : Sp (N + 1) →L[ℝ] ℝ) ∘L (pos σ).toContinuousLinearMap) v, sum_mul, mul_sum]
  --> ⊢ ∑ i_1, v i_1 * (pos σ) (Pi.single i_1 1) i * (eps σ * f (σ 0) v) = ∑ i_1, eps σ * ((pos σ) (Pi.single i_1 1) i * (v i_1 * f (σ 0) v))
  exact sum_congr rfl fun _ _ => by ring

lemma ibp {a b : Sp (N + 1) → ℝ} (ha : Nice a) (hb : Nice b) (l : Fin (N + 1)) :
    ip (mu N N) (pd l a) b + ip (mu N N) a (pd l b) = if l = Fin.last N then 0 else -ip (mu N l) a b := by
  have I := (imul (ha.pd l N) (hb.sq N)).fun_add (imul (ha.sq N) (hb.pd l N))
  --> I : Integrable (fun i => pd l a i * b i + a i * pd l b i) (mu N N)
  have D := fun z t => (slice_deriv ha.diff l z t).fun_mul (slice_deriv hb.diff l z t)
  --> D : ∀ (z : Sp N) (t : ℝ), HasDerivAt (fun i => a (l.insertNth i z) * b (l.insertNth i z)) (pd l a (l.insertNth t z) * b (l.insertNth t z) + a (l.insertNth t z) * pd l b (l.insertNth t z)) t
  have s1 := slice_int (nu N) l I
  have s2 := slice_int (nu N) l (imul (ha.sq N) (hb.sq N))
  --> s2 : (∀ᵐ (z : Fin N → ℝ) ∂Measure.pi fun j => nu N (l.succAbove j), Integrable (fun t => a (l.insertNth t z) * b (l.insertNth t z)) (nu N l)) ∧ ∫ (x : Fin (N + 1) → ℝ), a x * b x ∂Measure.pi (nu N) = ∫ (z : Fin N → ℝ), ∫ (t : ℝ), a (l.insertNth t z) * b (l.insertNth t z) ∂nu N l ∂Measure.pi fun j => nu N (l.succAbove j)
  rw [ip, ip, ← integral_add (imul (ha.pd l N) (hb.sq N)) (imul (ha.sq N) (hb.pd l N)), mu, s1.2]
  --> ⊢ (∫ (z : Fin N → ℝ), ∫ (t : ℝ), pd l a (l.insertNth t z) * b (l.insertNth t z) + a (l.insertNth t z) * pd l b (l.insertNth t z) ∂nu N l ∂Measure.pi fun j => nu N (l.succAbove j)) = …
  split_ifs with e
  --> e : l = Fin.last N
  --> ⊢ (∫ (z : Fin N → ℝ), ∫ (t : ℝ), pd l a (l.insertNth t z) * b (l.insertNth t z) + a (l.insertNth t z) * pd l b (l.insertNth t z) ∂nu N l ∂Measure.pi fun j => nu N (l.succAbove j)) = 0
  · refine integral_eq_zero_of_ae ?_
    --> ⊢ (fun z => …) =ᵐ[…] 0
    filter_upwards [s1.1, s2.1] with z p q
    --> z : Fin N → ℝ
    --> p : Integrable (fun t => pd l a (l.insertNth t z) * b (l.insertNth t z) + a (l.insertNth t z) * pd l b (l.insertNth t z)) (nu N l)
    --> q : Integrable (fun t => a (l.insertNth t z) * b (l.insertNth t z)) (nu N l)
    --> ⊢ ∫ (t : ℝ), pd l a (l.insertNth t z) * b (l.insertNth t z) + a (l.insertNth t z) * pd l b (l.insertNth t z) ∂nu N l = 0 z
    simp only [nu, if_pos e] at p q ⊢
    --> p : Integrable … volume;  q : Integrable (fun t => a (l.insertNth t z) * b (l.insertNth t z)) volume
    --> ⊢ ∫ (t : ℝ), … ∂volume = 0 z
    exact integral_eq_zero_of_hasDerivAt_of_integrable (D z) p q
  --> e : ¬l = Fin.last N  ⊢ … = -ip (mu N ↑l) a b
  · have e' : l.val ≠ N := fun q => e (Fin.ext q)
    rw [ip, mu, (slice_int (nu l) l (imul (ha.sq l) (hb.sq l))).2, ← integral_neg,
      show (fun j => nu l (l.succAbove j)) = fun j => nu N (l.succAbove j) from funext fun j => by
        --> j : Fin N  ⊢ nu (↑l) (l.succAbove j) = nu N (l.succAbove j)
        have := Fin.val_ne_of_ne (l.succAbove_ne j)
        --> this : ↑(l.succAbove j) ≠ ↑l
        by_cases q : (l.succAbove j).val = N <;> simp only [nu, Fin.ext_iff, Fin.val_last, if_neg this] <;> simp [q]]
    --> ⊢ … = ∫ (a_1 : Fin N → ℝ), -∫ (t : ℝ), a (l.insertNth t a_1) * b (l.insertNth t a_1) ∂nu (↑l) l ∂Measure.pi fun j => nu N (l.succAbove j)
    refine integral_congr_ae ?_
    --> ⊢ (fun z => …) =ᵐ[…] fun a_1 => …
    filter_upwards [s1.1, s2.1] with z p q
    --> z : Fin N → ℝ
    --> p : Integrable (fun t => pd l a (l.insertNth t z) * b (l.insertNth t z) + a (l.insertNth t z) * pd l b (l.insertNth t z)) (nu N l)
    --> q : Integrable (fun t => a (l.insertNth t z) * b (l.insertNth t z)) (nu N l)
    --> ⊢ … = -∫ (t : ℝ), a (l.insertNth t z) * b (l.insertNth t z) ∂nu (↑l) l
    simp only [nu, if_neg e, if_neg e', if_true, integral_dirac] at p q ⊢
    --> p : Integrable … (volume.restrict (Set.Ioi 0))
    --> q : Integrable (fun t => a (l.insertNth t z) * b (l.insertNth t z)) (volume.restrict (Set.Ioi 0))
    --> ⊢ ∫ (t : ℝ) in Set.Ioi 0, … ∂volume = -(a (l.insertNth 0 z) * b (l.insertNth 0 z))
    rw [integral_Ioi_of_hasDerivAt_of_tendsto' (fun t _ => D z t) p
      (tendsto_zero_of_hasDerivAt_of_integrableOn_Ioi (a := 0) (fun t _ => D z t) p q), zero_sub]

lemma ae_wall (l : Fin N) : ∀ᵐ v ∂mu N l, v l.castSucc = 0 :=
  (Measure.tendsto_eval_ae_ae (μ := nu l) (i := l.castSucc)).eventually (p := (· = 0)) (by simp [nu])

lemma Comp.wall (h : Comp g) (l : Fin N) (F : Fam N) : ∑ k, ip (mu N l) (F k) (g k) =
    ip (mu N l) (F l.castSucc) (g l.castSucc) + ip (mu N l) (F l.succ) (g l.castSucc) := by
  rw [Fintype.sum_eq_add l.castSucc l.succ Fin.castSucc_lt_succ.ne fun k e =>
    integral_eq_zero_of_ae ((ae_wall l).mono fun v z => by simp [(h l v z).2 k e.1 e.2])]
  --> ⊢ … + ip (mu N ↑l) (F l.succ) (g l.succ) = ip (mu N ↑l) (F l.castSucc) (g l.castSucc) + …
  exact congrArg _ (integral_congr_ae ((ae_wall l).mono fun v z => by simp only [(h l v z).1]))

lemma Rep.nn (r : Rep ψ f) (s : Rep χ g) (J : Jet ψ) (K : Jet χ) :
    ip volume ψ χ = jac N * ∑ k, ip (mu N N) (f k) (g k) :=
  integral_chambers (imul J.l2 K.l2) fun σ v h => by
    --> ⊢ ψ ((pos σ) v) * χ ((pos σ) v) = f (σ 0) v * g (σ 0) v
    rw [r σ v (cone_mono h).monotone, s σ v (cone_mono h).monotone, mul_mul_mul_comm, eps_sq, one_mul]

lemma Rep.hh (r : Rep ψ f) (s : Rep χ g) (J : Jet ψ) (K : Jet χ) (n : ∀ k, Nice (f k)) (m : ∀ k, Nice (g k)) :
    hh ψ χ = jac N * ∑ k, ∫ v, (∑ p, dp p (f k) v * dp p (g k) v + (∑ p, gaps.symm v p ^ 2) * (f k v * g k v)) / 2 ∂mu N N := by
  have I := fun i => (imul (J.pd i) (K.pd i)).fun_add (imul (J.mx i) (K.mx i))
  --> I : ∀ (i : Fin (N + 1)), Integrable (fun i_1 => BS.pd i ψ i_1 * BS.pd i χ i_1 + mx i ψ i_1 * mx i χ i_1) volume
  simp only [BS.hh, ip, ← integral_add (imul (J.pd _) (K.pd _)) (imul (J.mx _) (K.mx _))]
  --> ⊢ (∑ i, ∫ (a : Sp (N + 1)), BS.pd i ψ a * BS.pd i χ a + mx i ψ a * mx i χ a) / 2 = …
  rw [← integral_finset_sum _ fun i _ => I i, ← integral_div]
  --> ⊢ ∫ (a : Sp (N + 1)), (∑ i, (BS.pd i ψ a * BS.pd i χ a + mx i ψ a * mx i χ a)) / 2 = …
  refine integral_chambers ((integrable_finset_sum _ fun i _ => I i).div_const _) fun σ v h => ?_
  --> σ : Perm (Fin (N + 1));  v : Sp (N + 1);  h : v ∈ cone N
  --> ⊢ (∑ i, (BS.pd i ψ ((pos σ) v) * BS.pd i χ ((pos σ) v) + mx i ψ ((pos σ) v) * mx i χ ((pos σ) v))) / 2 = (∑ p, dp p (f (σ 0)) v * dp p (g (σ 0)) v + (∑ p, gaps.symm v p ^ 2) * (f (σ 0) v * g (σ 0) v)) / 2
  rw [sum_mul, ← sum_add_distrib]; congr 1
  --> ⊢ ∑ i, … = ∑ x, (dp x (f (σ 0)) v * dp x (g (σ 0)) v + gaps.symm v x ^ 2 * (f (σ 0) v * g (σ 0) v))
  refine Fintype.sum_equiv σ _ _ fun i => ?_
  --> i : Fin (N + 1)
  --> ⊢ … + … = dp (σ i) (f (σ 0)) v * dp (σ i) (g (σ 0)) v + gaps.symm v (σ i) ^ 2 * (f (σ 0) v * g (σ 0) v)
  simp only [r.pd n σ h, s.pd m σ h, mx, r σ v (cone_mono h).monotone, s σ v (cone_mono h).monotone]
  --> ⊢ eps σ * dp (σ i) (f (σ 0)) v * (eps σ * dp (σ i) (g (σ 0)) v) + (pos σ) v i * (eps σ * f (σ 0) v) * ((pos σ) v i * (eps σ * g (σ 0) v)) = …
  simp only [pos_apply, Function.comp]
  --> ⊢ … + gaps.symm v (σ i) * (eps σ * f (σ 0) v) * (gaps.symm v (σ i) * (eps σ * g (σ 0) v)) = …
  linear_combination (dp (σ i) (f (σ 0)) v * dp (σ i) (g (σ 0)) v + gaps.symm v (σ i) ^ 2 * (f (σ 0) v * g (σ 0) v)) * eps_sq σ

lemma Rep.vv (r : Rep ψ f) (s : Rep χ g) (J : Jet ψ) (K : Jet χ) (n : ∀ k, Nice (f k)) (m : ∀ k, Nice (g k)) (cf : Comp f) (cg : Comp g) :
    vv ψ χ = jac N * ∑ l : Fin N, ip (mu N l) (f l.castSucc) (g l.castSucc) := by
  have ms : ∀ j : Fin N, MeasurableSet {x : Sp (N + 1) | x 0 < x j.succ} := fun j =>
    measurableSet_lt (measurable_pi_apply _) (measurable_pi_apply _)
  have I := (imul (J.pd 0) K.l2).fun_add (imul J.l2 (K.pd 0))
  --> I : Integrable (fun i => BS.pd 0 ψ i * χ i + ψ i * BS.pd 0 χ i) volume
  have a : ∀ j, vj j ψ χ = ∫ x, {x : Sp (N + 1) | x 0 < x j.succ}.indicator (fun x => BS.pd 0 ψ x * χ x + ψ x * BS.pd 0 χ x) x := fun j => by
    --> j : Fin N
    --> ⊢ vj j ψ χ = ∫ (x : Sp (N + 1)), {x | x 0 < x j.succ}.indicator (fun x => BS.pd 0 ψ x * χ x + ψ x * BS.pd 0 χ x) x
    rw [integral_indicator (ms j)]; /-> ⊢ vj j ψ χ = ∫ (x : Sp (N + 1)) in {x | x 0 < x j.succ}, BS.pd 0 ψ x * χ x + ψ x * BS.pd 0 χ x ∂volume -/ exact (integral_add (imul (J.pd 0) K.l2).restrict (imul J.l2 (K.pd 0)).restrict).symm
  simp only [BS.vv, a]
  --> ⊢ ∑ x, ∫ (x_1 : Sp (N + 1)), {x_2 | x_2 0 < x_2 x.succ}.indicator (fun x => BS.pd 0 ψ x * χ x + ψ x * BS.pd 0 χ x) x_1 = …
  rw [← integral_finset_sum _ fun j _ => I.indicator (ms j), integral_chambers (integrable_finset_sum _ fun j _ => I.indicator (ms j))
    (f := fun k v => (N - k : ℝ) * (dp k (f k) v * g k v + dp k (g k) v * f k v))]
  --> ⊢ jac N * ∑ k, ∫ (v : Sp (N + 1)), (↑N - ↑↑k) * (dp k (f k) v * g k v + dp k (g k) v * f k v) ∂mu N N = …
  · congr 1
    --> ⊢ ∑ k, ∫ (v : Sp (N + 1)), (↑N - ↑↑k) * (dp k (f k) v * g k v + dp k (g k) v * f k v) ∂mu N N = ∑ l, ip (mu N ↑l) (f l.castSucc) (g l.castSucc)
    have b : ∀ k, ∫ v, dp k (f k) v * g k v + dp k (g k) v * f k v ∂mu N N =
        ∑ l : Fin N, gaps (Pi.single k 1) l.castSucc * -ip (mu N l) (f k) (g k) := fun k => by
      --> k : Fin (N + 1)
      --> ⊢ ∫ (v : Sp (N + 1)), dp k (f k) v * g k v + dp k (g k) v * f k v ∂mu N N = ∑ l, gaps (Pi.single k 1) l.castSucc * -ip (mu N ↑l) (f k) (g k)
      refine (integral_add (imul (l2_sum _ (fun l => (n k).pd l N) _) ((m k).sq N)) (imul (l2_sum _ (fun l => (m k).pd l N) _) ((n k).sq N))).trans ?_
      --> ⊢ ∫ (a : Sp (N + 1)), (∑ i, gaps (Pi.single k 1) i * BS.pd i (f k) a) * g k a ∂mu N N + ∫ (a : Sp (N + 1)), (∑ i, gaps (Pi.single k 1) i * BS.pd i (g k) a) * f k a ∂mu N N = …
      refine (congrArg₂ _ (ip_sum _ (fun l => (n k).pd l N) _ ((m k).sq N)) (ip_sum _ (fun l => (m k).pd l N) _ ((n k).sq N))).trans ?_
      --> ⊢ ∑ i, gaps (Pi.single k 1) i * ip (mu N N) (BS.pd i (f k)) (g k) + ∑ i, gaps (Pi.single k 1) i * ip (mu N N) (BS.pd i (g k)) (f k) = …
      simp only [← sum_add_distrib, ← mul_add, ip_comm _ (f k), ibp (n k) (m k)]
      --> ⊢ (∑ x, gaps (Pi.single k 1) x * if x = Fin.last N then 0 else -ip (mu N ↑x) (f k) (g k)) = …
      rw [Fin.sum_univ_castSucc]; /-> ⊢ ((∑ i, gaps (Pi.single k 1) i.castSucc * if i.castSucc = Fin.last N then 0 else -ip (mu N ↑i.castSucc) (f k) (g k)) + gaps (Pi.single k 1) (Fin.last N) * if Fin.last N = Fin.last N then 0 else -ip (mu N ↑(Fin.last N)) (f k) (g k)) = … -/ simp
    simp only [integral_const_mul, b, mul_sum]
    --> ⊢ ∑ x, ∑ i, (↑N - ↑↑x) * (gaps (Pi.single x 1) i.castSucc * -ip (mu N ↑i) (f x) (g x)) = …
    rw [sum_comm]
    --> ⊢ ∑ y, ∑ x, (↑N - ↑↑x) * (gaps (Pi.single x 1) y.castSucc * -ip (mu N ↑y) (f x) (g x)) = …
    refine sum_congr rfl fun l _ => ?_
    --> l : Fin N;  x✝ : l ∈ univ
    --> ⊢ ∑ x, (↑N - ↑↑x) * (gaps (Pi.single x 1) l.castSucc * -ip (mu N ↑l) (f x) (g x)) = …
    have ne : l.castSucc ≠ l.succ := Fin.castSucc_lt_succ.ne
    rw [Fintype.sum_eq_add l.castSucc l.succ ne fun k e => by simp [e.1, e.2],
      show ip (mu N l) (f l.succ) (g l.succ) = ip (mu N l) (f l.castSucc) (g l.castSucc) from
        integral_congr_ae ((ae_wall l).mono fun v z => by simp only [(cf l v z).1, (cg l v z).1])]
    --> ⊢ (↑N - ↑↑l.castSucc) * (gaps (Pi.single l.castSucc 1) l.castSucc * -…) + (↑N - ↑↑l.succ) * (gaps (Pi.single l.succ 1) l.castSucc * -ip (mu N ↑l) (f l.castSucc) (g l.castSucc)) = ip (mu N ↑l) (f l.castSucc) (g l.castSucc)
    simp [ne, ne.symm]; /-> ⊢ (↑N - ↑↑l) * … + -((↑N - (↑↑l + 1)) * …) = … -/ ring
  --> ⊢ ∀ (σ : Perm (Fin (N + 1))), ∀ v ∈ cone N, ∑ i, {x | x 0 < x i.succ}.indicator (fun i => BS.pd 0 ψ i * χ i + ψ i * BS.pd 0 χ i) ((pos σ) v) = (↑N - ↑↑(σ 0)) * (dp (σ 0) (f (σ 0)) v * g (σ 0) v + dp (σ 0) (g (σ 0)) v * f (σ 0) v)
  · intro σ v h
    --> σ : Perm (Fin (N + 1));  v : Sp (N + 1);  h : v ∈ cone N
    have c : ∑ j : Fin N, (if σ 0 < σ j.succ then 1 else 0 : ℝ) = N - σ 0 := by
      have := Equiv.sum_comp σ fun p => (if σ 0 < p then 1 else 0 : ℝ)
      --> this : (∑ i, if σ 0 < σ i then 1 else 0) = ∑ i, if σ 0 < i then 1 else 0
      rw [Fin.sum_univ_succ, if_neg (lt_irrefl _), zero_add] at this
      --> this : (∑ i, if σ 0 < σ i.succ then 1 else 0) = ∑ i, if σ 0 < i then 1 else 0
      rw [this]; /-> ⊢ (∑ i, if σ 0 < i then 1 else 0) = ↑N - ↑↑(σ 0) -/ simp [filter_lt_eq_Ioi, Nat.cast_sub (σ 0).is_le]
    rw [← c, sum_mul]
    --> ⊢ … = ∑ i, (if σ 0 < σ i.succ then 1 else 0) * …
    refine sum_congr rfl fun j _ => ?_
    --> j : Fin N;  x✝ : j ∈ univ
    --> ⊢ {x | x 0 < x j.succ}.indicator … ((pos σ) v) = (if σ 0 < σ j.succ then 1 else 0) * …
    simp only [Set.indicator, Set.mem_setOf_eq, r.pd n σ h, s.pd m σ h, r σ v (cone_mono h).monotone, s σ v (cone_mono h).monotone]
    --> ⊢ (if (pos σ) v 0 < (pos σ) v j.succ then eps σ * dp (σ 0) (f (σ 0)) v * (eps σ * g (σ 0) v) + eps σ * f (σ 0) v * (eps σ * dp (σ 0) (g (σ 0)) v) else 0) = …
    simp only [pos_apply, Function.comp, (cone_mono h).lt_iff_lt]
    --> ⊢ (if σ 0 < σ j.succ then … else 0) = …
    split
    --> h✝ : σ 0 < σ j.succ
    --> ⊢ eps σ * dp (σ 0) (f (σ 0)) v * (eps σ * g (σ 0) v) + eps σ * f (σ 0) v * (eps σ * dp (σ 0) (g (σ 0)) v) = 1 * (dp (σ 0) (f (σ 0)) v * g (σ 0) v + dp (σ 0) (g (σ 0)) v * f (σ 0) v)
    · linear_combination (dp (σ 0) (f (σ 0)) v * g (σ 0) v + dp (σ 0) (g (σ 0)) v * f (σ 0) v) * eps_sq σ
    --> h✝ : ¬σ 0 < σ j.succ  ⊢ 0 = 0 * (dp (σ 0) (f (σ 0)) v * g (σ 0) v + dp (σ 0) (g (σ 0)) v * f (σ 0) v)
    · simp

end BS
end

/-! ## Piecewise smooth functions are limits of states, and the Schur complement on the top vector -/
noncomputable section
namespace BS
open MeasureTheory Finset Filter Topology
variable {N : ℕ} {φ ψ : Sp (N + 1) → ℝ} {F G : ℕ → Sp (N + 1) → ℝ}

structure Jc (F : ℕ → Sp (N + 1) → ℝ) (φ : Sp (N + 1) → ℝ) : Prop where
  l2 : L2c volume F φ
  pd : ∀ i, L2c volume (fun n => pd i (F n)) (pd i φ)
  mx : ∀ i, L2c volume (fun n => mx i (F n)) (mx i φ)

lemma Jet.jc (J : Jet ψ) : Jc (fun _ => ψ) ψ := ⟨.const J.l2, fun i => .const (J.pd i), fun i => .const (J.mx i)⟩

lemma Jc.form (a : Jc F φ) (b : Jc G ψ) (g E : ℝ) : Tendsto (fun n => form g E (F n) (G n)) atTop (𝓝 (form g E φ ψ)) :=
  (((tendsto_finset_sum _ fun i _ => ((a.pd i).ip (b.pd i)).add ((a.mx i).ip (b.mx i))).div_const 2).sub
    ((tendsto_finset_sum _ fun _ _ => (((a.pd 0).restrict _).ip (b.l2.restrict _)).add
      ((a.l2.restrict _).ip ((b.pd 0).restrict _))).const_mul g)).sub ((a.l2.ip b.l2).const_mul E)

/-- The form domain. -/
inductive Cl : (Sp (N + 1) → ℝ) → Prop
  | test {φ : Sp (N + 1) → ℝ} : Test φ → Cl φ
  | lim {φ : Sp (N + 1) → ℝ} (F : ℕ → Sp (N + 1) → ℝ) : (∀ n, Cl (F n)) → Jc F φ → Cl φ

def bump : ContDiffBump (0 : ℝ) := ⟨1 / 2, 1, by norm_num, by norm_num⟩
def ze (x : Sp (N + 1)) : ℝ := ∏ i, bump (x i)
lemma ze_smooth : ContDiff ℝ (⊤ : ℕ∞) (ze (N := N)) := contDiff_prod fun i _ => bump.contDiff.comp (contDiff_apply ℝ ℝ i)
@[fun_prop] lemma ze_cont : Continuous (ze (N := N)) := ze_smooth.continuous
lemma ze_nonneg (x : Sp (N + 1)) : 0 ≤ ze x := prod_nonneg fun _ _ => bump.nonneg
lemma ze_le (x : Sp (N + 1)) : |ze x| ≤ 1 := by
  rw [abs_of_nonneg (ze_nonneg x)]; /-> ⊢ ze x ≤ 1 -/ exact prod_le_one (fun _ _ => bump.nonneg) fun _ _ => bump.le_one
lemma ze_zero : ze (0 : Sp (N + 1)) = 1 := prod_eq_one fun _ _ => bump.one_of_mem_closedBall (by simp [bump])
lemma ze_norm {x : Sp (N + 1)} (h : ze x ≠ 0) : ‖x‖ ≤ 1 := (pi_norm_le_iff_of_nonneg zero_le_one).2 fun i =>
  le_of_not_ge fun e => h (prod_eq_zero (mem_univ i) (bump.zero_of_le_dist (by simpa [bump] using e)))
lemma ze_supp : HasCompactSupport (ze (N := N)) :=
  .intro (isCompact_closedBall 0 1) fun x h => not_imp_comm.1 ze_norm (by simpa using h)
lemma ze_perm (σ : Equiv.Perm (Fin (N + 1))) (x : Sp (N + 1)) : ze (x ∘ σ) = ze x := Equiv.prod_comp σ fun i => bump (x i)

lemma small : ∃ e : ℕ → ℝ, (∀ n, 0 < e n) ∧ (∀ n, |e n| ≤ 1) ∧ Tendsto e atTop (𝓝 0) := by
  obtain ⟨e, -, a, b⟩ := exists_seq_strictAnti_tendsto' (zero_lt_one' ℝ)
  --> e : ℕ → ℝ;  a : ∀ (n : ℕ), e n ∈ Set.Ioo 0 1;  b : Tendsto e atTop (𝓝 0)
  exact ⟨e, fun n => (a n).1, fun n => (abs_of_pos (a n).1).trans_le (a n).2.le, b⟩

lemma cl_of_lip {K : NNReal} (l : LipschitzWith K φ) (c : HasCompactSupport φ) (an : Anti φ)
    (df : ∀ᵐ x, ContDiffAt ℝ 1 φ x) : Cl φ := by
  obtain ⟨e, e0, e1, et⟩ := small
  --> e : ℕ → ℝ;  e0 : ∀ (n : ℕ), 0 < e n;  e1 : ∀ (n : ℕ), |e n| ≤ 1;  et : Tendsto e atTop (𝓝 0)
  have zi : Integrable (ze (N := N)) := ze_cont.integrable_of_hasCompactSupport ze_supp
  have z0 : 0 < ∫ x : Sp (N + 1), ze x :=
    ze_cont.integral_pos_of_hasCompactSupport_nonneg_nonzero (x := 0) ze_supp ze_nonneg (by simp [ze_zero])
  obtain ⟨k, ks, kc, k1, kn, kp⟩ : ∃ k : Sp (N + 1) → ℝ, ContDiff ℝ (⊤ : ℕ∞) k ∧ HasCompactSupport k ∧ ∫ x, k x = 1 ∧
      (∀ x, k x ≠ 0 → ‖x‖ ≤ 1) ∧ ∀ (σ : Equiv.Perm (Fin (N + 1))) x, k (x ∘ σ) = k x :=
    ⟨fun x => (∫ x : Sp (N + 1), ze x)⁻¹ * ze x, contDiff_const.mul ze_smooth, ze_supp.mul_left (f := fun _ => _),
      by rw [integral_const_mul, inv_mul_cancel₀ z0.ne'], fun x h => ze_norm (right_ne_zero_of_mul h), fun σ x => by simp only [ze_perm]⟩
  have ki : Integrable k := ks.continuous.integrable_of_hasCompactSupport kc
  have pc := l.continuous
  --> pc : Continuous φ
  let av (u : Sp (N + 1) → ℝ) (n : ℕ) (x : Sp (N + 1)) := ∫ a, k a * u (x - e n • a)
  obtain ⟨R, hR⟩ := c.isBounded.subset_closedBall 0
  --> R : ℝ;  hR : tsupport φ ⊆ Metric.closedBall 0 R
  have out : ∀ u, Function.support u ⊆ tsupport φ → ∀ n, ∀ x ∉ Metric.closedBall 0 (R + 1), av u n x = 0 := fun u hu n x hx =>
    integral_eq_zero_of_ae (ae_of_all _ fun a => by
      --> u : Sp (N + 1) → ℝ;  hu : Function.support u ⊆ tsupport φ;  n : ℕ;  x : Sp (N + 1)
      --> hx : x ∉ Metric.closedBall 0 (R + 1);  a : Sp (N + 1)  ⊢ (fun a => k a * u (x - e n • a)) a = 0 a
      by_contra h
      --> h : ¬(fun a => k a * u (x - e n • a)) a = 0 a  ⊢ False
      have p := kn a (left_ne_zero_of_mul h)
      --> p : ‖a‖ ≤ 1
      have q := mem_closedBall_zero_iff.1 (hR (hu (right_ne_zero_of_mul h)))
      --> q : ‖x - e n • a‖ ≤ R
      have r : ‖e n • a‖ ≤ 1 := (norm_smul _ _).trans_le (mul_le_one₀ (e1 n) (norm_nonneg _) p)
      exact hx (mem_closedBall_zero_iff.2 (by linarith [norm_sub_norm_le x (e n • a)])))
  have conv : ∀ (u m : Sp (N + 1) → ℝ) (M : ℝ), Continuous m → Measurable u → Function.support u ⊆ tsupport φ → (∀ x, ‖u x‖ ≤ M) →
      (∀ᵐ x, ContinuousAt u x) → L2c volume (fun n x => m x * av u n x) fun x => m x * u x := fun u m M mc um us ub uc => by
    --> u m : Sp (N + 1) → ℝ;  M : ℝ;  mc : Continuous m;  um : Measurable u
    --> us : Function.support u ⊆ tsupport φ;  ub : ∀ (x : Sp (N + 1)), ‖u x‖ ≤ M
    --> uc : ∀ᵐ (x : Sp (N + 1)), ContinuousAt u x
    --> ⊢ L2c volume (fun n x => m x * av u n x) fun x => m x * u x
    have bd : ∀ n x a, ‖k a * u (x - e n • a)‖ ≤ ‖k a‖ * M := fun n x a => by rw [norm_mul]; gcongr; /-> n : ℕ;  x a : Sp (N + 1)  ⊢ ‖u (x - e n • a)‖ ≤ M -/ exact ub _
    obtain ⟨M', hM⟩ := (isCompact_closedBall (0 : Sp (N + 1)) (R + 1)).exists_bound_of_continuousOn mc.continuousOn
    --> M' : ℝ;  hM : ∀ x ∈ Metric.closedBall 0 (R + 1), ‖m x‖ ≤ M'
    have km := ks.continuous.measurable
    --> km : Measurable k
    refine L2c.dom (g := (Metric.closedBall 0 (R + 1)).indicator fun _ => M' * ∫ a, ‖k a‖ * M)
      (fun n => mc.aestronglyMeasurable.mul (StronglyMeasurable.integral_prod_right' (ν := volume)
        (f := fun p : Sp (N + 1) × Sp (N + 1) => k p.2 * u (p.1 - e n • p.2)) (Measurable.stronglyMeasurable (by fun_prop))).aestronglyMeasurable)
      (memLp_indicator_const 2 measurableSet_closedBall _ (.inr measure_closedBall_lt_top.ne))
      (fun n => ae_of_all _ fun x => ?_) (uc.mono fun x h => Tendsto.const_mul _ ?_)
    --> n : ℕ;  x : Sp (N + 1)
    --> ⊢ |m x * av u n x| ≤ (Metric.closedBall 0 (R + 1)).indicator (fun x => M' * ∫ (a : Sp (N + 1)), ‖k a‖ * M) x
    · by_cases h : x ∈ Metric.closedBall 0 (R + 1)
      --> h : x ∈ Metric.closedBall 0 (R + 1)
      · rw [Set.indicator_of_mem h]
        --> ⊢ |m x * av u n x| ≤ M' * ∫ (a : Sp (N + 1)), ‖k a‖ * M
        exact norm_mul_le_of_le (hM x h) (norm_integral_le_of_norm_le (ki.norm.mul_const M) (ae_of_all _ (bd n x)))
      --> h : x ∉ Metric.closedBall 0 (R + 1)
      · rw [Set.indicator_of_notMem h, out u us n x h]; /-> ⊢ |m x * 0| ≤ 0 -/ simp
    --> x : Sp (N + 1);  h : ContinuousAt u x  ⊢ Tendsto (fun n => av u n x) atTop (𝓝 (u x))
    · have := tendsto_integral_of_dominated_convergence (F := fun n a => k a * u (x - e n • a)) (f := fun a => k a * u x) _
        (fun n => Measurable.aestronglyMeasurable (by fun_prop)) (ki.norm.mul_const M) (fun n => ae_of_all _ (bd n x))
        (ae_of_all _ fun a => (h.tendsto.comp (by simpa using (et.smul_const a).const_sub x)).const_mul _)
      --> this : Tendsto (fun n => ∫ (a : Sp (N + 1)), k a * u (x - e n • a)) atTop (𝓝 (∫ (a : Sp (N + 1)), k a * u x))
      rwa [integral_mul_const, k1, one_mul] at this
  have der : ∀ n i, pd i (av φ n) = av (pd i φ) n := fun n i => by
    --> n : ℕ;  i : Fin (N + 1)  ⊢ pd i (av φ n) = av (pd i φ) n
    ext x
    --> x : Sp (N + 1)  ⊢ pd i (av φ n) x = av (pd i φ) n x
    have q := ((Measure.measurePreserving_sub_left volume x).quasiMeasurePreserving.comp
      (Measure.quasiMeasurePreserving_smul volume (e0 n).ne')).ae df
    --> q : ∀ᵐ (x_1 : Sp (N + 1)), ContDiffAt ℝ 1 φ (((fun t => x - t) ∘ fun x => e n • x) x_1)
    have kk := ks.continuous
    --> kk : Continuous k
    have := hasFDerivAt_integral_of_dominated_loc_of_lip (μ := volume) (F := fun x a => k a * φ (x - e n • a)) (x₀ := x)
      (F' := fun a => k a • fderiv ℝ φ (x - e n • a)) (bound := fun a => k a * K) univ_mem
      (.of_forall fun x => Continuous.aestronglyMeasurable (by fun_prop))
      (Continuous.integrable_of_hasCompactSupport (by fun_prop) (kc.mul_right (f' := fun a => _)))
      (kk.measurable.smul ((measurable_fderiv ℝ φ).comp (by fun_prop))).aestronglyMeasurable
      (ae_of_all _ fun a => .of_dist_le_mul fun y _ z _ => by
        --> a y : Sp (N + 1);  x✝¹ : y ∈ Set.univ;  z : Sp (N + 1);  x✝ : z ∈ Set.univ
        --> ⊢ dist (k a * φ (y - e n • a)) (k a * φ (z - e n • a)) ≤ ↑(Real.nnabs (k a * ↑K)) * dist y z
        have := l.dist_le_mul (y - e n • a) (z - e n • a)
        --> this : dist (φ (y - e n • a)) (φ (z - e n • a)) ≤ ↑K * dist (y - e n • a) (z - e n • a)
        rw [dist_sub_right] at this
        --> this : dist (φ (y - e n • a)) (φ (z - e n • a)) ≤ ↑K * dist y z
        simpa [Real.dist_eq, ← mul_sub, mul_assoc] using mul_le_mul_of_nonneg_left this (abs_nonneg (k a)))
      (ki.mul_const _) (q.mono fun a h => ((hasFDerivAt_comp_sub _).2 (h.differentiableAt one_ne_zero).hasFDerivAt).const_mul _)
    --> this : Integrable (fun a => k a • fderiv ℝ φ (x - e n • a)) volume ∧ HasFDerivAt (fun x => ∫ (a : Sp (N + 1)), k a * φ (x - e n • a)) (∫ (a : Sp (N + 1)), k a • fderiv ℝ φ (x - e n • a)) x
    rw [pd, this.2.fderiv, ContinuousLinearMap.integral_apply this.1]; /-> ⊢ ∫ (x_1 : Sp (N + 1)), (k x_1 • fderiv ℝ φ (x - e n • x_1)) (Pi.single i 1) = av (pd i φ) n x -/ rfl
  obtain ⟨M, hM⟩ := c.exists_bound_of_continuous pc
  --> M : ℝ;  hM : ∀ (x : Sp (N + 1)), ‖φ x‖ ≤ M
  have c0 := fun m mc => conv φ m M mc pc.measurable subset_closure hM (ae_of_all _ fun _ => pc.continuousAt)
  --> c0 : ∀ (m : Sp (N + 1) → ℝ), Continuous m → L2c volume (fun n x => m x * av φ n x) fun x => m x * φ x
  refine .lim (av φ) (fun n => .test ⟨?_, .intro (isCompact_closedBall _ _) (out φ subset_closure n), fun i j p q r x => ?_⟩)
    ⟨by simpa using c0 (fun _ => 1) continuous_const, fun i => ?_, fun i => c0 _ (continuous_apply i)⟩
  --> n : ℕ  ⊢ ContDiff ℝ (↑⊤) (av φ n)
  · convert (kc.contDiff_convolution_left (μ := volume) (ContinuousLinearMap.mul ℝ ℝ) ks
      (pc.comp (continuous_const_smul (e n))).locallyIntegrable).comp (contDiff_const_smul (e n)⁻¹) using 1
    --> ⊢ av φ n = MeasureTheory.convolution k (φ ∘ fun x => e n • x) (ContinuousLinearMap.mul ℝ ℝ) volume ∘ fun p => (e n)⁻¹ • p
    all_goals first | rfl | (ext x; simp [av, MeasureTheory.convolution, smul_sub, (e0 n).ne'])
  --> n : ℕ;  i j : Fin (N + 1);  p : i ≠ j;  q : i ≠ 0;  r : j ≠ 0;  x : Fin (N + 1) → ℝ
  --> ⊢ av φ n (x ∘ ⇑(Equiv.swap i j)) = -av φ n x
  · simp only [av]
    --> ⊢ ∫ (a : Sp (N + 1)), k a * φ (x ∘ ⇑(Equiv.swap i j) - e n • a) = -∫ (a : Sp (N + 1)), k a * φ (x - e n • a)
    rw [← int_perm (Equiv.swap i j), ← integral_neg]
    --> ⊢ ∫ (x_1 : Sp (N + 1)), k (x_1 ∘ ⇑(Equiv.swap i j)) * φ (x ∘ ⇑(Equiv.swap i j) - e n • x_1 ∘ ⇑(Equiv.swap i j)) = ∫ (a : Sp (N + 1)), -(k a * φ (x - e n • a))
    congr 1; ext a; rw [kp, ← mul_neg, ← an i j p q r]; /-> a : Sp (N + 1)  ⊢ k a * φ (x ∘ ⇑(Equiv.swap i j) - e n • a ∘ ⇑(Equiv.swap i j)) = k a * φ ((x - e n • a) ∘ ⇑(Equiv.swap i j)) -/ rfl
  --> i : Fin (N + 1)  ⊢ L2c volume (fun n => pd i (av φ n)) (pd i φ)
  · simpa [der] using conv (pd i φ) (fun _ => 1) _ continuous_const (measurable_fderiv_apply_const ℝ φ _)
      (fun x h => support_fderiv_subset ℝ fun e => h (by simp [pd, e]))
      (fun x => (fderiv ℝ φ x).le_of_opNorm_le (norm_fderiv_le_of_lipschitz ℝ l) _)
      (df.mono fun x h => (h.continuousAt_fderiv one_ne_zero).clm_apply continuousAt_const)

lemma lip_glue {ι : Type*} [Fintype ι] {C : ι → Set (Sp (N + 1))} (cl : ∀ i, IsClosed (C i)) (cov : ∀ x, ∃ i, x ∈ C i)
    (c : Continuous φ) (l : ∀ i, ∃ K, LipschitzOnWith K φ (C i)) : ∃ K, LipschitzWith K φ := by
  choose K' l using l
  --> K' : ι → NNReal;  l : ∀ (i : ι), LipschitzOnWith (K' i) φ (C i)
  obtain ⟨K, hK⟩ := Finite.exists_le K'
  --> K : NNReal;  hK : ∀ (i : ι), K' i ≤ K
  have loc : ∀ x, ∀ᶠ y in 𝓝 x, dist (φ y) (φ x) ≤ K * dist y x := fun x => by
    --> x : Sp (N + 1)  ⊢ ∀ᶠ (y : Sp (N + 1)) in 𝓝 x, dist (φ y) (φ x) ≤ ↑K * dist y x
    filter_upwards [(locallyFinite_of_finite C).eventually_subset cl x] with y h
    --> y : Sp (N + 1);  h : {i | y ∈ C i} ⊆ {i | x ∈ C i}
    obtain ⟨i, hi⟩ := cov y
    --> i : ι;  hi : y ∈ C i
    exact ((l i).weaken (hK i)).dist_le_mul y hi x (h hi)
  refine ⟨K, .of_le_add_mul K fun y x => ?_⟩
  --> y x : Sp (N + 1)  ⊢ φ y ≤ φ x + ↑K * dist y x
  have lc : Continuous fun t : ℝ => x + t • (y - x) := by fun_prop
  have := image_le_of_liminf_slope_right_le_deriv_boundary (f := fun t : ℝ => φ (x + t • (y - x))) (a := 0) (b := 1)
    (B := fun t => φ x + t * (K * dist y x)) (B' := fun _ => K * dist y x) (by fun_prop) (by simp) (by fun_prop)
    (fun t _ => ((hasDerivAt_mul_const _).const_add _).hasDerivWithinAt) (fun t _ r hr => Eventually.frequently (by
      --> t : ℝ;  x✝ : t ∈ Set.Ico 0 1;  r : ℝ;  hr : ↑K * dist y x < r
      --> ⊢ ∀ᶠ (x_1 : ℝ) in 𝓝[>] t, slope (fun t => φ (x + t • (y - x))) t x_1 < r
      filter_upwards [self_mem_nhdsWithin, nhdsWithin_le_nhds ((lc.tendsto t).eventually (loc _))] with s a b
      --> s : ℝ;  a : s ∈ Set.Ioi t
      --> b : dist (φ (x + s • (y - x))) (φ (x + t • (y - x))) ≤ ↑K * dist (x + s • (y - x)) (x + t • (y - x))
      --> ⊢ slope (fun t => φ (x + t • (y - x))) t s < r
      have a : 0 < s - t := sub_pos.2 a
      rw [dist_add_left, dist_eq_norm (_ • _), ← sub_smul, norm_smul, Real.norm_of_nonneg a.le, ← dist_eq_norm] at b
      --> b : dist (φ (x + s • (y - x))) (φ (x + t • (y - x))) ≤ ↑K * ((s - t) * dist y x)
      refine lt_of_le_of_lt ?_ hr
      --> ⊢ slope (fun t => φ (x + t • (y - x))) t s ≤ ↑K * dist y x
      rw [slope_def_field, div_le_iff₀ a]
      --> ⊢ φ (x + s • (y - x)) - φ (x + t • (y - x)) ≤ ↑K * dist y x * (s - t)
      exact (le_abs_self _).trans (b.trans_eq (by ring)))) (x := 1) (by simp)
  --> this : φ (x + 1 • (y - x)) ≤ φ x + 1 * (↑K * dist y x)
  simpa using this

lemma Rep.cl {f : Fam N} (r : Rep φ f) (n : ∀ k, Nice (f k)) : Jet φ ∧ Cl φ := by
  let C (σ : Equiv.Perm (Fin (N + 1))) := {x | Monotone (gaps.symm ((pos σ).symm x))}
  let u (σ : Equiv.Perm (Fin (N + 1))) (x) := eps σ * f (σ 0) ((pos σ).symm x)
  have cl : ∀ σ, IsClosed (C σ) := fun σ => isClosed_monotone.preimage (gaps.symm.continuous.comp (pos σ).symm.continuous)
  have cov : ∀ x, ∃ σ, x ∈ C σ := fun x => by obtain ⟨σ, v, m, rfl⟩ := exists_pos x; /-> σ : Equiv.Perm (Fin (N + 1));  v : Sp (N + 1);  m : Monotone (gaps.symm v)  ⊢ ∃ σ_1, (pos σ) v ∈ C σ_1 -/ exact ⟨σ, by simpa [C]⟩
  have us : ∀ σ, ContDiff ℝ (⊤ : ℕ∞) (u σ) := fun σ => contDiff_const.mul ((n _).smooth.comp (pos σ).symm.contDiff)
  have eq : ∀ σ, Set.EqOn φ (u σ) (C σ) := fun σ x h => by simpa using r σ _ h
  have c : Continuous φ := (locallyFinite_of_finite C).continuous (Set.iUnion_eq_univ_iff.2 cov) cl
    fun σ => (us σ).continuous.continuousOn.congr (eq σ)
  have df : ∀ᵐ x, ContDiffAt ℝ 1 φ x := ae_chamber.mono fun x ⟨σ, h⟩ =>
    ((us σ).of_le (by simp)).contDiffAt.congr_of_eventuallyEq
      (((cone_open.preimage (pos σ).symm.continuous).eventually_mem h).mono fun y h => eq σ (cone_mono h).monotone)
  have J := r.jet n c
  --> J : Jet φ
  obtain ⟨e, e0, e1, et⟩ := small
  --> e : ℕ → ℝ;  e0 : ∀ (n : ℕ), 0 < e n;  e1 : ∀ (n : ℕ), |e n| ≤ 1;  et : Tendsto e atTop (𝓝 0)
  have zs : ∀ n, ContDiff ℝ (⊤ : ℕ∞) fun x : Sp (N + 1) => ze (e n • x) := fun n => ze_smooth.comp (contDiff_const_smul _)
  have zc : ∀ n, HasCompactSupport fun x : Sp (N + 1) => ze (e n • x) := fun n => ze_supp.comp_smul (e0 n).ne'
  have ex : ∀ x : Sp (N + 1), Tendsto (fun n => e n • x) atTop (𝓝 0) := fun x => by simpa using et.smul_const x
  have zt : ∀ x : Sp (N + 1), Tendsto (fun n => ze (e n • x)) atTop (𝓝 1) := fun x => (ze_cont.tendsto' _ _ ze_zero).comp (ex x)
  have cut : ∀ u : Sp (N + 1) → ℝ, MemLp u 2 volume → L2c volume (fun n x => ze (e n • x) * u x) u := fun u h =>
    L2c.dom (fun n => (zs n).continuous.aestronglyMeasurable.mul h.1) h.norm
      (fun n => ae_of_all _ fun x => (abs_mul _ _).trans_le (mul_le_of_le_one_left (abs_nonneg _) (ze_le _)))
      (ae_of_all _ fun x => by simpa using (zt x).mul_const (u x))
  refine ⟨J, Cl.lim (fun n x => ze (e n • x) * φ x) (fun n => ?_) ⟨cut _ J.l2, fun i => ?_, fun i => ?_⟩⟩
  --> n : ℕ  ⊢ Cl fun x => ze (e n • x) * φ x
  · obtain ⟨K, l⟩ := lip_glue (φ := fun x => ze (e n • x) * φ x) cl cov (by fun_prop) fun σ =>
      (((zs n).mul (us σ)).lipschitzWith_of_hasCompactSupport ((zc n).mul_right (f' := u σ)) (by simp)).imp
        fun K l x p y q => by simpa only [eq σ p, eq σ q, Pi.mul_apply] using l x y
    --> K : NNReal;  l : LipschitzWith K fun x => ze (e n • x) * φ x
    refine cl_of_lip l ((zc n).mul_right (f' := φ)) (fun i j a b d x => ?_) (df.mono fun x h => ((zs n).of_le (by simp)).contDiffAt.mul h)
    --> i j : Fin (N + 1);  a : i ≠ j;  b : i ≠ 0;  d : j ≠ 0;  x : Fin (N + 1) → ℝ
    --> ⊢ ze (e n • x ∘ ⇑(Equiv.swap i j)) * φ (x ∘ ⇑(Equiv.swap i j)) = -(ze (e n • x) * φ x)
    simp only [r.anti i j a b d, mul_neg]; rw [← ze_perm (Equiv.swap i j) (e n • x)]; /-> ⊢ -(ze (e n • x ∘ ⇑(Equiv.swap i j)) * φ x) = -(ze ((e n • x) ∘ ⇑(Equiv.swap i j)) * φ x) -/ rfl
  --> i : Fin (N + 1)  ⊢ L2c volume (fun n => BS.pd i fun x => ze (e n • x) * φ x) (BS.pd i φ)
  · obtain ⟨M, hM⟩ := HasCompactSupport.exists_bound_of_continuous (f := BS.pd i ze) (ze_supp.fderiv_apply ℝ _) (pd_cont ze_smooth i)
    --> M : ℝ;  hM : ∀ (x : Sp (N + 1)), ‖BS.pd i ze x‖ ≤ M
    have d : ∀ᵐ x, ∀ n, BS.pd i (fun x => ze (e n • x) * φ x) x = ze (e n • x) * BS.pd i φ x + φ x * (e n * BS.pd i ze (e n • x)) :=
      df.mono fun x h n => by
        --> x : Sp (N + 1);  h : ContDiffAt ℝ 1 φ x;  n : ℕ
        --> ⊢ BS.pd i (fun x => ze (e n • x) * φ x) x = ze (e n • x) * BS.pd i φ x + φ x * (e n * BS.pd i ze (e n • x))
        simp [BS.pd, fderiv_fun_mul ((zs n).differentiable (by simp) x) (h.differentiableAt one_ne_zero), fderiv_comp_smul]
    refine L2c.dom (g := fun x => 1 * ‖BS.pd i φ x‖ + ‖φ x‖ * (1 * M)) (fun n => (measurable_fderiv_apply_const ℝ _ _).aestronglyMeasurable)
      (((J.pd i).norm.const_mul 1).add (J.l2.norm.mul_const _)) (fun n => d.mono fun x h => ?_) (d.mono fun x h => ?_)
    --> n : ℕ;  x : Sp (N + 1)
    --> h : ∀ (n : ℕ), BS.pd i (fun x => ze (e n • x) * φ x) x = ze (e n • x) * BS.pd i φ x + φ x * (e n * BS.pd i ze (e n • x))
    --> ⊢ |BS.pd i (fun x => ze (e n • x) * φ x) x| ≤ 1 * ‖BS.pd i φ x‖ + ‖φ x‖ * (1 * M)
    · rw [h]
      --> ⊢ |ze (e n • x) * BS.pd i φ x + φ x * (e n * BS.pd i ze (e n • x))| ≤ 1 * ‖BS.pd i φ x‖ + ‖φ x‖ * (1 * M)
      exact norm_add_le_of_le (norm_mul_le_of_le (α := ℝ) (ze_le _) le_rfl) (norm_mul_le_of_le le_rfl (norm_mul_le_of_le (α := ℝ) (e1 n) (hM _)))
    --> x : Sp (N + 1)
    --> h : ∀ (n : ℕ), BS.pd i (fun x => ze (e n • x) * φ x) x = ze (e n • x) * BS.pd i φ x + φ x * (e n * BS.pd i ze (e n • x))
    --> ⊢ Tendsto (fun n => BS.pd i (fun x => ze (e n • x) * φ x) x) atTop (𝓝 (BS.pd i φ x))
    · simpa [h] using ((zt x).mul_const (BS.pd i φ x)).add ((et.mul (((pd_cont ze_smooth i).tendsto 0).comp (ex x))).const_mul (φ x))
  --> i : Fin (N + 1)  ⊢ L2c volume (fun n => mx i fun x => ze (e n • x) * φ x) (mx i φ)
  · convert cut _ (J.mx i) using 3; simp only [mx]; /-> x✝ : Sp (N + 1)  ⊢ x✝ i * (ze (e x✝¹ • x✝) * φ x✝) = ze (e x✝¹ • x✝) * (x✝ i * φ x✝) -/ ring

lemma form_comm (g E : ℝ) (φ ψ : Sp (N + 1) → ℝ) : form g E φ ψ = form g E ψ φ := by
  simp only [form, hh, vv, vj, ip_comm φ, ip_comm (pd _ φ), ip_comm (mx _ φ), add_comm (ip (half _) ψ _)]

lemma Cl.nonneg {g E : ℝ} (c : Cl φ) (h : ∀ ψ : Sp (N + 1) → ℝ, Test ψ → 0 ≤ form g E ψ ψ) : 0 ≤ form g E φ φ := by
  induction c with
  --> t : Test φ✝  ⊢ 0 ≤ form g E φ✝ φ✝
  | test t => exact h _ t
  --> F : ℕ → Sp (N + 1) → ℝ;  a✝ : ∀ (n : ℕ), Cl (F n);  j : Jc F φ✝
  --> ih : ∀ (n : ℕ), 0 ≤ form g E (F n) (F n)  ⊢ 0 ≤ form g E φ✝ φ✝
  | lim F _ j ih => exact ge_of_tendsto' (j.form j g E) ih

/-- `H ≥ E`, at attraction `g`. -/
def Bound (N : ℕ) (g E : ℝ) : Prop := ∀ ψ : Sp (N + 1) → ℝ, Test ψ → 0 ≤ form g E ψ ψ
/-- `H ≥ E` on a subspace of codimension one. -/
def Gap (N : ℕ) (g E : ℝ) : Prop := ∀ ψ : Sp (N + 1) → ℝ, Test ψ → ell ψ = 0 → 0 ≤ form g E ψ ψ

lemma Cl.gap {g E : ℝ} (c : Cl φ) (h : Gap N g E) (t : Test ψ) :
    0 ≤ ell φ ^ 2 * form g E ψ ψ - 2 * ell φ * ell ψ * form g E φ ψ + ell ψ ^ 2 * form g E φ φ := by
  induction c with
  | @test φ s =>
    --> s : Test φ
    have := h _ (s.lin t (-ell ψ) (ell φ)) (by
      --> ⊢ (ell fun x => -ell ψ * φ x + ell φ * ψ x) = 0
      rw [ell, co, ip_lin' s.jet.l2 t.jet.l2 (Ph_on.l2 _)]; simp only [ell, co]; /-> ⊢ -ip volume (Ph (Fin.cons 0 Fin.val)) ψ * ip volume (Ph (Fin.cons 0 Fin.val)) φ + ip volume (Ph (Fin.cons 0 Fin.val)) φ * ip volume (Ph (Fin.cons 0 Fin.val)) ψ = 0 -/ ring)
    --> this : 0 ≤ form g E (fun x => -ell ψ * φ x + ell φ * ψ x) fun x => -ell ψ * φ x + ell φ * ψ x
    rw [form_lin s t] at this; /-> this : 0 ≤ (-ell ψ) ^ 2 * form g E φ φ + 2 * -ell ψ * ell φ * form g E φ ψ + ell φ ^ 2 * form g E ψ ψ -/ linarith
  | @lim φ F _ j ih =>
    --> F : ℕ → Sp (N + 1) → ℝ;  a✝ : ∀ (n : ℕ), Cl (F n);  j : Jc F φ
    --> ih : ∀ (n : ℕ), 0 ≤ ell (F n) ^ 2 * form g E ψ ψ - 2 * ell (F n) * ell ψ * form g E (F n) ψ + ell ψ ^ 2 * form g E (F n) (F n)
    have l : Tendsto (fun n => ell (F n)) atTop (𝓝 (ell φ)) := (L2c.const (Ph_on.l2 _)).ip j.l2
    exact ge_of_tendsto' ((((l.pow 2).mul_const _).sub (((l.const_mul 2).mul_const _).mul (j.form t.jet.jc g E))).add
      ((j.form j g E).const_mul _)) ih

lemma bound_iff {g E : ℝ} : Bound N g E ↔ ∀ ψ : Sp (N + 1) → ℝ, Test ψ → ∫ x, ψ x ^ 2 = 1 → 0 ≤ form g E ψ ψ := by
  refine ⟨fun h ψ t _ => h ψ t, fun h ψ t => ?_⟩
  --> h : ∀ (ψ : Sp (N + 1) → ℝ), Test ψ → ∫ (x : Sp (N + 1)), ψ x ^ 2 = 1 → 0 ≤ form g E ψ ψ
  --> ψ : Sp (N + 1) → ℝ;  t : Test ψ
  rcases (integral_nonneg fun x => sq_nonneg (ψ x) : 0 ≤ ∫ x, ψ x ^ 2).eq_or_lt with e | e
  --> e : 0 = ∫ (x : Sp (N + 1)), ψ x ^ 2
  · have := (Continuous.ae_eq_iff_eq volume (t.smooth.continuous.pow 2) continuous_zero).1
      ((integral_eq_zero_iff_of_nonneg (fun x => sq_nonneg (ψ x)) t.jet.l2.integrable_sq).1 e.symm)
    --> this : ψ ^ 2 = 0
    have z := form_lin t t g E 0 0
    --> z : (form g E (fun x => 0 * ψ x + 0 * ψ x) fun x => 0 * ψ x + 0 * ψ x) = 0 ^ 2 * form g E ψ ψ + 2 * 0 * 0 * form g E ψ ψ + 0 ^ 2 * form g E ψ ψ
    rw [show (fun x => 0 * ψ x + 0 * ψ x) = ψ from funext fun x => by simp [show ψ x = 0 from pow_eq_zero_iff two_ne_zero |>.1 (congrFun this x)]] at z
    --> z : form g E ψ ψ = 0 ^ 2 * form g E ψ ψ + 2 * 0 * 0 * form g E ψ ψ + 0 ^ 2 * form g E ψ ψ
    linarith
  --> e : 0 < ∫ (x : Sp (N + 1)), ψ x ^ 2
  · have := h _ (t.lin t (√(∫ x, ψ x ^ 2))⁻¹ 0) (by simp [mul_pow, integral_const_mul, e.le, e.ne'])
    --> this : 0 ≤ form g E (fun x => (√(∫ (x : Sp (N + 1)), ψ x ^ 2))⁻¹ * ψ x + 0 * ψ x) fun x => (√(∫ (x : Sp (N + 1)), ψ x ^ 2))⁻¹ * ψ x + 0 * ψ x
    rw [form_lin t t] at this
    --> this : 0 ≤ (√(∫ (x : Sp (N + 1)), ψ x ^ 2))⁻¹ ^ 2 * form g E ψ ψ + 2 * (√(∫ (x : Sp (N + 1)), ψ x ^ 2))⁻¹ * 0 * form g E ψ ψ + 0 ^ 2 * form g E ψ ψ
    simpa [e.le, e] using this

def bulk (f g : Fam N) : ℝ := ∑ k, ip (mu N N) (f k) (g k)
def walls (f g : Fam N) : ℝ := ∑ l : Fin N, ip (mu N l) (f l.castSucc) (g l.castSucc)

/-- `(H - E) φ` is `r` in the chambers and `s` on the walls. -/
def Resid (g E : ℝ) (φ : Sp (N + 1) → ℝ) (r s : Fam N) : Prop :=
  ∀ ψ u, Rep ψ u → Jet ψ → Comp u → (∀ k, Nice (u k)) → form g E φ ψ = jac N * (bulk r u + walls s u)

/-- If only one Birman–Schwinger eigenvalue can reach 1, then a Schur complement on the vector `φ` decides whether it does. -/
theorem top_vector {g g' E ρ : ℝ} {f r s : Fam N} (hg : g < g') (hE : E < ρ) (gap : Gap N g' ρ)
    (rep : Rep φ f) (cf : Comp f) (n : ∀ k, Nice (f k)) (rq : ∀ k, Sq (r k)) (sq : ∀ k, Sq (s k)) (res : Resid g E φ r s)
    (low : bulk r f + walls s f < (ρ - E) * bulk f f)
    (schur : bulk r r / (ρ - E) + walls s s / (g' - g) ≤ bulk r f + walls s f) : Bound N g E := fun ψ t => by
  --> ⊢ 0 ≤ form g E ψ ψ
  obtain ⟨J, cl⟩ := rep.cl n
  --> J : Jet φ;  cl : Cl φ
  have sp : ∀ a b : Sp (N + 1) → ℝ, form g' ρ a b = form g E a b - (ρ - E) * ip volume a b - (g' - g) * vv a b := fun a b => by
    --> a b : Sp (N + 1) → ℝ  ⊢ form g' ρ a b = form g E a b - (ρ - E) * ip volume a b - (g' - g) * vv a b
    unfold form; /-> ⊢ hh a b - g' * vv a b - ρ * ip volume a b = hh a b - g * vv a b - E * ip volume a b - (ρ - E) * ip volume a b - (g' - g) * vv a b -/ ring
  have p := sub_pos.2 hE; have q := sub_pos.2 hg; have j := jac_pos (N := N)
  --> p : 0 < ρ - E;  q : 0 < g' - g;  j : 0 < jac N
  generalize ρ - E = α, g' - g = β at *
  --> α β : ℝ;  low : bulk r f + walls s f < α * bulk f f
  --> schur : bulk r r / α + walls s s / β ≤ bulk r f + walls s f
  --> sp : ∀ (a b : Sp (N + 1) → ℝ), form g' ρ a b = form g E a b - α * ip volume a b - β * vv a b
  --> p : 0 < α;  q : 0 < β
  by_cases z : ell ψ = 0
  --> z : ell ψ = 0
  · have := gap ψ t z
    --> this : 0 ≤ form g' ρ ψ ψ
    rw [sp] at this
    --> this : 0 ≤ form g E ψ ψ - α * ip volume ψ ψ - β * vv ψ ψ
    nlinarith [ip_nonneg (μ := volume) ψ, vv_nonneg t]
  --> z : ¬ell ψ = 0
  have A := cl.gap gap t
  --> A : 0 ≤ ell φ ^ 2 * form g' ρ ψ ψ - 2 * ell φ * ell ψ * form g' ρ φ ψ + ell ψ ^ 2 * form g' ρ φ φ
  generalize ell φ = a, ell ψ = b at *
  --> a b : ℝ;  z : ¬b = 0
  --> A : 0 ≤ a ^ 2 * form g' ρ ψ ψ - 2 * a * b * form g' ρ φ ψ + b ^ 2 * form g' ρ φ φ
  have ff : form g' ρ φ φ = jac N * (bulk r f + walls s f - α * bulk f f - β * walls f f) := by
    rw [sp, res φ f rep J cf n, rep.nn rep J J, rep.vv rep J J n n cf cf]; simp only [bulk, walls]; /-> ⊢ jac N * (∑ k, ip (mu N N) (r k) (f k) + ∑ l, ip (mu N ↑l) (s l.castSucc) (f l.castSucc)) - α * (jac N * ∑ k, ip (mu N N) (f k) (f k)) - β * (jac N * ∑ l, ip (mu N ↑l) (f l.castSucc) (f l.castSucc)) = jac N * (∑ k, ip (mu N N) (r k) (f k) + ∑ l, ip (mu N ↑l) (s l.castSucc) (f l.castSucc) - α * ∑ k, ip (mu N N) (f k) (f k) - β * ∑ l, ip (mu N ↑l) (f l.castSucc) (f l.castSucc)) -/ ring
  have a0 : a ≠ 0 := by
    rintro rfl
    --> A : 0 ≤ 0 ^ 2 * form g' ρ ψ ψ - 2 * 0 * b * form g' ρ φ ψ + b ^ 2 * form g' ρ φ φ  ⊢ False
    have : 0 ≤ walls f f := sum_nonneg fun _ _ => ip_nonneg _
    have : form g' ρ φ φ < 0 := ff ▸ mul_neg_of_pos_of_neg j (by nlinarith)
    nlinarith [sq_pos_of_ne_zero z]
  obtain ⟨u, ru, cu, nu⟩ := t.rep
  --> u : Fam N;  ru : Rep ψ u;  cu : Comp u;  nu : ∀ (k : Fin (N + 1)), Nice (u k)
  have B : 0 ≤ (b / α) ^ 2 * bulk r r + (-b) ^ 2 * bulk f f + a ^ 2 * bulk u u + 2 * (b / α) * -b * bulk r f +
      2 * (b / α) * a * bulk r u + 2 * -b * a * bulk f u := by
    simp only [bulk, mul_sum, ← sum_add_distrib]
    --> ⊢ 0 ≤ ∑ x, ((b / α) ^ 2 * ip (mu N N) (r x) (r x) + (-b) ^ 2 * ip (mu N N) (f x) (f x) + a ^ 2 * ip (mu N N) (u x) (u x) + 2 * (b / α) * -b * ip (mu N N) (r x) (f x) + 2 * (b / α) * a * ip (mu N N) (r x) (u x) + 2 * -b * a * ip (mu N N) (f x) (u x))
    exact sum_nonneg fun k _ => ip_three (rq k N) ((n k).sq N) ((nu k).sq N) _ _ _
  have W : 0 ≤ (b / β) ^ 2 * walls s s + (-b) ^ 2 * walls f f + a ^ 2 * walls u u + 2 * (b / β) * -b * walls s f +
      2 * (b / β) * a * walls s u + 2 * -b * a * walls f u := by
    simp only [walls, mul_sum, ← sum_add_distrib]
    --> ⊢ 0 ≤ ∑ x, ((b / β) ^ 2 * ip (mu N ↑x) (s x.castSucc) (s x.castSucc) + (-b) ^ 2 * ip (mu N ↑x) (f x.castSucc) (f x.castSucc) + a ^ 2 * ip (mu N ↑x) (u x.castSucc) (u x.castSucc) + 2 * (b / β) * -b * ip (mu N ↑x) (s x.castSucc) (f x.castSucc) + 2 * (b / β) * a * ip (mu N ↑x) (s x.castSucc) (u x.castSucc) + 2 * -b * a * ip (mu N ↑x) (f x.castSucc) (u x.castSucc))
    exact sum_nonneg fun k _ => ip_three (sq _ _) ((n _).sq _) ((nu _).sq _) _ _ _
  rw [ff, sp, sp, res ψ u ru t.jet cu nu, rep.nn ru J t.jet, rep.vv ru J t.jet n nu cf cu, ru.nn ru t.jet t.jet,
    ru.vv ru t.jet t.jet nu nu cu cu, ← bulk, ← bulk, ← walls, ← walls] at A
  --> A : 0 ≤ a ^ 2 * (form g E ψ ψ - α * (jac N * bulk u u) - β * (jac N * walls u u)) - 2 * a * b * (jac N * (bulk r u + walls s u) - α * (jac N * bulk f u) - β * (jac N * walls f u)) + b ^ 2 * (jac N * (bulk r f + walls s f - α * bulk f f - β * walls f f))
  refine nonneg_of_mul_nonneg_right (a := a ^ 2) ?_ (by positivity)
  --> ⊢ 0 ≤ a ^ 2 * form g E ψ ψ
  refine (add_nonneg A (mul_nonneg j.le (add_nonneg (add_nonneg (mul_nonneg p.le B) (mul_nonneg q.le W))
    (mul_nonneg (sq_nonneg b) (sub_nonneg.2 schur))))).trans_eq ?_
  field_simp; ring

end BS
end

/-! ## The numerical matrix is the Birman–Schwinger operator's low block -/
noncomputable section
namespace BS
open Finset Numerics

lemma origin_eq (n : ℕ) : origin n = tt n := by
  induction n using Nat.twoStepInduction with
  --> ⊢ origin 0 = tt 0
  | zero => rw [origin, tt0]; /-> ⊢ (if 0 = 0 then 1 / √Real.pi else if 0 = 1 then 0 else (↑0 - 1) / ↑0 * origin (0 - 2)) = 1 / √Real.pi -/ simp
  --> ⊢ origin 1 = tt 1
  | one => rw [origin, tt1]; /-> ⊢ (if 1 = 0 then 1 / √Real.pi else if 1 = 1 then 0 else (↑1 - 1) / ↑1 * origin (1 - 2)) = 0 -/ simp
  --> a : origin n = tt n;  a✝ : origin (n + 1) = tt (n + 1)  ⊢ origin (n + 2) = tt (n + 2)
  | more n a _ => rw [origin, tt2, if_neg (by omega), if_neg (by omega), Nat.add_sub_cancel, a]; push_cast; /-> ⊢ (↑n + 2 - 1) / (↑n + 2) * tt n = (↑n + 1) / (↑n + 2) * tt n -/ ring

lemma density_eq (n : ℕ) : Numerics.density n = dR n := by simp only [Numerics.density, dR, origin_eq]

lemma overlap_eq (m n i : ℕ) : overlap m n i = CC i n m := by
  have a : ∀ i, overlap00 i = CC i 0 0 := two_ind (by rw [overlap00, CC_0, origin_eq]; simp) fun i _ b => by
    --> x✝ : overlap00 i = CC i 0 0;  b : overlap00 (i - 1) = CC (i - 1) 0 0
    --> ⊢ overlap00 (i + 1) = CC (i + 1) 0 0
    rw [overlap00, if_neg (by omega), Nat.cast_succ, div_eq_iff (sne i), mul_comm (CC _ _ _), CC_i]; /-> ⊢ -√↑(i + 1 - 1) * overlap00 (i + 1 - 2) / 2 = (√↑0 * CC i (0 - 1) 0 - √↑i * CC (i - 1) 0 0) / 2 + √2 / 2 * √↑0 * CC i 0 (0 - 1) -/ simp [b]
  have b : ∀ n i, overlap0 n i = CC i n 0 := two_ind (fun i => by rw [overlap0]; simp [a]) fun n a b i => by
    --> a : ∀ (i : ℕ), overlap0 n i = CC i n 0;  b : ∀ (i : ℕ), overlap0 (n - 1) i = CC i (n - 1) 0
    --> ⊢ overlap0 (n + 1) i = CC i (n + 1) 0
    rw [overlap0, if_neg (by omega), Nat.cast_succ, div_eq_iff (sne n), mul_comm (CC _ _ _), CC_n]; /-> ⊢ (√↑i * overlap0 (n + 1 - 1) (i - 1) - √↑(n + 1 - 1) * overlap0 (n + 1 - 2) i) / 2 = (√↑i * CC (i - 1) n 0 - √↑n * CC i (n - 1) 0) / 2 + √2 / 2 * √↑0 * CC i n (0 - 1) -/ simp [a, b]
  induction m generalizing n i with
  --> ⊢ overlap 0 n i = CC i n 0
  | zero => rw [overlap]; /-> ⊢ (if 0 = 0 then overlap0 n i else root 2 / 2 * (root i * overlap (0 - 1) n (i - 1) + root n * overlap (0 - 1) (n - 1) i) / root 0) = CC i n 0 -/ simp [b]
  | succ m ih =>
    --> ih : ∀ (n i : ℕ), overlap m n i = CC i n m  ⊢ overlap (m + 1) n i = CC i n (m + 1)
    rw [overlap, if_neg (by omega)]; simp only [root]
    --> ⊢ √↑2 / 2 * (√↑i * overlap (m + 1 - 1) n (i - 1) + √↑n * overlap (m + 1 - 1) (n - 1) i) / √↑(m + 1) = CC i n (m + 1)
    rw [Nat.cast_succ m, div_eq_iff (sne m), mul_comm (CC _ _ _), CC_m]; /-> ⊢ … = √2 / 2 * (√↑i * CC (i - 1) n m + √↑n * CC i (n - 1) m) -/ simp [ih]

def conf (s : ℕ) : Finset ℕ := (range orbitals).filter (has s · = 1)
lemma has_eq (s n : ℕ) : has s n = if n ∈ conf s then 1 else 0 := by simp [conf, has]
lemma has_one (s n : ℕ) : has s n = 1 ↔ n ∈ conf s := by simp [has_eq]
lemma conf_lt {s n : ℕ} (h : n ∈ conf s) : n < orbitals := mem_range.1 (mem_filter.1 h).1
lemma total_eq (s : ℕ) : Numerics.total s = en (conf s) := (sum_filter _ _).symm
lemma level_eq (s : ℕ) : level s = en (conf s) := total_eq s
lemma sign_eq (s n : ℕ) : Numerics.sign s n = sg n (conf s) := by simp only [Numerics.sign, sg, has_one]

lemma differ {A B : Finset ℕ} {M : ℕ} {a b : ℕ → ℕ} (ha : ∀ j, a j = if j ∈ A then 1 else 0) (hb : ∀ j, b j = if j ∈ B then 1 else 0)
    (lA : ∀ j ∈ A, j < M) (lB : ∀ j ∈ B, j < M) : ∑ j ∈ range M, (if a j = b j then 0 else 1) = 0 ↔ A = B := by
  rw [sum_eq_zero_iff, Finset.ext_iff]
  --> ⊢ (∀ i ∈ range M, (if a i = b i then 0 else 1) = 0) ↔ ∀ (a : ℕ), a ∈ A ↔ a ∈ B
  exact forall_congr' fun j => by have := lA j; have := lB j; rw [ha, hb, mem_range]; /-> j : ℕ;  this✝ : j ∈ A → j < M;  this : j ∈ B → j < M  ⊢ j < M → (if (if j ∈ A then 1 else 0) = if j ∈ B then 1 else 0 then 0 else 1) = 0 ↔ (j ∈ A ↔ j ∈ B) -/ grind

lemma lists_of {o n k c : ℕ} (h : Numerics.complete o n k c = 1) : Lists k c orbitals n fun s => conf (o + s) := by
  obtain ⟨h1, h2, h3, h4⟩ := (Ne.ite_eq_left_iff one_ne_zero).1 h
  --> h1 : c ≤ ∑ j ∈ range k, j ∨ 0 < n ∧ total o ≤ ∑ j ∈ range k, j
  --> h2 : ∀ s < n, ∑ j ∈ range orbitals, has (o + s) j = k ∧ total (o + s) < c
  --> h3 : ∀ s < n, ∀ t < n, s = t ∨ 0 < ∑ j ∈ range orbitals, if has (o + s) j = has (o + t) j then 0 else 1
  --> h4 : ∀ s < n, ∀ j < orbitals, has (o + s) j ≠ 1 ∨ has (o + s) (j + 1) = 1 ∨ c ≤ total (o + s) + 1 ∨ raised (o + s) j < n ∧ ∀ i < orbitals + 1, has (o + raised (o + s) j) i = if i = j + 1 then 1 else if i = j then 0 else has (o + s) i
  simp only [total_eq] at h1 h2 h4
  --> h1 : c ≤ ∑ j ∈ range k, j ∨ 0 < n ∧ en (conf o) ≤ ∑ j ∈ range k, j
  --> h2 : ∀ s < n, ∑ j ∈ range orbitals, has (o + s) j = k ∧ en (conf (o + s)) < c
  --> h4 : ∀ s < n, ∀ j < orbitals, has (o + s) j ≠ 1 ∨ has (o + s) (j + 1) = 1 ∨ c ≤ en (conf (o + s)) + 1 ∨ …
  have card : ∀ s < n, #(conf (o + s)) = k := fun s hs => by
    --> s : ℕ;  hs : s < n  ⊢ #(conf (o + s)) = k
    rw [← (h2 s hs).1, conf, card_filter]; /-> ⊢ (∑ i ∈ range orbitals, if has (o + s) i = 1 then 1 else 0) = ∑ j ∈ range orbitals, has (o + s) j -/ exact sum_congr rfl fun j _ => by simp only [has_one]; /-> j : ℕ;  x✝ : j ∈ range orbitals  ⊢ (if j ∈ conf (o + s) then 1 else 0) = has (o + s) j -/ rw [has_eq]
  refine ⟨fun s hs => ⟨filter_subset _ _, card s hs, (h2 s hs).2⟩,
    fun s hs t ht e => (h3 s hs t ht).resolve_right (by simp [has_eq, e]), fun T => ?_⟩
  --> T : Finset ℕ  ⊢ #T = k → en T < c → ∃ s < n, conf (o + s) = T
  induction T using (measure en).wf.induction with | _ T ih
  --> ih : ∀ (y : Finset ℕ), WellFoundedRelation.rel y T → #y = k → en y < c → ∃ s < n, conf (o + s) = y
  intro hk hc
  --> hk : #T = k;  hc : en T < c
  by_cases e : ∃ j, j ∉ T ∧ j + 1 ∈ T
  --> e : ∃ j ∉ T, j + 1 ∈ T
  · obtain ⟨j, a, b⟩ := e
    --> j : ℕ;  a : j ∉ T;  b : j + 1 ∈ T
    have a' : j ∉ T.erase (j + 1) := by simp [a]
    have e1 := en_insert a'; have e2 := en_erase b
    --> e1 : en (insert j (T.erase (j + 1))) = en (T.erase (j + 1)) + j
    --> e2 : en (T.erase (j + 1)) + (j + 1) = en T
    obtain ⟨s, hs, e⟩ := ih (insert j (T.erase (j + 1))) (show en _ < en T by omega)
      (by rw [card_insert_of_notMem a', card_erase_add_one b, hk]) (by omega)
    --> s : ℕ;  hs : s < n;  e : conf (o + s) = insert j (T.erase (j + 1))
    have m : j ∈ conf (o + s) := by simp [e]
    obtain ⟨l, r⟩ := (((h4 s hs j (conf_lt m)).resolve_left (not_not.2 ((has_one _ _).2 m))).resolve_left
      (by simp [has_one, e])).resolve_left (by rw [e]; /-> ⊢ ¬c ≤ en (insert j (T.erase (j + 1))) + 1 -/ omega)
    --> l : raised (o + s) j < n
    --> r : ∀ i < orbitals + 1, has (o + raised (o + s) j) i = if i = j + 1 then 1 else if i = j then 0 else has (o + s) i
    refine ⟨_, l, Finset.ext fun i => ?_⟩
    --> i : ℕ  ⊢ i ∈ conf (o + raised (o + s) j) ↔ i ∈ T
    have r := r i; have := conf_lt m; have := @conf_lt (o + s) i; have := @conf_lt (o + raised (o + s) j) i
    --> r : i < orbitals + 1 → has (o + raised (o + s) j) i = if i = j + 1 then 1 else if i = j then 0 else has (o + s) i
    --> this✝¹ : j < orbitals;  this✝ : i ∈ conf (o + s) → i < orbitals
    --> this : i ∈ conf (o + raised (o + s) j) → i < orbitals
    simp only [has_eq, e, mem_insert, mem_erase] at *
    --> h3 : ∀ s < n, ∀ t < n, s = t ∨ 0 < ∑ x ∈ range orbitals, if (if x ∈ conf (o + s) then 1 else 0) = if x ∈ conf (o + t) then 1 else 0 then 0 else 1
    --> h2 : ∀ s < n, (∑ x ∈ range orbitals, if x ∈ conf (o + s) then 1 else 0) = k ∧ en (conf (o + s)) < c
    --> h4 : ∀ s < n, ∀ j < orbitals, (if j ∈ conf (o + s) then 1 else 0) ≠ 1 ∨ (if j + 1 ∈ conf (o + s) then 1 else 0) = 1 ∨ c ≤ en (conf (o + s)) + 1 ∨ raised (o + s) j < n ∧ ∀ i < orbitals + 1, (if i ∈ conf (o + raised (o + s) j) then 1 else 0) = if i = j + 1 then 1 else if i = j then 0 else if i ∈ conf (o + s) then 1 else 0
    --> a' : ¬(j ≠ j + 1 ∧ j ∈ T);  e : True;  m : True ∨ j ≠ j + 1 ∧ j ∈ T
    --> r✝ : ∀ i < orbitals + 1, (if i ∈ conf (o + raised (o + s) j) then 1 else 0) = if i = j + 1 then 1 else if i = j then 0 else if i = j ∨ i ≠ j + 1 ∧ i ∈ T then 1 else 0
    --> r : i < orbitals + 1 → (if i ∈ conf (o + raised (o + s) j) then 1 else 0) = if i = j + 1 then 1 else if i = j then 0 else if i = j ∨ i ≠ j + 1 ∧ i ∈ T then 1 else 0
    --> this : i = j ∨ i ≠ j + 1 ∧ i ∈ T → i < orbitals
    clear h1 h2 h3 h4 ih h card
    grind
  --> e : ¬∃ j ∉ T, j + 1 ∈ T
  · have dn : ∀ j ∈ T, range (j + 1) ⊆ T := fun j => by
      --> j : ℕ  ⊢ j ∈ T → range (j + 1) ⊆ T
      induction j with
      --> ⊢ 0 ∈ T → range (0 + 1) ⊆ T
      | zero => simp
      --> ih : j ∈ T → range (j + 1) ⊆ T  ⊢ j + 1 ∈ T → range (j + 1 + 1) ⊆ T
      | succ j ih => exact fun h => range_add_one ▸ insert_subset h (ih (by_contra fun q => e ⟨j, q, h⟩))
    obtain rfl : T = range k := eq_of_subset_of_card_le (fun j h => by simpa [hk] using card_le_card (dn j h)) (by simp [hk])
    --> ⊢ ∃ s < n, conf (o + s) = range k
    obtain ⟨a, b⟩ := h1.resolve_left (not_le.2 hc)
    --> a : 0 < n;  b : en (conf o) ≤ ∑ j ∈ range k, j
    have := (en_min (conf (o + 0))).2
    --> this : en (conf (o + 0)) ≤ en (range #(conf (o + 0))) → conf (o + 0) = range #(conf (o + 0))
    rw [card 0 a] at this
    --> this : en (conf (o + 0)) ≤ en (range k) → conf (o + 0) = range k
    exact ⟨0, a, this b⟩

lemma series {a u U : ℕ → ℝ} {R : ℕ} {c : ℝ} (c0 : 0 < c) (a0 : ∀ r, 0 ≤ a r) (u0 : ∀ r, 0 ≤ u r) (U0 : ∀ r, 0 ≤ U r)
    (h : ∀ r, R ≤ r → a r * u r ≤ (U r - U (r + 1)) / c) (n : ℕ) :
    ∑ r ∈ range n, a r * u r ≤ ∑ r ∈ range R, a r * u r + U R / c := by
  have : ∀ n, R ≤ n → ∑ r ∈ range n, a r * u r + U n / c ≤ ∑ r ∈ range R, a r * u r + U R / c :=
    Nat.le_induction le_rfl fun n l ih => by rw [sum_range_succ]; /-> l : R ≤ n;  ih : ∑ r ∈ range n, a r * u r + U n / c ≤ ∑ r ∈ range R, a r * u r + U R / c  ⊢ ∑ x ∈ range n, a x * u x + a n * u n + U (n + 1) / c ≤ ∑ r ∈ range R, a r * u r + U R / c -/ linear_combination ih + h n l
  exact le_trans (le_add_of_le_of_nonneg (sum_le_sum_of_subset_of_nonneg (range_mono (le_max_left n R))
    fun r _ _ => mul_nonneg (a0 r) (u0 r)) (div_nonneg (U0 _) c0.le)) (this _ (le_max_right _ _))

lemma certificate (h : Facts) : Monotone aside ∧ ∃ C : Cert (N - 1) quanta, C.cut = cut ∧ C.L0 = bottom ∧ C.ns = sets ∧ C.p = pairs ∧
    C.S = conf ∧ C.W = reserved ∧ C.diag C.Λ = rest 0 ∧ ∀ a < sets * pairs, ∀ b, C.K a b = kernel a b := by
  obtain ⟨-, comp, wide, bt, ct, -, ts, s0, sl, gr, inc, pos, pos2⟩ := h.1
  --> comp : Numerics.complete 0 sets (N - 1) cut = 1;  wide : ∀ s < sets, top ≤ level s + pairs
  --> bt : bottom ≤ top;  ct : cut ≤ top;  ts : top ≤ cut + steps;  s0 : 0 ≤ share 0
  --> sl : 0 ≤ Numerics.slope;  gr : 0 < growth
  --> inc : ∀ j < steps, share j ≤ share (j + 1) ∧ share (j + 1) ≤ share j + 1
  --> pos : ∀ j < top - bottom + 1, 0 < ↑(bottom + j) - quanta - reserved (bottom + j)
  --> pos2 : 0 < ↑top - quanta - reserved (cut + orbitals)
  have g1 : growth ≤ 1 - Numerics.slope := min_le_left _ _
  have g2 : growth ≤ _ := min_le_right _ _
  --> g2 : growth ≤ (↑(cut + steps) - quanta - share steps) / ↑(cut + steps + 2)
  have step : ∀ j, aside j ≤ aside (j + 1) ∧ aside (j + 1) ≤ aside j + 1 := fun j => by
    --> j : ℕ  ⊢ aside j ≤ aside (j + 1) ∧ aside (j + 1) ≤ aside j + 1
    rcases lt_or_ge j steps with l | l
    --> l : j < steps
    · simpa [aside, l.le, Nat.succ_le_of_lt l] using inc j l
    --> l : steps ≤ j
    · simp only [aside, min_eq_right l, min_eq_right (l.trans j.le_succ), Nat.sub_add_comm l, Nat.cast_succ]
      --> ⊢ share steps + Numerics.slope * ↑(j - steps) ≤ share steps + Numerics.slope * (↑(j - steps) + 1) ∧ share steps + Numerics.slope * (↑(j - steps) + 1) ≤ share steps + Numerics.slope * ↑(j - steps) + 1
      constructor <;> linarith
  have wm : Monotone aside := monotone_nat_of_le_succ fun j => (step j).1
  have Wm : Monotone reserved := fun a b l => by
    --> a b : ℕ;  l : a ≤ b  ⊢ reserved a ≤ reserved b
    unfold reserved; split_ifs
    --> h✝¹ : a < cut;  h✝ : b < cut  ⊢ 0 ≤ 0
    · rfl
    --> h✝¹ : a < cut;  h✝ : ¬b < cut  ⊢ 0 ≤ aside (b - cut)
    · exact le_trans (by simpa [aside]) (wm (Nat.zero_le _))
    --> h✝¹ : ¬a < cut;  h✝ : b < cut  ⊢ aside (a - cut) ≤ 0
    · omega
    --> h✝¹ : ¬a < cut;  h✝ : ¬b < cut  ⊢ aside (a - cut) ≤ aside (b - cut)
    · exact wm (by omega)
  have dm : ∀ a, top ≤ a → ∀ b, a ≤ b → a - quanta - reserved a ≤ b - quanta - reserved b := fun a l =>
    Nat.le_induction le_rfl fun b k ih => ih.trans (by
      --> a : ℕ;  l : top ≤ a;  b : ℕ;  k : a ≤ b;  ih : ↑a - quanta - reserved a ≤ ↑b - quanta - reserved b
      --> ⊢ ↑b - quanta - reserved b ≤ ↑(b + 1) - quanta - reserved (b + 1)
      rw [reserved, reserved, if_neg (by omega), if_neg (by omega), Nat.sub_add_comm (by omega), Nat.cast_succ]
      --> ⊢ ↑b - quanta - aside (b - cut) ≤ ↑b + 1 - quanta - aside (b - cut + 1)
      linarith [(step (b - cut)).2])
  have ps : ∀ L, bottom ≤ L → 0 < L - quanta - reserved L := fun L l => by
    --> L : ℕ;  l : bottom ≤ L  ⊢ 0 < ↑L - quanta - reserved L
    have := pos (min L top - bottom) (by omega)
    --> this : 0 < ↑(bottom + (min L top - bottom)) - quanta - reserved (bottom + (min L top - bottom))
    rw [Nat.add_sub_cancel' (by omega)] at this
    --> this : 0 < ↑(min L top) - quanta - reserved (min L top)
    rcases le_total L top with k | k
    --> k : L ≤ top
    · rwa [min_eq_left k] at this
    --> k : top ≤ L
    · rw [min_eq_right k] at this; /-> this : 0 < ↑top - quanta - reserved top -/ exact this.trans_le (dm _ le_rfl _ k)
  have lists := lists_of comp
  --> lists : Lists (N - 1) cut orbitals sets fun s => conf (0 + s)
  simp only [zero_add] at lists
  --> lists : Lists (N - 1) cut orbitals sets fun s => conf s
  let C : Cert (N - 1) quanta := ⟨cut, orbitals, top, bottom, sets, pairs, conf, reserved,
    fun m => (∑ r ∈ range (cut + steps), tt r * far (m + r) + (tt (cut + steps) + tt (cut + steps + 1)) / growth) / √2,
    lists, fun s hs => level_eq s ▸ wide s hs, Wm, ps, bt, pos2, fun m n => by
      --> m n : ℕ
      --> ⊢ (∑ r ∈ range n, tt r / √2 * if top ≤ m + r then 1 / (↑(m + r) - quanta - reserved (m + r)) else 0) ≤ (∑ r ∈ range (cut + steps), tt r * far (min m top + r) + (tt (cut + steps) + tt (cut + steps + 1)) / growth) / √2
      simp only [div_mul_eq_mul_div, ← sum_div]
      --> ⊢ (∑ i ∈ range n, tt i * if top ≤ m + i then 1 / (↑(m + i) - quanta - reserved (m + i)) else 0) / √2 ≤ …
      have f0 : ∀ L, 0 ≤ far L := fun L => by
        --> L : ℕ  ⊢ 0 ≤ far L
        unfold far; split_ifs; /-> h✝ : top ≤ L  ⊢ 0 ≤ 1 / (↑L - quanta - reserved L) -/ exacts [(one_div_pos.2 (ps L (by omega))).le, le_rfl]
      refine div_le_div_of_nonneg_right (le_trans (sum_le_sum fun r _ => mul_le_mul_of_nonneg_left ?_ (tt_nonneg r))
        (series (U := fun r => tt r + tt (r + 1)) gr tt_nonneg (fun r => f0 (min m top + r))
          (fun r => add_nonneg (tt_nonneg _) (tt_nonneg _)) (fun r l => ?_) n)) (by positivity)
      --> r : ℕ;  x✝ : r ∈ range n
      --> ⊢ (if top ≤ m + r then 1 / (↑(m + r) - quanta - reserved (m + r)) else 0) ≤ far (min m top + r)
      · rcases le_total m top with k | k
        --> k : m ≤ top
        · rw [min_eq_left k, far]
        --> k : top ≤ m
        · rw [min_eq_right k, far, if_pos (by omega), if_pos (by omega)]
          --> ⊢ 1 / (↑(m + r) - quanta - reserved (m + r)) ≤ 1 / (↑(top + r) - quanta - reserved (top + r))
          exact one_div_le_one_div_of_le (ps _ (by omega)) (dm _ (by omega) _ (by omega))
      --> r : ℕ;  l : cut + steps ≤ r
      --> ⊢ tt r * far (min m top + r) ≤ (tt r + tt (r + 1) - (tt (r + 1) + tt (r + 1 + 1))) / growth
      · generalize min m top = m
        --> ⊢ tt r * far (m + r) ≤ (tt r + tt (r + 1) - (tt (r + 1) + tt (r + 1 + 1))) / growth
        rw [show (tt r + tt (r + 1) - (tt (r + 1) + tt (r + 1 + 1))) / growth = tt r * (1 / (growth * (r + 2))) by
          rw [tt2]; field_simp; ring, far, if_pos (by omega)]
        --> ⊢ tt r * (1 / (↑(m + r) - quanta - reserved (m + r))) ≤ tt r * (1 / (growth * (↑r + 2)))
        refine mul_le_mul_of_nonneg_left (one_div_le_one_div_of_le (by positivity) ?_) (tt_nonneg r)
        --> ⊢ growth * (↑r + 2) ≤ ↑(m + r) - quanta - reserved (m + r)
        obtain ⟨x, rfl⟩ := Nat.exists_eq_add_of_le l
        --> x : ℕ;  l : cut + steps ≤ cut + steps + x
        --> ⊢ growth * (↑(cut + steps + x) + 2) ≤ ↑(m + (cut + steps + x)) - quanta - reserved (m + (cut + steps + x))
        rw [reserved, if_neg (by omega), aside, min_eq_right (by omega), show m + (cut + steps + x) - cut - steps = m + x by omega]
        --> ⊢ growth * (↑(cut + steps + x) + 2) ≤ ↑(m + (cut + steps + x)) - quanta - (share steps + Numerics.slope * ↑(m + x))
        rw [le_div_iff₀ (by positivity)] at g2
        --> g2 : growth * ↑(cut + steps + 2) ≤ ↑(cut + steps) - quanta - share steps
        push_cast at g2 ⊢
        --> g2 : growth * (↑cut + ↑steps + 2) ≤ ↑cut + ↑steps - quanta - share steps
        --> ⊢ growth * (↑cut + ↑steps + ↑x + 2) ≤ ↑m + (↑cut + ↑steps + ↑x) - quanta - (share steps + Numerics.slope * (↑m + ↑x))
        linear_combination g2 + (m + x : ℝ) * g1 + (m : ℝ) * gr.le⟩
  have dg : ∀ l, C.diag l = rest (top - l) := fun l => by
    --> l : ℕ  ⊢ C.diag l = rest (top - l)
    simp only [Cert.diag, C, rest, origin_eq, density_eq, Rr, show top - (top - l) = min l top by omega]
  refine ⟨wm, C, rfl, rfl, rfl, rfl, rfl, rfl, (dg top).trans (by simp), fun a ha b => ?_⟩
  --> a : ℕ;  ha : a < sets * pairs;  b : ℕ
  rw [Cert.K, kernel, dg, level_eq]; congr 1
  --> ⊢ Kf C.Λ C.G' (C.S (a / C.p)) (a % C.p) (C.S (b / C.p)) (b % C.p) = near (a / pairs) (a % pairs) (b / pairs) (b % pairs)
  have w := wide _ (dlt ha).1
  --> w : top ≤ level (a / pairs) + pairs
  change Kf top C.G' (conf (a / pairs)) (a % pairs) (conf (b / pairs)) (b % pairs) = _
  --> ⊢ Kf top C.G' (conf (a / pairs)) (a % pairs) (conf (b / pairs)) (b % pairs) = …
  generalize a / pairs = s, b / pairs = t at *
  --> s t : ℕ;  w : top ≤ level s + pairs
  --> ⊢ Kf top C.G' (conf s) (a % pairs) (conf t) (b % pairs) = near s (a % pairs) t (b % pairs)
  rw [near, ite_eq_right_iff.2 fun z => (sum_eq_zero fun n hn => by
    --> z : links s t = 0;  n : ℕ;  hn : n ∈ range pairs
    --> ⊢ (if link s t n = 1 then (fun n j => sign s n * sign t j * ∑ i ∈ range (top - (level s + n)), green s n i * overlap (a % pairs) n i * overlap (b % pairs) j i) n (level s + n - level t) else 0) = 0
    rw [if_neg (by rw [sum_eq_zero_iff.1 z n hn]; simp)]).symm, Kf, ← sum_subset (range_mono h.1.2.2.2.2.2.1) fun n _ hn => by
    --> n : ℕ;  x✝ : n ∈ range top;  hn : n ∉ range pairs
    --> ⊢ (if n ∉ conf s ∧ en (conf s) + n - en (conf t) ∉ conf t ∧ insert n (conf s) = insert (en (conf s) + n - en (conf t)) (conf t) then sg n (conf s) * sg (en (conf s) + n - en (conf t)) (conf t) * ∑ i ∈ range (top - (en (conf s) + n)), C.G' (insert n (conf s)) i * CC i n (a % pairs) * CC i (en (conf s) + n - en (conf t)) (b % pairs) else 0) = 0
    simp [show top - (en (conf s) + n) = 0 by rw [level_eq] at w; simp at hn; /-> w : top ≤ en (conf s) + pairs;  hn : pairs ≤ n -/ omega]]
  refine sum_congr rfl fun n _ => (if_ctx_congr (Iff.symm ?_) (fun q => Eq.symm ?_) fun _ => rfl).symm
  --> n : ℕ;  x✝ : n ∈ range pairs
  --> ⊢ n ∉ conf s ∧ en (conf s) + n - en (conf t) ∉ conf t ∧ insert n (conf s) = insert (en (conf s) + n - en (conf t)) (conf t) ↔ link s t n = 1
  · rw [link, same, Ne.ite_eq_left_iff one_ne_zero, level_eq, level_eq]
    --> ⊢ … ↔ has s n ≠ 1 ∧ has t (en (conf s) + n - en (conf t)) ≠ 1 ∧ (∑ j ∈ range (orbitals + n + (en (conf s) + n - en (conf t)) + 1), if (if j = n then 1 else has s j) = if j = en (conf s) + n - en (conf t) then 1 else has t j then 0 else 1) = 0
    generalize en (conf s) + n - en (conf t) = k
    --> k : ℕ
    --> ⊢ n ∉ conf s ∧ k ∉ conf t ∧ insert n (conf s) = insert k (conf t) ↔ has s n ≠ 1 ∧ has t k ≠ 1 ∧ (∑ j ∈ range (orbitals + n + k + 1), if (if j = n then 1 else has s j) = if j = k then 1 else has t j then 0 else 1) = 0
    rw [differ (A := insert n (conf s)) (B := insert k (conf t)) (fun j => by simp [has_eq, ite_or]) (fun j => by simp [has_eq, ite_or])
      (fun j h => by have := (mem_insert.1 h).imp_right conf_lt; omega) fun j h => by have := (mem_insert.1 h).imp_right conf_lt; /-> j : ℕ;  h : j ∈ insert k (conf t);  this : j = k ∨ j < orbitals  ⊢ j < orbitals + n + k + 1 -/ omega]
    --> ⊢ … ↔ has s n ≠ 1 ∧ has t k ≠ 1 ∧ insert n (conf s) = insert k (conf t)
    simp only [ne_eq, has_one]
  --> n : ℕ;  x✝ : n ∈ range pairs
  --> q : n ∉ conf s ∧ en (conf s) + n - en (conf t) ∉ conf t ∧ insert n (conf s) = insert (en (conf s) + n - en (conf t)) (conf t)
  --> ⊢ sg n (conf s) * sg (en (conf s) + n - en (conf t)) (conf t) * ∑ i ∈ range (top - (en (conf s) + n)), C.G' (insert n (conf s)) i * CC i n (a % pairs) * CC i (en (conf s) + n - en (conf t)) (b % pairs) = (fun n j => sign s n * sign t j * ∑ i ∈ range (top - (level s + n)), green s n i * overlap (a % pairs) n i * overlap (b % pairs) j i) n (level s + n - level t)
  · have : insert n (conf s) ⊆ range C.M ↔ n < orbitals := by simp [insert_subset_iff, C, conf]
    simp only [sign_eq, overlap_eq, Numerics.green, level_eq, Cert.G', en_insert q.1, this]; rfl

lemma bound_of {k : ℕ} {g z E : ℝ} {L : ℕ} (H : Fock k g z L) (hL : L ≤ en (range (k + 1))) (e : z + (k + 2) / 2 = E) :
    Bound (k + 1) g E := fun _ t => e ▸ H.bound t (.inl hL)

lemma gap_of {k : ℕ} {g z E : ℝ} {L : ℕ} (H : Fock k g z L) (hL : L ≤ en (range (k + 1)) + 1) (e : z + (k + 2) / 2 = E) :
    Gap (k + 1) g E := fun _ t z => e ▸ H.bound t (.inr ⟨hL, z⟩)

end BS
end

namespace BS
open Finset Numerics

/-- The facts say that `g K ≤ 1`. -/
theorem fock (h : Facts) : ∃ L, L ≤ en (range N) + skip ∧ Fock (N - 1) coupling quanta L := by
  obtain ⟨wm, C, e1, e2, e3, e4, -, e6, e7, e8⟩ := certificate h
  --> wm : Monotone aside;  C : Cert (N - 1) quanta;  e1 : C.cut = cut;  e2 : C.L0 = bottom
  --> e3 : C.ns = sets;  e4 : C.p = pairs;  e6 : C.W = reserved;  e7 : C.diag C.Λ = rest 0
  --> e8 : ∀ a < sets * pairs, ∀ (b : ℕ), C.K a b = kernel a b
  obtain ⟨g0, bt, st, s0, sl, hθ, hd, hK⟩ := h.2.1
  --> g0 : 0 < coupling;  bt : bottom ≤ ∑ j ∈ range N, j + skip;  st : 0 < steps;  s0 : 0 < share 0
  --> sl : 0 < Numerics.slope
  --> hθ : N = 1 ∧ 0 < cut ∨ ∑ j ∈ range steps, Numerics.density j / aside j + (Numerics.density steps + Numerics.density (steps + 1)) / min Numerics.slope (share steps / ↑(steps + 3)) ≤ 1 / coupling
  --> hd : sets = 0 ∨ rest 0 ≤ 1 / coupling
  --> hK : psd (sets * pairs) fun a b => (if a = b then 1 / coupling else 0) - kernel a b
  have w0 : ∀ j, 0 < aside j := fun j => lt_of_lt_of_le (by simpa [aside]) (wm (Nat.zero_le _))
  refine ⟨C.L0, e2 ▸ bt, birman_schwinger C g0 aside w0 wm (fun E => by rw [e1, e6, reserved]) (hθ.imp (by omega) fun hθ n => le_trans ?_ hθ)
    (by rwa [e3, e7]) fun x => ?_⟩
  --> hθ : ∑ j ∈ range steps, Numerics.density j / aside j + (Numerics.density steps + Numerics.density (steps + 1)) / min Numerics.slope (share steps / ↑(steps + 3)) ≤ 1 / coupling
  --> n : ℕ
  --> ⊢ ∑ j ∈ range n, dR j / aside j ≤ ∑ j ∈ range steps, Numerics.density j / aside j + (Numerics.density steps + Numerics.density (steps + 1)) / min Numerics.slope (share steps / ↑(steps + 3))
  · have c0 : 0 < min Numerics.slope (share steps / (steps + 3 : ℕ)) := lt_min sl (div_pos (by simpa [aside] using w0 steps) (by positivity))
    have c1 := min_le_left Numerics.slope (share steps / (steps + 3 : ℕ))
    --> c1 : min Numerics.slope (share steps / ↑(steps + 3)) ≤ Numerics.slope
    have c2 := min_le_right Numerics.slope (share steps / (steps + 3 : ℕ))
    --> c2 : min Numerics.slope (share steps / ↑(steps + 3)) ≤ share steps / ↑(steps + 3)
    generalize min Numerics.slope (share steps / (steps + 3 : ℕ)) = c at *
    --> c : ℝ
    --> hθ✝ : N = 1 ∧ 0 < cut ∨ ∑ j ∈ range steps, Numerics.density j / aside j + (Numerics.density steps + Numerics.density (steps + 1)) / c ≤ 1 / coupling
    --> hθ : … + … / c ≤ 1 / coupling;  c0 : 0 < c;  c1 : c ≤ Numerics.slope
    --> c2 : c ≤ share steps / ↑(steps + 3)  ⊢ ∑ j ∈ range n, dR j / aside j ≤ … + … / c
    simp only [density_eq, div_eq_mul_one_div (dR _) (aside _)]
    --> ⊢ ∑ x ∈ range n, dR x * (1 / aside x) ≤ ∑ x ∈ range steps, dR x * (1 / aside x) + (dR steps + dR (steps + 1)) / c
    refine series (U := fun r => dR r + dR (r + 1)) c0 dR_nonneg (fun r => (one_div_pos.2 (w0 r)).le)
      (fun r => add_nonneg (dR_nonneg _) (dR_nonneg _)) (fun r l => ?_) n
    --> r : ℕ;  l : steps ≤ r
    --> ⊢ dR r * (1 / aside r) ≤ (dR r + dR (r + 1) - (dR (r + 1) + dR (r + 1 + 1))) / c
    have a : c * (r + 3) ≤ aside r := by
      obtain ⟨x, rfl⟩ := Nat.exists_eq_add_of_le l
      --> x : ℕ;  l : steps ≤ steps + x  ⊢ c * (↑(steps + x) + 3) ≤ aside (steps + x)
      rw [le_div_iff₀ (by positivity)] at c2
      --> c2 : c * ↑(steps + 3) ≤ share steps
      rw [aside, min_eq_right l, Nat.add_sub_cancel_left]; push_cast at c2 ⊢
      --> c2 : c * (↑steps + 3) ≤ share steps  ⊢ c * (↑steps + ↑x + 3) ≤ share steps + Numerics.slope * ↑x
      linear_combination c2 + (x : ℝ) * c1
    refine (mul_le_mul_of_nonneg_left (one_div_le_one_div_of_le (by positivity) a) (dR_nonneg r)).trans ?_
    --> ⊢ dR r * (1 / (c * (↑r + 3))) ≤ (dR r + dR (r + 1) - (dR (r + 1) + dR (r + 1 + 1))) / c
    simp only [dR, Nat.add_one_ne_zero, show r ≠ 0 by omega, if_false, tt2]
    --> ⊢ (tt r + tt (r + 1)) / 2 * (1 / (c * (↑r + 3))) ≤ ((tt r + tt (r + 1)) / 2 + (tt (r + 1) + (↑r + 1) / (↑r + 2) * tt r) / 2 - ((tt (r + 1) + (↑r + 1) / (↑r + 2) * tt r) / 2 + ((↑r + 1) / (↑r + 2) * tt r + (↑(r + 1) + 1) / (↑(r + 1) + 2) * tt (r + 1)) / 2)) / c
    have := tt_nonneg r
    --> this : 0 ≤ tt r
    rw [← sub_nonneg]
    --> ⊢ 0 ≤ … - (tt r + tt (r + 1)) / 2 * (1 / (c * (↑r + 3)))
    refine le_of_le_of_eq (by positivity : 0 ≤ tt r / (2 * c * (r + 2) * (r + 3))) ?_
    --> ⊢ tt r / (2 * c * (↑r + 2) * (↑r + 3)) = …
    push_cast; field_simp; /-> ⊢ tt r * (↑r + 1 + 2) = (↑r + 3) * (((↑r + 2) * (tt r + tt (r + 1)) + ((↑r + 2) * tt (r + 1) + tt r * (↑r + 1))) * (↑r + 1 + 2) - (((↑r + 2) * tt (r + 1) + tt r * (↑r + 1)) * (↑r + 1 + 2) + (tt r * (↑r + 1) * (↑r + 1 + 2) + (↑r + 2) * tt (r + 1) * (↑r + 1 + 1)))) - (↑r + 2) * (tt r + tt (r + 1)) * (↑r + 1 + 2) -/ ring
  --> x : ℕ → ℝ
  · rw [e3, e4]
    --> ⊢ 0 ≤ ∑ a ∈ range (sets * pairs), ∑ b ∈ range (sets * pairs), …
    exact (hK x).trans_eq (sum_congr rfl fun a ha => sum_congr rfl fun b _ => by rw [e8 a (mem_range.1 ha)])

end BS

/-! ## Trial functions: polynomials in the gaps times a fixed weight, and Green's identity for them -/
noncomputable section
namespace BS
open MeasureTheory Finset Filter Topology MvPolynomial
variable {N : ℕ} {lam : ℝ}

abbrev Pol (N : ℕ) := MvPolynomial (Fin (N + 1)) ℝ

def w1 (lam : ℝ) (l : Fin (N + 1)) (x : ℝ) : ℝ :=
  Real.exp (if l = Fin.last N then -(1 / (N + 1)) / 2 * x ^ 2 else -lam / 2 * x)
def ev (lam : ℝ) (P : Pol N) (v : Sp (N + 1)) : ℝ := eval v P * ∏ l, w1 lam l (v l)
/-- The derivative, conjugated by the weight. -/
def DD (lam : ℝ) (l : Fin (N + 1)) : Module.End ℝ (Pol N) := (pderiv l).toLinearMap +
  if l = Fin.last N then (-(1 / (N + 1)) : ℝ) • LinearMap.mulLeft ℝ (X l) else (-lam / 2) • 1

@[simp] lemma ev_add (P Q : Pol N) (v) : ev lam (P + Q) v = ev lam P v + ev lam Q v := by simp [ev, add_mul]
@[simp] lemma ev_sub (P Q : Pol N) (v) : ev lam (P - Q) v = ev lam P v - ev lam Q v := by simp [ev, sub_mul]
@[simp] lemma ev_smul (r : ℝ) (P : Pol N) (v) : ev lam (r • P) v = r * ev lam P v := by simp [ev, mul_assoc]
@[simp] lemma ev_X (l) (P : Pol N) (v) : ev lam (X l * P) v = v l * ev lam P v := by simp [ev, mul_assoc]
@[simp] lemma ev_sum {ι : Type*} (s : Finset ι) (P : ι → Pol N) (v) : ev lam (∑ i ∈ s, P i) v = ∑ i ∈ s, ev lam (P i) v := by
  simp [ev, sum_mul]

lemma w1_smooth (l : Fin (N + 1)) : ContDiff ℝ (⊤ : ℕ∞) (w1 lam l) := by unfold w1; /-> ⊢ ContDiff ℝ ↑⊤ fun x => Real.exp (if l = Fin.last N then -(1 / (↑N + 1)) / 2 * x ^ 2 else -lam / 2 * x) -/ split <;> fun_prop
lemma ev_smooth (P : Pol N) : ContDiff ℝ (⊤ : ℕ∞) (ev lam P) := by
  refine ContDiff.mul ?_ (contDiff_prod fun l _ => (w1_smooth l).comp (contDiff_apply ℝ ℝ l))
  --> ⊢ ContDiff ℝ ↑⊤ fun x => (eval x) P
  induction P using MvPolynomial.induction_on <;> simp only [eval_C, map_add, map_mul, eval_X] <;> fun_prop

lemma pd_ev (l : Fin (N + 1)) (P : Pol N) : pd l (ev lam P) = ev lam (DD lam l P) := by
  ext v
  --> v : Sp (N + 1)  ⊢ pd l (ev lam P) v = ev lam ((DD lam l) P) v
  obtain ⟨t, z, rfl⟩ : ∃ t z, v = l.insertNth (α := fun _ => ℝ) t z := ⟨_, _, (l.insertNth_self_removeNth v).symm⟩
  --> ⊢ pd l (ev lam P) (l.insertNth t z) = ev lam ((DD lam l) P) (l.insertNth t z)
  have a : HasDerivAt (fun t => eval (l.insertNth (α := fun _ => ℝ) t z) P) (eval (l.insertNth (α := fun _ => ℝ) t z) (pderiv l P)) t := by
    induction P using MvPolynomial.induction_on with
    --> a : ℝ
    --> ⊢ HasDerivAt (fun t => (eval (l.insertNth t z)) (C a)) ((eval (l.insertNth t z)) ((pderiv l) (C a))) t
    | C a => simpa using hasDerivAt_const t a
    --> P Q : MvPolynomial (Fin (N + 1)) ℝ
    --> a : HasDerivAt (fun t => (eval (l.insertNth t z)) P) ((eval (l.insertNth t z)) ((pderiv l) P)) t
    --> b : HasDerivAt (fun t => (eval (l.insertNth t z)) Q) ((eval (l.insertNth t z)) ((pderiv l) Q)) t
    --> ⊢ HasDerivAt (fun t => (eval (l.insertNth t z)) (P + Q)) ((eval (l.insertNth t z)) ((pderiv l) (P + Q))) t
    | add P Q a b => simpa using a.fun_add b
    | mul_X P i a =>
      --> P : MvPolynomial (Fin (N + 1)) ℝ;  i : Fin (N + 1)
      --> a : HasDerivAt (fun t => (eval (l.insertNth t z)) P) ((eval (l.insertNth t z)) ((pderiv l) P)) t
      --> ⊢ HasDerivAt (fun t => (eval (l.insertNth t z)) (P * X i)) ((eval (l.insertNth t z)) ((pderiv l) (P * X i))) t
      refine l.succAboveCases ?_ (fun j => ?_) i
      --> ⊢ HasDerivAt (fun t => (eval (l.insertNth t z)) (P * X l)) ((eval (l.insertNth t z)) ((pderiv l) (P * X l))) t
      · simpa [mul_comm, add_comm] using a.fun_mul (hasDerivAt_id' t)
      --> j : Fin N
      --> ⊢ HasDerivAt (fun t => (eval (l.insertNth t z)) (P * X (l.succAbove j))) ((eval (l.insertNth t z)) ((pderiv l) (P * X (l.succAbove j)))) t
      · simpa [mul_comm] using a.mul_const (z j)
  have b : HasDerivAt (w1 lam l) (w1 lam l t * if l = Fin.last N then -(1 / (N + 1)) * t else -lam / 2) t := by
    refine HasDerivAt.exp ?_
    --> ⊢ HasDerivAt (fun x => if l = Fin.last N then -(1 / (↑N + 1)) / 2 * x ^ 2 else -lam / 2 * x) (if l = Fin.last N then -(1 / (↑N + 1)) * t else -lam / 2) t
    split
    --> h✝ : l = Fin.last N  ⊢ HasDerivAt (fun x => -(1 / (↑N + 1)) / 2 * x ^ 2) (-(1 / (↑N + 1)) * t) t
    · exact ((hasDerivAt_pow 2 t).const_mul _).congr_deriv (by simp; /-> ⊢ -(↑N + 1)⁻¹ / 2 * (2 * t) = -((↑N + 1)⁻¹ * t) -/ ring)
    --> h✝ : ¬l = Fin.last N  ⊢ HasDerivAt (fun x => -lam / 2 * x) (-lam / 2) t
    · exact hasDerivAt_const_mul _
  have c := slice_deriv ((ev_smooth (lam := lam) P).differentiable (by simp)) l z t
  --> c : HasDerivAt (fun t => ev lam P (l.insertNth t z)) (pd l (ev lam P) (l.insertNth t z)) t
  simp only [ev, Fin.prod_univ_succAbove _ l, Fin.insertNth_apply_same, Fin.insertNth_apply_succAbove] at c ⊢
  --> c : HasDerivAt (fun t => (eval (l.insertNth t z)) P * (w1 lam l t * ∏ x, w1 lam (l.succAbove x) (z x))) (pd l (ev lam P) (l.insertNth t z)) t
  --> ⊢ pd l (ev lam P) (l.insertNth t z) = (eval (l.insertNth t z)) ((DD lam l) P) * (w1 lam l t * ∏ x, w1 lam (l.succAbove x) (z x))
  rw [c.unique (a.fun_mul (b.mul_const _)), DD]
  --> ⊢ (eval (l.insertNth t z)) ((pderiv l) P) * … + (eval (l.insertNth t z)) P * ((w1 lam l t * if l = Fin.last N then -(1 / (↑N + 1)) * t else -lam / 2) * ∏ x, w1 lam (l.succAbove x) (z x)) = (eval (l.insertNth t z)) ((↑(pderiv l) + if l = Fin.last N then -(1 / (↑N + 1)) • LinearMap.mulLeft ℝ (X l) else (-lam / 2) • 1) P) * (w1 lam l t * ∏ x, w1 lam (l.succAbove x) (z x))
  split <;> simp <;> ring

lemma mom_int (h : 0 < lam) (w : ℕ) (l : Fin (N + 1)) (p : ℕ) : Integrable (fun x => x ^ p * w1 lam l x ^ 2) (nu w l) := by
  have p0 : (-1 : ℝ) < p := by linarith [p.cast_nonneg (α := ℝ)]
  unfold nu w1; split_ifs
  --> h✝ : l = Fin.last N
  --> ⊢ Integrable (fun x => x ^ p * Real.exp (-(1 / (↑N + 1)) / 2 * x ^ 2) ^ 2) volume
  · refine (integrable_rpow_mul_exp_neg_mul_sq (b := 1 / (N + 1)) (by positivity) p0).congr (ae_of_all _ fun x => ?_)
    --> x : ℝ  ⊢ (fun x => x ^ ↑p * Real.exp (-(1 / (↑N + 1)) * x ^ 2)) x = … x
    simp only [Real.rpow_natCast, ← Real.exp_nat_mul]; congr 2; push_cast; /-> ⊢ -(1 / (↑N + 1)) * x ^ 2 = 2 * (-(1 / (↑N + 1)) / 2 * x ^ 2) -/ ring
  --> h✝¹ : ¬l = Fin.last N;  h✝ : ↑l = w
  --> ⊢ Integrable (fun x => x ^ p * Real.exp (-lam / 2 * x) ^ 2) (Measure.dirac 0)
  · exact integrable_dirac (by simp [-enorm_mul])
  --> h✝¹ : ¬l = Fin.last N;  h✝ : ¬↑l = w
  --> ⊢ Integrable (fun x => x ^ p * Real.exp (-lam / 2 * x) ^ 2) (volume.restrict (Set.Ioi 0))
  · refine (integrableOn_rpow_mul_exp_neg_mul_rpow (p := 1) p0 (by norm_num) h).congr (ae_of_all _ fun x => ?_)
    --> x : ℝ
    --> ⊢ (fun x => x ^ ↑p * Real.exp (-lam * x ^ 1)) x = (fun x => x ^ p * Real.exp (-lam / 2 * x) ^ 2) x
    simp only [Real.rpow_natCast, ← Real.exp_nat_mul, Real.rpow_one]; congr 2; push_cast; /-> ⊢ -lam * x = 2 * (-lam / 2 * x) -/ ring

def mom (lam : ℝ) (w : ℕ) (l : Fin (N + 1)) (p : ℕ) : ℝ := ∫ x, x ^ p * w1 lam l x ^ 2 ∂nu w l
lemma mom_zero (h : 0 < lam) (w : ℕ) (l : Fin (N + 1)) :
    mom lam w l 0 = if l = Fin.last N then √(Real.pi / (1 / (N + 1))) else if l.val = w then 1 else 1 / lam := by
  unfold mom nu w1; split_ifs
  --> h✝ : l = Fin.last N
  --> ⊢ ∫ (x : ℝ), x ^ 0 * Real.exp (-(1 / (↑N + 1)) / 2 * x ^ 2) ^ 2 ∂volume = √(Real.pi / (1 / (↑N + 1)))
  · rw [← integral_gaussian]; congr 1; ext x; rw [← Real.exp_nat_mul, pow_zero, one_mul]; congr 1; push_cast; /-> x : ℝ  ⊢ 2 * (-(1 / (↑N + 1)) / 2 * x ^ 2) = -(1 / (↑N + 1)) * x ^ 2 -/ ring
  --> h✝¹ : ¬l = Fin.last N;  h✝ : ↑l = w
  --> ⊢ ∫ (x : ℝ), x ^ 0 * Real.exp (-lam / 2 * x) ^ 2 ∂Measure.dirac 0 = 1
  · simp
  --> h✝¹ : ¬l = Fin.last N;  h✝ : ¬↑l = w
  --> ⊢ ∫ (x : ℝ) in Set.Ioi 0, x ^ 0 * Real.exp (-lam / 2 * x) ^ 2 ∂volume = 1 / lam
  · have := integral_exp_mul_Ioi (neg_lt_zero.2 h) 0
    --> this : ∫ (x : ℝ) in Set.Ioi 0, Real.exp (-lam * x) = -Real.exp (-lam * 0) / -lam
    rw [mul_zero, Real.exp_zero, neg_div_neg_eq] at this
    --> this : ∫ (x : ℝ) in Set.Ioi 0, Real.exp (-lam * x) = 1 / lam
    rw [← this]; congr 1; ext x; rw [← Real.exp_nat_mul, pow_zero, one_mul]; congr 1; push_cast; /-> x : ℝ  ⊢ 2 * (-lam / 2 * x) = -lam * x -/ ring
lemma mom_pos (h : 0 < lam) (w : ℕ) (l : Fin (N + 1)) : 0 < mom lam w l 0 := by
  rw [mom_zero h]; /-> ⊢ 0 < if l = Fin.last N then √(Real.pi / (1 / (↑N + 1))) else if ↑l = w then 1 else 1 / lam -/ split_ifs <;> positivity

/-- The mean of a polynomial under the squared weight, on wall `w` or, if `w = N`, in the chamber. -/
def II (lam : ℝ) (w : ℕ) : Pol N →ₗ[ℝ] ℝ :=
  (basisMonomials _ ℝ).constr ℝ fun d => ∏ l, mom lam w l (d l) / mom lam w l 0
lemma II_mono (w : ℕ) (d : Fin (N + 1) →₀ ℕ) (c : ℝ) :
    II lam w (monomial d c) = c * ∏ l, mom lam w l (d l) / mom lam w l 0 := by
  rw [show monomial d c = c • basisMonomials _ ℝ d by simp [smul_monomial], map_smul, II, Module.Basis.constr_basis]; /-> ⊢ c • ∏ l, mom lam w l (d l) / mom lam w l 0 = c * ∏ l, mom lam w l (d l) / mom lam w l 0 -/ rfl
def ZZ (N : ℕ) (lam : ℝ) (w : ℕ) : ℝ := ∏ l : Fin (N + 1), mom lam w l 0

lemma int_pol (h : 0 < lam) (w : ℕ) (P : Pol N) : Integrable (fun v => eval v P * ∏ l, w1 lam l (v l) ^ 2) (mu N w) ∧
    ∫ v, eval v P * ∏ l, w1 lam l (v l) ^ 2 ∂mu N w = ZZ N lam w * II lam w P := by
  induction P using MvPolynomial.induction_on' with
  | monomial d c =>
    --> d : Fin (N + 1) →₀ ℕ;  c : ℝ
    --> ⊢ Integrable (fun v => (eval v) ((monomial d) c) * ∏ l, w1 lam l (v l) ^ 2) (mu N w) ∧ ∫ (v : Sp (N + 1)), (eval v) ((monomial d) c) * ∏ l, w1 lam l (v l) ^ 2 ∂mu N w = ZZ N lam w * (II lam w) ((monomial d) c)
    simp only [eval_monomial, Finsupp.prod_pow, mul_assoc, ← prod_mul_distrib]
    --> ⊢ Integrable (fun v => c * ∏ x, v x ^ d x * w1 lam x (v x) ^ 2) (mu N w) ∧ ∫ (v : Sp (N + 1)), c * ∏ x, v x ^ d x * w1 lam x (v x) ^ 2 ∂mu N w = …
    refine ⟨(Integrable.fintype_prod fun l => mom_int h w l (d l)).const_mul c, ?_⟩
    --> ⊢ ∫ (v : Sp (N + 1)), c * ∏ x, v x ^ d x * w1 lam x (v x) ^ 2 ∂mu N w = ZZ N lam w * (II lam w) ((monomial d) c)
    rw [integral_const_mul, mu, integral_fintype_prod_eq_prod fun l x => x ^ d l * w1 lam l x ^ 2, II_mono, mul_left_comm, ZZ, ← prod_mul_distrib]
    --> ⊢ c * ∏ i, ∫ (x : ℝ), x ^ d i * w1 lam i x ^ 2 ∂nu w i = c * ∏ x, mom lam w x 0 * (mom lam w x (d x) / mom lam w x 0)
    exact congrArg _ (prod_congr rfl fun l _ => (mul_div_cancel₀ _ (mom_pos h w l).ne').symm)
  | add P Q a b =>
    --> P Q : MvPolynomial (Fin (N + 1)) ℝ
    --> a : Integrable (fun v => (eval v) P * ∏ l, w1 lam l (v l) ^ 2) (mu N w) ∧ ∫ (v : Sp (N + 1)), (eval v) P * ∏ l, w1 lam l (v l) ^ 2 ∂mu N w = ZZ N lam w * (II lam w) P
    --> b : Integrable (fun v => (eval v) Q * ∏ l, w1 lam l (v l) ^ 2) (mu N w) ∧ ∫ (v : Sp (N + 1)), (eval v) Q * ∏ l, w1 lam l (v l) ^ 2 ∂mu N w = ZZ N lam w * (II lam w) Q
    --> ⊢ Integrable (fun v => (eval v) (P + Q) * ∏ l, w1 lam l (v l) ^ 2) (mu N w) ∧ ∫ (v : Sp (N + 1)), (eval v) (P + Q) * ∏ l, w1 lam l (v l) ^ 2 ∂mu N w = ZZ N lam w * (II lam w) (P + Q)
    simp only [map_add, add_mul]; /-> ⊢ Integrable (fun v => (eval v) P * ∏ l, w1 lam l (v l) ^ 2 + (eval v) Q * ∏ l, w1 lam l (v l) ^ 2) (mu N w) ∧ ∫ (v : Sp (N + 1)), (eval v) P * ∏ l, w1 lam l (v l) ^ 2 + (eval v) Q * ∏ l, w1 lam l (v l) ^ 2 ∂mu N w = ZZ N lam w * ((II lam w) P + (II lam w) Q) -/ exact ⟨a.1.add b.1, by rw [integral_add a.1 b.1, a.2, b.2, mul_add]⟩

lemma ev_mul (P Q : Pol N) (v) : ev lam P v * ev lam Q v = eval v (P * Q) * ∏ l, w1 lam l (v l) ^ 2 := by
  rw [prod_pow, ev, ev, map_mul]; /-> ⊢ ((eval v) P * ∏ l, w1 lam l (v l)) * ((eval v) Q * ∏ l, w1 lam l (v l)) = (eval v) P * (eval v) Q * (∏ x, w1 lam x (v x)) ^ 2 -/ ring
lemma ip_ev (h : 0 < lam) (w : ℕ) (P Q : Pol N) : ip (mu N w) (ev lam P) (ev lam Q) = ZZ N lam w * II lam w (P * Q) := by
  simp only [ip, ev_mul, (int_pol h w _).2]
lemma ev_sq (h : 0 < lam) (P : Pol N) : Sq (ev lam P) := fun w =>
  (memLp_two_iff_integrable_sq (ev_smooth P).continuous.aestronglyMeasurable).2 (by
    --> ⊢ Integrable (fun x => ev lam P x ^ 2) (mu N w)
    simpa only [sq (ev _ _ _), ev_mul] using (int_pol h w (P * P)).1)
lemma ev_nice (h : 0 < lam) (P : Pol N) : Nice (ev lam P) :=
  ⟨ev_smooth P, ev_sq h P, fun l => pd_ev l P ▸ ev_sq h _, fun l => by
    --> ⊢ Sq (mx l (ev lam P))
    rw [show mx l (ev lam P) = ev lam (X l * P) from funext fun v => (ev_X l P v).symm]; /-> ⊢ Sq (ev lam (X l * P)) -/ exact ev_sq h _⟩
lemma ZZ_wall (h : 0 < lam) (l : Fin N) : ZZ N lam l = ZZ N lam N * lam := by
  simp only [ZZ, Fin.prod_univ_succAbove _ l.castSucc]
  --> ⊢ mom lam (↑l) l.castSucc 0 * ∏ i, mom lam (↑l) (l.castSucc.succAbove i) 0 = (mom lam N l.castSucc 0 * ∏ i, mom lam N (l.castSucc.succAbove i) 0) * lam
  rw [mul_right_comm]; congr 1
  --> ⊢ mom lam (↑l) l.castSucc 0 = mom lam N l.castSucc 0 * lam
  · simp [mom_zero h, l.2.ne, h.ne']
  --> ⊢ ∏ i, mom lam (↑l) (l.castSucc.succAbove i) 0 = ∏ i, mom lam N (l.castSucc.succAbove i) 0
  refine prod_congr rfl fun j _ => ?_
  --> j : Fin N;  x✝ : j ∈ univ
  --> ⊢ mom lam (↑l) (l.castSucc.succAbove j) 0 = mom lam N (l.castSucc.succAbove j) 0
  have : (l.castSucc.succAbove j).val ≠ l := Fin.val_ne_of_ne (l.castSucc.succAbove_ne j)
  by_cases q : (l.castSucc.succAbove j).val = N <;> simp only [mom_zero h, Fin.ext_iff, Fin.val_last, if_neg this] <;> simp [q]

/-- The kinetic and potential energy as quadratic forms in the gaps. -/
def kap (l m : ℕ) : ℝ := if l = m then 1 else if l + 1 = m ∨ m + 1 = l then -1 / 2 else 0
def pot (N l m : ℕ) : ℝ := ((min l m : ℕ) + 1) * (N - (max l m : ℕ)) / (N + 1) / 2

lemma pot_id (y : ℕ → ℝ) (N : ℕ) : (N + 1) * ∑ p ∈ range (N + 1), y p ^ 2 = (∑ p ∈ range (N + 1), y p) ^ 2 +
    ∑ l ∈ range N, ∑ m ∈ range N, ((min l m : ℕ) + 1 : ℝ) * (N - (max l m : ℕ)) * ((y (l + 1) - y l) * (y (m + 1) - y m)) := by
  have a : ∀ N : ℕ, ∑ m ∈ range N, (m + 1) * (y (m + 1) - y m) = N * y N - ∑ p ∈ range N, y p := fun N => by
    --> ⊢ ∑ m ∈ range N, (↑m + 1) * (y (m + 1) - y m) = ↑N * y N - ∑ p ∈ range N, y p
    induction N with
    --> ⊢ ∑ m ∈ range 0, (↑m + 1) * (y (m + 1) - y m) = ↑0 * y 0 - ∑ p ∈ range 0, y p
    | zero => simp
    --> ih : ∑ m ∈ range N, (↑m + 1) * (y (m + 1) - y m) = ↑N * y N - ∑ p ∈ range N, y p
    --> ⊢ ∑ m ∈ range (N + 1), (↑m + 1) * (y (m + 1) - y m) = ↑(N + 1) * y (N + 1) - ∑ p ∈ range (N + 1), y p
    | succ N ih => rw [sum_range_succ, sum_range_succ, ih]; push_cast; /-> ⊢ ↑N * y N - ∑ p ∈ range N, y p + (↑N + 1) * (y (N + 1) - y N) = (↑N + 1) * y (N + 1) - (∑ p ∈ range N, y p + y N) -/ ring
  have b : ∀ N : ℕ, ∑ l ∈ range N, ∑ m ∈ range N, ((min l m : ℕ) + 1 : ℝ) * ((y (l + 1) - y l) * (y (m + 1) - y m)) =
      N * y N ^ 2 - 2 * y N * ∑ p ∈ range N, y p + ∑ p ∈ range N, y p ^ 2 := fun N => by
    --> ⊢ ∑ l ∈ range N, ∑ m ∈ range N, (↑(min l m) + 1) * … = ↑N * y N ^ 2 - 2 * y N * ∑ p ∈ range N, y p + ∑ p ∈ range N, y p ^ 2
    induction N with
    --> ⊢ ∑ l ∈ range 0, ∑ m ∈ range 0, … = ↑0 * y 0 ^ 2 - 2 * y 0 * ∑ p ∈ range 0, y p + ∑ p ∈ range 0, y p ^ 2
    | zero => simp
    | succ N ih =>
      --> ih : ∑ l ∈ range N, ∑ m ∈ range N, (↑(min l m) + 1) * ((y (l + 1) - y l) * (y (m + 1) - y m)) = ↑N * y N ^ 2 - 2 * y N * ∑ p ∈ range N, y p + ∑ p ∈ range N, y p ^ 2
      --> ⊢ ∑ l ∈ range (N + 1), ∑ m ∈ range (N + 1), … = ↑(N + 1) * y (N + 1) ^ 2 - 2 * y (N + 1) * ∑ p ∈ range (N + 1), y p + ∑ p ∈ range (N + 1), y p ^ 2
      have c : ∑ l ∈ range N, ((min l N : ℕ) + 1 : ℝ) * ((y (l + 1) - y l) * (y (N + 1) - y N)) =
          (N * y N - ∑ p ∈ range N, y p) * (y (N + 1) - y N) := by
        rw [← a, sum_mul]; /-> ⊢ … = ∑ i ∈ range N, (↑i + 1) * (y (i + 1) - y i) * (y (N + 1) - y N) -/ exact sum_congr rfl fun l h => by rw [min_eq_left (mem_range.1 h).le, mul_assoc]
      simp only [sum_range_succ, sum_add_distrib, ih, min_comm N, mul_comm (y (N + 1) - y N), c, min_self]
      --> ⊢ ↑N * y N ^ 2 - 2 * y N * ∑ p ∈ range N, y p + ∑ p ∈ range N, y p ^ 2 + (↑N * y N - ∑ p ∈ range N, y p) * (y (N + 1) - y N) + ((↑N * y N - ∑ p ∈ range N, y p) * (y (N + 1) - y N) + (↑N + 1) * ((y (N + 1) - y N) * (y (N + 1) - y N))) = ↑(N + 1) * y (N + 1) ^ 2 - 2 * y (N + 1) * (∑ p ∈ range N, y p + y N) + (∑ p ∈ range N, y p ^ 2 + y N ^ 2)
      push_cast; /-> ⊢ … = (↑N + 1) * y (N + 1) ^ 2 - … + (∑ p ∈ range N, y p ^ 2 + y N ^ 2) -/ ring
  induction N with
  --> ⊢ (↑0 + 1) * ∑ p ∈ range (0 + 1), y p ^ 2 = (∑ p ∈ range (0 + 1), y p) ^ 2 + ∑ l ∈ range 0, ∑ m ∈ range 0, (↑(min l m) + 1) * (↑0 - ↑(max l m)) * …
  | zero => simp
  | succ N ih =>
    --> ih : (↑N + 1) * ∑ p ∈ range (N + 1), y p ^ 2 = (∑ p ∈ range (N + 1), y p) ^ 2 + ∑ l ∈ range N, ∑ m ∈ range N, (↑(min l m) + 1) * (↑N - ↑(max l m)) * ((y (l + 1) - y l) * (y (m + 1) - y m))
    --> ⊢ (↑(N + 1) + 1) * ∑ p ∈ range (N + 1 + 1), y p ^ 2 = (∑ p ∈ range (N + 1 + 1), y p) ^ 2 + ∑ l ∈ range (N + 1), ∑ m ∈ range (N + 1), (↑(min l m) + 1) * (↑(N + 1) - ↑(max l m)) * …
    have c : ∀ u v w : ℝ, u * ((N + 1 : ℕ) - v) * w = u * (N - v) * w + u * w := fun u v w => by push_cast; /-> u v w : ℝ  ⊢ u * (↑N + 1 - v) * w = u * (↑N - v) * w + u * w -/ ring
    simp only [c, sum_add_distrib, b]
    --> ⊢ … = (∑ p ∈ range (N + 1 + 1), y p) ^ 2 + (∑ x ∈ range (N + 1), ∑ x_1 ∈ range (N + 1), (↑(min x x_1) + 1) * (↑N - ↑(max x x_1)) * ((y (x + 1) - y x) * (y (x_1 + 1) - y x_1)) + (↑(N + 1) * y (N + 1) ^ 2 - 2 * y (N + 1) * ∑ p ∈ range (N + 1), y p + ∑ p ∈ range (N + 1), y p ^ 2))
    rw [sum_range_succ _ (N + 1), sum_range_succ _ (N + 1), sum_range_succ (fun l => ∑ m ∈ range (N + 1), _),
      sum_eq_zero (f := fun m : ℕ => ((min N m : ℕ) + 1 : ℝ) * _ * _) fun m h => by
        --> m : ℕ;  h : m ∈ range (N + 1)
        --> ⊢ (↑(min N m) + 1) * (↑N - ↑(max N m)) * ((y (N + 1) - y N) * (y (m + 1) - y m)) = 0
        rw [max_eq_left (Nat.lt_succ_iff.1 (mem_range.1 h))]; /-> ⊢ (↑(min N m) + 1) * (↑N - ↑N) * ((y (N + 1) - y N) * (y (m + 1) - y m)) = 0 -/ simp,
      sum_congr (rfl : range N = _) fun l h => by
        --> l : ℕ;  h : l ∈ range N
        --> ⊢ ∑ m ∈ range (N + 1), (↑(min l m) + 1) * (↑N - ↑(max l m)) * ((y (l + 1) - y l) * (y (m + 1) - y m)) = ?m.600 l
        rw [sum_range_succ, max_eq_right (mem_range.1 h).le, sub_self, mul_zero, zero_mul, add_zero]]
    --> ⊢ (↑(N + 1) + 1) * (∑ x ∈ range (N + 1), y x ^ 2 + y (N + 1) ^ 2) = (∑ x ∈ range (N + 1), y x + y (N + 1)) ^ 2 + (∑ l ∈ range N, ∑ x ∈ range N, (↑(min l x) + 1) * (↑N - ↑(max l x)) * ((y (l + 1) - y l) * (y (x + 1) - y x)) + 0 + …)
    rw [Nat.cast_succ]; /-> ⊢ (↑N + 1 + 1) * … = … + (… + ((↑N + 1) * y (N + 1) ^ 2 - … + ∑ p ∈ range (N + 1), y p ^ 2)) -/ linear_combination ih

lemma pot_eq (v : Sp (N + 1)) : (∑ p, gaps.symm v p ^ 2) / 2 =
    v (Fin.last N) ^ 2 / (N + 1) / 2 + ∑ l : Fin N, ∑ m : Fin N, pot N l m * (v l.castSucc * v m.castSucc) := by
  obtain ⟨y, rfl⟩ := gaps.surjective v
  --> y : Sp (N + 1)
  --> ⊢ (∑ p, gaps.symm (gaps y) p ^ 2) / 2 = gaps y (Fin.last N) ^ 2 / (↑N + 1) / 2 + ∑ l, ∑ m, pot N ↑l ↑m * (gaps y l.castSucc * gaps y m.castSucc)
  obtain ⟨y, rfl⟩ : ∃ z : ℕ → ℝ, y = fun p => z p.val := ⟨fun n => y (Fin.ofNat _ n), by simp⟩
  --> ⊢ (∑ p, gaps.symm (gaps fun p => y ↑p) p ^ 2) / 2 = gaps (fun p => y ↑p) (Fin.last N) ^ 2 / (↑N + 1) / 2 + ∑ l, ∑ m, pot N ↑l ↑m * (gaps (fun p => y ↑p) l.castSucc * gaps (fun p => y ↑p) m.castSucc)
  have := pot_id y N
  --> this : (↑N + 1) * ∑ p ∈ range (N + 1), y p ^ 2 = (∑ p ∈ range (N + 1), y p) ^ 2 + ∑ l ∈ range N, ∑ m ∈ range N, (↑(min l m) + 1) * (↑N - ↑(max l m)) * ((y (l + 1) - y l) * (y (m + 1) - y m))
  simp only [Finset.sum_range] at this
  --> this : (↑N + 1) * ∑ i, y ↑i ^ 2 = (∑ i, y ↑i) ^ 2 + ∑ i, ∑ i_1, (↑(min ↑i ↑i_1) + 1) * (↑N - ↑(max ↑i ↑i_1)) * ((y (↑i + 1) - y ↑i) * (y (↑i_1 + 1) - y ↑i_1))
  simp only [ContinuousLinearEquiv.symm_apply_apply, gaps_cast, gaps_last, Fin.val_succ, Fin.coe_castSucc, pot, div_mul_eq_mul_div, ← sum_div, ← add_div, ← this]
  --> ⊢ (∑ x, y ↑x ^ 2) / 2 = ((↑N + 1) * ∑ x, y ↑x ^ 2) / (↑N + 1) / 2
  field_simp

lemma kin_eq (a b : Sp (N + 1)) : (∑ p, (∑ l, gaps (Pi.single p 1) l * a l) * ∑ l, gaps (Pi.single p 1) l * b l) / 2 =
    ∑ l : Fin N, (∑ m : Fin N, kap l m * a m.castSucc) * b l.castSucc + (N + 1) / 2 * a (Fin.last N) * b (Fin.last N) := by
  have g : ∀ (y : Sp (N + 1)) l, ∑ p, y p * gaps (Pi.single p 1) l = gaps y l := fun y l =>
    (lin_sum ((ContinuousLinearMap.proj l : Sp (N + 1) →L[ℝ] ℝ) ∘L gaps.toContinuousLinearMap) y).symm
  obtain ⟨y, hy⟩ : ∃ y : Sp (N + 1), ∀ p, ∑ l, gaps (Pi.single p 1) l * a l = y p := ⟨_, fun _ => rfl⟩
  simp only [hy, mul_sum, ← mul_assoc]
  --> ⊢ (∑ x, ∑ x_1, y x * gaps (Pi.single x 1) x_1 * b x_1) / 2 = …
  rw [sum_comm]
  --> ⊢ (∑ y_1, ∑ x, y x * gaps (Pi.single x 1) y_1 * b y_1) / 2 = …
  simp only [← sum_mul, g]
  --> ⊢ (∑ x, gaps y x * b x) / 2 = …
  rw [Fin.sum_univ_castSucc, add_div, sum_div]; congr 1
  --> ⊢ ∑ i, gaps y i.castSucc * b i.castSucc / 2 = ∑ l, (∑ m, kap ↑l ↑m * a m.castSucc) * b l.castSucc
  · refine sum_congr rfl fun l _ => ?_
    --> l : Fin N;  x✝ : l ∈ univ
    --> ⊢ gaps y l.castSucc * b l.castSucc / 2 = (∑ m, kap ↑l ↑m * a m.castSucc) * b l.castSucc
    rw [mul_div_right_comm, gaps_cast, ← hy, ← hy, ← sum_sub_distrib, Fin.sum_univ_castSucc]
    --> ⊢ (∑ i, (gaps (Pi.single l.succ 1) i.castSucc * a i.castSucc - gaps (Pi.single l.castSucc 1) i.castSucc * a i.castSucc) + (gaps (Pi.single l.succ 1) (Fin.last N) * a (Fin.last N) - gaps (Pi.single l.castSucc 1) (Fin.last N) * a (Fin.last N))) / 2 * b l.castSucc = …
    simp only [gaps_last, sum_pi_single', mem_univ, if_true, sub_self, add_zero, sum_div]
    --> ⊢ (∑ i, … / 2) * b l.castSucc = …
    refine congrArg (· * _) (sum_congr rfl fun m _ => ?_)
    --> m : Fin N;  x✝ : m ∈ univ
    --> ⊢ (gaps (Pi.single l.succ 1) m.castSucc * a m.castSucc - gaps (Pi.single l.castSucc 1) m.castSucc * a m.castSucc) / 2 = kap ↑l ↑m * a m.castSucc
    simp only [gaps_cast, Pi.single_apply, kap, Fin.ext_iff, Fin.val_succ, Fin.coe_castSucc]
    --> ⊢ (((if ↑m + 1 = ↑l + 1 then 1 else 0) - if ↑m = ↑l + 1 then 1 else 0) * a m.castSucc - ((if ↑m + 1 = ↑l then 1 else 0) - if ↑m = ↑l then 1 else 0) * a m.castSucc) / 2 = (if ↑l = ↑m then 1 else if ↑l + 1 = ↑m ∨ ↑m + 1 = ↑l then -1 / 2 else 0) * a m.castSucc
    split_ifs <;> first | omega | ring
  --> ⊢ gaps y (Fin.last N) * b (Fin.last N) / 2 = (↑N + 1) / 2 * a (Fin.last N) * b (Fin.last N)
  · simp only [gaps_last, ← hy]
    --> ⊢ (∑ x, ∑ l, gaps (Pi.single x 1) l * a l) * b (Fin.last N) / 2 = (↑N + 1) / 2 * a (Fin.last N) * b (Fin.last N)
    rw [sum_comm, Fin.sum_univ_castSucc]
    --> ⊢ (∑ i, ∑ x, gaps (Pi.single x 1) i.castSucc * a i.castSucc + ∑ x, gaps (Pi.single x 1) (Fin.last N) * a (Fin.last N)) * b (Fin.last N) / 2 = …
    simp [← sum_mul]; /-> ⊢ (↑N + 1) * a (Fin.last N) * b (Fin.last N) / 2 = (↑N + 1) / 2 * a (Fin.last N) * b (Fin.last N) -/ ring

def ix (N l : ℕ) : Fin (N + 1) := Fin.ofNat _ l
lemma ix_val {l : ℕ} (h : l < N) : (ix N l).val = l := Nat.mod_eq_of_lt (by omega)
@[simp] lemma ix_fin (l : Fin N) : ix N l = l.castSucc := Fin.ext (ix_val l.2)

/-- The normal derivative on wall `l`. -/
def flux (lam : ℝ) (l : ℕ) (P : Pol N) : Pol N := ∑ m ∈ range N, kap l m • DD lam (ix N m) P
def term (N : ℕ) (lam : ℝ) (l m : ℕ) : Module.End ℝ (Pol N) :=
  pot N l m • (LinearMap.mulLeft ℝ (X (ix N l)) * LinearMap.mulLeft ℝ (X (ix N m))) - kap l m • (DD lam (ix N l) * DD lam (ix N m))
/-- `H - E` inside a chamber. -/
def ham (lam E : ℝ) (P : Pol N) : Pol N := ∑ l ∈ range N, ∑ m ∈ range N, term N lam l m P + (1 / 2 - E) • P
def jump (lam g : ℝ) (l : ℕ) (P : Pol N) : Pol N := flux lam l P + (g / 2) • P

lemma green (h : 0 < lam) (E : ℝ) {P : Pol N} (hP : pderiv (Fin.last N) P = 0) {u : Sp (N + 1) → ℝ} (n : Nice u) :
    ∫ v, (∑ p, dp p (ev lam P) v * dp p u v + (∑ p, gaps.symm v p ^ 2) * (ev lam P v * u v)) / 2 ∂mu N N =
      ip (mu N N) (ev lam (ham lam E P)) u + E * ip (mu N N) (ev lam P) u - ∑ l : Fin N, ip (mu N l) (ev lam (flux lam l P)) u := by
  let F : Fin (N + 1) → Pol N := Fin.snoc (fun l => flux lam l P) (((N + 1) / 2 : ℝ) • DD lam (Fin.last N) P)
  have I := fun P : Pol N => imul (ev_sq h P N) (n.sq N)
  --> I : ∀ (P : Pol N), Integrable (fun x => ev lam P x * u x) (mu N N)
  have J := fun l => (I (DD lam l (F l))).fun_add (imul (ev_sq h (F l) N) (n.pd l N))
  --> J : ∀ (l : Fin (N + 1)), Integrable (fun i => ev lam ((DD lam l) (F l)) i * u i + ev lam (F l) i * pd l u i) (mu N N)
  trans ∫ v, ev lam (ham lam E P) v * u v + E * (ev lam P v * u v) +
    ∑ l, (ev lam (DD lam l (F l)) v * u v + ev lam (F l) v * pd l u v) ∂mu N N
  --> ⊢ … = ∫ (v : Sp (N + 1)), ev lam (ham lam E P) v * u v + E * (ev lam P v * u v) + ∑ l, (ev lam ((DD lam l) (F l)) v * u v + ev lam (F l) v * pd l u v) ∂mu N N
  · congr 1; ext v
    --> v : Sp (N + 1)
    --> ⊢ (∑ p, dp p (ev lam P) v * dp p u v + (∑ p, gaps.symm v p ^ 2) * (ev lam P v * u v)) / 2 = ev lam (ham lam E P) v * u v + E * (ev lam P v * u v) + ∑ l, (ev lam ((DD lam l) (F l)) v * u v + ev lam (F l) v * pd l u v)
    rw [add_div, mul_div_right_comm, pot_eq]; simp only [dp]
    --> ⊢ (∑ p, (∑ l, gaps (Pi.single p 1) l * pd l (ev lam P) v) * ∑ l, gaps (Pi.single p 1) l * pd l u v) / 2 + (v (Fin.last N) ^ 2 / (↑N + 1) / 2 + ∑ l, ∑ m, pot N ↑l ↑m * (v l.castSucc * v m.castSucc)) * (ev lam P v * u v) = …
    rw [kin_eq, sum_add_distrib, Fin.sum_univ_castSucc, Fin.sum_univ_castSucc]
    --> ⊢ ∑ l, (∑ m, kap ↑l ↑m * pd m.castSucc (ev lam P) v) * pd l.castSucc u v + (↑N + 1) / 2 * pd (Fin.last N) (ev lam P) v * pd (Fin.last N) u v + … = … + (∑ i, ev lam ((DD lam i.castSucc) (F i.castSucc)) v * u v + ev lam ((DD lam (Fin.last N)) (F (Fin.last N))) v * u v + (∑ i, ev lam (F i.castSucc) v * pd i.castSucc u v + ev lam (F (Fin.last N)) v * pd (Fin.last N) u v))
    have d1 : DD lam (Fin.last N) P = (-(1 / (N + 1)) : ℝ) • (X (Fin.last N) * P) := by simp [DD, hP]
    have d2 : DD lam (Fin.last N) (X (Fin.last N) * P) = P + (-(1 / (N + 1)) : ℝ) • (X (Fin.last N) * (X (Fin.last N) * P)) := by
      simp [DD, hP]
    simp only [F, Fin.snoc_castSucc, Fin.snoc_last, pd_ev, d1, map_smul, d2, ham, flux, term, Finset.sum_range, ix_fin, map_sum,
      LinearMap.sub_apply, LinearMap.smul_apply, Module.End.mul_apply, LinearMap.mulLeft_apply, ev_add, ev_sub, ev_smul, ev_X, ev_sum,
      sum_sub_distrib, ← mul_assoc, ← sum_mul]
    simp only [mul_assoc (X _), ev_X, ← mul_assoc (pot _ _ _), ← mul_assoc (pot _ _ _ * _), ← sum_mul]
    field_simp; ring
  --> ⊢ ∫ (v : Sp (N + 1)), ev lam (ham lam E P) v * u v + E * (ev lam P v * u v) + ∑ l, (ev lam ((DD lam l) (F l)) v * u v + ev lam (F l) v * pd l u v) ∂mu N N = …
  · rw [integral_add ((I _).fun_add ((I _).const_mul _)) (integrable_finset_sum _ fun l _ => J l),
      integral_add (I _) ((I _).const_mul _), integral_const_mul, integral_finset_sum _ fun l _ => J l, sub_eq_add_neg]
    --> ⊢ ∫ (a : Sp (N + 1)), ev lam (ham lam E P) a * u a ∂mu N N + E * ∫ (a : Sp (N + 1)), ev lam P a * u a ∂mu N N + ∑ i, ∫ (a : Sp (N + 1)), ev lam ((DD lam i) (F i)) a * u a + ev lam (F i) a * pd i u a ∂mu N N = … + -…
    congr 1
    --> ⊢ ∑ i, ∫ (a : Sp (N + 1)), ev lam ((DD lam i) (F i)) a * u a + ev lam (F i) a * pd i u a ∂mu N N = -∑ l, ip (mu N ↑l) (ev lam (flux lam (↑l) P)) u
    have := fun l => ibp (ev_nice h (F l)) n l
    --> this : ∀ (l : Fin (N + 1)), ip (mu N N) (pd l (ev lam (F l))) u + ip (mu N N) (ev lam (F l)) (pd l u) = if l = Fin.last N then 0 else -ip (mu N ↑l) (ev lam (F l)) u
    simp only [pd_ev] at this
    --> this : ∀ (l : Fin (N + 1)), ip (mu N N) (ev lam ((DD lam l) (F l))) u + ip (mu N N) (ev lam (F l)) (pd l u) = …
    rw [sum_congr rfl fun l _ => (integral_add (I _) (imul (ev_sq h (F l) N) (n.pd l N))).trans (this l), Fin.sum_univ_castSucc]
    --> ⊢ ((∑ i, if i.castSucc = Fin.last N then 0 else -ip (mu N ↑i.castSucc) (ev lam (F i.castSucc)) u) + if Fin.last N = Fin.last N then 0 else -ip (mu N ↑(Fin.last N)) (ev lam (F (Fin.last N))) u) = …
    simp [F]

/-- A continuous trial function with its centre of mass in the ground state. -/
structure Trial (P : ℕ → Pol N) : Prop where
  cm : ∀ k, pderiv (Fin.last N) (P k) = 0
  cont : ∀ l < N, ∀ v : Sp (N + 1), v (ix N l) = 0 →
    eval v (P (l + 1)) = eval v (P l) ∧ ∀ k < N + 1, k ≠ l → k ≠ l + 1 → eval v (P k) = 0

/-- The five integrals that the bounds need. -/
structure Ints (lam g E : ℝ) (P : ℕ → Pol N) (n d r dw rw : ℝ) : Prop where
  n : n = ∑ k ∈ range (N + 1), II lam N (P k * P k)
  d : d = ∑ k ∈ range (N + 1), II lam N (ham lam E (P k) * P k)
  r : ∑ k ∈ range (N + 1), II lam N (ham lam E (P k) * ham lam E (P k)) ≤ r
  dw : dw = ∑ l ∈ range N, II lam l (jump lam g l (P l + P (l + 1)) * (P l + P (l + 1)))
  rw : ∑ l ∈ range N, II lam l (jump lam g l (P l + P (l + 1)) * jump lam g l (P l + P (l + 1))) ≤ rw

lemma Trial.real {P : ℕ → Pol N} (t : Trial P) (h : 0 < lam) {g E0 n d r dw rw : ℝ} (i : Ints lam g E0 P n d r dw rw) (E : ℝ) :
    ∃ (φ : Sp (N + 1) → ℝ) (f a s : Fam N) (Z : ℝ), 0 < Z ∧ Rep φ f ∧ Comp f ∧ (∀ k, Nice (f k)) ∧ (∀ k, Sq (a k)) ∧ (∀ k, Sq (s k)) ∧
      Resid g E φ a s ∧ bulk f f = Z * n ∧ bulk a f + walls s f = Z * (d + (E0 - E) * n - lam * dw / 2) ∧
      bulk a a ≤ Z * (r + 2 * (E0 - E) * d + (E0 - E) ^ 2 * n) ∧ walls s s ≤ Z * (lam * rw) := by
  have c : Comp fun k : Fin (N + 1) => ev lam (P k) := fun l v z => by
    --> l : Fin N;  v : Sp (N + 1);  z : v l.castSucc = 0
    --> ⊢ (fun k => ev lam (P ↑k)) l.succ v = (fun k => ev lam (P ↑k)) l.castSucc v ∧ ∀ (k : Fin (N + 1)), k ≠ l.castSucc → k ≠ l.succ → (fun k => ev lam (P ↑k)) k v = 0
    obtain ⟨a, b⟩ := t.cont l l.2 v (by simpa)
    --> a : (eval v) (P (↑l + 1)) = (eval v) (P ↑l)
    --> b : ∀ k < N + 1, k ≠ ↑l → k ≠ ↑l + 1 → (eval v) (P k) = 0
    exact ⟨by simp [ev, a], fun k p q => by simp [ev, b k k.2 (Fin.val_ne_of_ne p) (Fin.val_ne_of_ne q)]⟩
  obtain ⟨φ, rep⟩ := c.rep
  --> φ : Sp (N + 1) → ℝ;  rep : Rep φ fun k => ev lam (P ↑k)
  have nice := fun k : Fin (N + 1) => ev_nice h (P k)
  --> nice : ∀ (k : Fin (N + 1)), Nice (ev lam (P ↑k))
  have J := (rep.cl nice).1
  --> J : Jet φ
  have Z0 : 0 < ZZ N lam N := prod_pos fun l _ => mom_pos h N l
  have sh : ∀ Q : Pol N, ham lam E Q = ham lam E0 Q + (E0 - E) • Q := fun Q => by unfold ham; /-> Q : Pol N  ⊢ ∑ l ∈ range N, ∑ m ∈ range N, (term N lam l m) Q + (1 / 2 - E) • Q = ∑ l ∈ range N, ∑ m ∈ range N, (term N lam l m) Q + (1 / 2 - E0) • Q + (E0 - E) • Q -/ module
  refine ⟨φ, _, fun k => ev lam (ham lam E (P k)), fun k => ev lam ((-1 : ℝ) • jump lam g k (P k + P (k + 1))), _, Z0, rep, c, nice,
    fun _ => ev_sq h _, fun _ => ev_sq h _, fun ψ u ru K cu nu => ?_, ?_, ?_, ?_, ?_⟩
  --> ψ : Sp (N + 1) → ℝ;  u : Fam N;  ru : Rep ψ u;  K : Jet ψ;  cu : Comp u
  --> nu : ∀ (k : Fin (N + 1)), Nice (u k)
  --> ⊢ form g E φ ψ = jac N * (bulk (fun k => ev lam (ham lam E (P ↑k))) u + walls (fun k => ev lam (-1 • jump lam g (↑k) (P ↑k + P (↑k + 1)))) u)
  · rw [form, rep.hh ru J K nice nu, rep.vv ru J K nice nu c cu, rep.nn ru J K]
    --> ⊢ jac N * ∑ k, ∫ (v : Sp (N + 1)), (∑ p, dp p (ev lam (P ↑k)) v * dp p (u k) v + (∑ p, gaps.symm v p ^ 2) * (ev lam (P ↑k) v * u k v)) / 2 ∂mu N N - g * (jac N * ∑ l, ip (mu N ↑l) (ev lam (P ↑l.castSucc)) (u l.castSucc)) - E * (jac N * ∑ k, ip (mu N N) (ev lam (P ↑k)) (u k)) = …
    simp only [green h E (t.cm _) (nu _), sum_sub_distrib, sum_add_distrib, ← mul_sum]
    --> ⊢ jac N * (∑ x, ip (mu N N) (ev lam (ham lam E (P ↑x))) (u x) + E * ∑ i, ip (mu N N) (ev lam (P ↑i)) (u i) - ∑ x, ∑ l, ip (mu N ↑l) (ev lam (flux lam (↑l) (P ↑x))) (u x)) - … - E * (jac N * ∑ i, ip (mu N N) (ev lam (P ↑i)) (u i)) = …
    have : walls (fun k => ev lam ((-1 : ℝ) • jump lam g k (P k + P (k + 1)))) u =
        -∑ k : Fin (N + 1), ∑ l : Fin N, ip (mu N l) (ev lam (flux lam l (P k))) (u k) -
          g * ∑ l : Fin N, ip (mu N l) (ev lam (P l.castSucc)) (u l.castSucc) := by
      rw [sum_comm, mul_sum, ← sum_neg_distrib, ← sum_sub_distrib]
      --> ⊢ … = ∑ x, (-∑ x_1, ip (mu N ↑x) (ev lam (flux lam (↑x) (P ↑x_1))) (u x_1) - g * ip (mu N ↑x) (ev lam (P ↑x.castSucc)) (u x.castSucc))
      refine sum_congr rfl fun l _ => ?_
      --> l : Fin N;  x✝ : l ∈ univ
      --> ⊢ ip (mu N ↑l) (… l.castSucc) (u l.castSucc) = -∑ x, ip (mu N ↑l) (ev lam (flux lam (↑l) (P ↑x))) (u x) - g * ip (mu N ↑l) (ev lam (P ↑l.castSucc)) (u l.castSucc)
      have I := fun P : Pol N => imul (ev_sq h P l) ((nu l.castSucc).sq l)
      --> I : ∀ (P : Pol N), Integrable (fun x => ev lam P x * u l.castSucc x) (mu N ↑l)
      rw [cu.wall l fun k => ev lam (flux lam l (P k))]
      --> ⊢ … = -(ip (mu N ↑l) (ev lam (flux lam (↑l) (P ↑l.castSucc))) (u l.castSucc) + ip (mu N ↑l) (ev lam (flux lam (↑l) (P ↑l.succ))) (u l.castSucc)) - …
      simp only [ip]
      --> ⊢ ∫ (x : Sp (N + 1)), ev lam (-1 • jump lam g (↑l.castSucc) (P ↑l.castSucc + P (↑l.castSucc + 1))) x * u l.castSucc x ∂mu N ↑l = -(∫ (x : Sp (N + 1)), ev lam (flux lam (↑l) (P ↑l.castSucc)) x * u l.castSucc x ∂mu N ↑l + ∫ (x : Sp (N + 1)), ev lam (flux lam (↑l) (P ↑l.succ)) x * u l.castSucc x ∂mu N ↑l) - g * ∫ (x : Sp (N + 1)), ev lam (P ↑l.castSucc) x * u l.castSucc x ∂mu N ↑l
      rw [← integral_add (I _) (I _), ← integral_neg, ← integral_const_mul, ← integral_sub ((I _).fun_add (I _)).fun_neg ((I _).const_mul _)]
      --> ⊢ … = ∫ (a : Sp (N + 1)), -(ev lam (flux lam (↑l) (P ↑l.castSucc)) a * u l.castSucc a + ev lam (flux lam (↑l) (P ↑l.succ)) a * u l.castSucc a) - g * (ev lam (P ↑l.castSucc) a * u l.castSucc a) ∂mu N ↑l
      refine integral_congr_ae ((ae_wall l).mono fun v z => ?_)
      --> v : Sp (N + 1);  z : v l.castSucc = 0  ⊢ (fun x => …) v = (fun a => …) v
      have := (c l v z).1
      --> this : (fun k => ev lam (P ↑k)) l.succ v = (fun k => ev lam (P ↑k)) l.castSucc v
      simp only [Fin.val_succ, Fin.coe_castSucc, jump, flux, map_add, smul_add, sum_add_distrib, ev_add, ev_smul] at this ⊢
      --> this : ev lam (P (↑l + 1)) v = ev lam (P ↑l) v  ⊢ (long)
      rw [this]; ring
    rw [this, bulk]; /-> ⊢ … = jac N * (∑ k, ip (mu N N) (ev lam (ham lam E (P ↑k))) (u k) + (-∑ k, ∑ l, ip (mu N ↑l) (ev lam (flux lam (↑l) (P ↑k))) (u k) - g * ∑ l, ip (mu N ↑l) (ev lam (P ↑l.castSucc)) (u l.castSucc))) -/ ring
  --> ⊢ (bulk (fun k => ev lam (P ↑k)) fun k => ev lam (P ↑k)) = ZZ N lam N * n
  · simp only [bulk, ip_ev h, i.n, Finset.sum_range, mul_sum]
  --> ⊢ ((bulk (fun k => ev lam (ham lam E (P ↑k))) fun k => ev lam (P ↑k)) + walls (fun k => ev lam (-1 • jump lam g (↑k) (P ↑k + P (↑k + 1)))) fun k => ev lam (P ↑k)) = ZZ N lam N * (d + (E0 - E) * n - lam * dw / 2)
  · have : walls (fun k => ev lam ((-1 : ℝ) • jump lam g k (P k + P (k + 1)))) (fun k : Fin (N + 1) => ev lam (P k)) =
        -(ZZ N lam N * lam / 2) * dw := by
      rw [i.dw, Finset.sum_range, mul_sum]
      --> ⊢ … = ∑ i, -(ZZ N lam N * lam / 2) * (II lam ↑i) (jump lam g (↑i) (P ↑i + P (↑i + 1)) * (P ↑i + P (↑i + 1)))
      refine sum_congr rfl fun l _ => ?_
      --> l : Fin N;  x✝ : l ∈ univ
      --> ⊢ ip (mu N ↑l) (… l.castSucc) ((fun k => ev lam (P ↑k)) l.castSucc) = -(ZZ N lam N * lam / 2) * (II lam ↑l) (jump lam g (↑l) (P ↑l + P (↑l + 1)) * (P ↑l + P (↑l + 1)))
      trans ip (mu N l) (ev lam ((-1 : ℝ) • jump lam g l (P l + P (l + 1)))) (ev lam ((1 / 2 : ℝ) • (P l + P (l + 1))))
      --> ⊢ … = ip (mu N ↑l) (ev lam (-1 • jump lam g (↑l) (P ↑l + P (↑l + 1)))) (ev lam ((1 / 2) • (P ↑l + P (↑l + 1))))
      · refine integral_congr_ae ((ae_wall l).mono fun v z => congrArg _ ?_)
        --> v : Sp (N + 1);  z : v l.castSucc = 0
        --> ⊢ (fun k => ev lam (P ↑k)) l.castSucc v = ev lam ((1 / 2) • (P ↑l + P (↑l + 1))) v
        have := (c l v z).1
        --> this : (fun k => ev lam (P ↑k)) l.succ v = (fun k => ev lam (P ↑k)) l.castSucc v
        simp only [Fin.val_succ, Fin.coe_castSucc, ev_add, ev_smul] at this ⊢; /-> this : ev lam (P (↑l + 1)) v = ev lam (P ↑l) v  ⊢ ev lam (P ↑l) v = 1 / 2 * (ev lam (P ↑l) v + ev lam (P (↑l + 1)) v) -/ linarith
      --> ⊢ ip (mu N ↑l) (ev lam (-1 • jump lam g (↑l) (P ↑l + P (↑l + 1)))) (ev lam ((1 / 2) • (P ↑l + P (↑l + 1)))) = …
      · simp only [ip_ev h, ZZ_wall h, smul_mul_assoc, mul_smul_comm, map_smul, smul_eq_mul]; /-> ⊢ ZZ N lam N * lam * (1 / 2 * (-1 * …)) = -(ZZ N lam N * lam / 2) * (II lam ↑l) (jump lam g (↑l) (P ↑l + P (↑l + 1)) * (P ↑l + P (↑l + 1))) -/ ring
    rw [this]
    --> ⊢ … + -(ZZ N lam N * lam / 2) * dw = …
    simp only [bulk, ip_ev h, sh, add_mul, smul_mul_assoc, map_add, map_smul, smul_eq_mul, ← mul_sum, sum_add_distrib, i.n, i.d, Finset.sum_range]
    --> ⊢ ZZ N lam N * (∑ x, (II lam N) (ham lam E0 (P ↑x) * P ↑x) + (E0 - E) * ∑ i, (II lam N) (P ↑i * P ↑i)) + -(ZZ N lam N * lam / 2) * dw = ZZ N lam N * (∑ x, (II lam N) (ham lam E0 (P ↑x) * P ↑x) + (E0 - E) * ∑ i, (II lam N) (P ↑i * P ↑i) - lam * dw / 2)
    ring
  --> ⊢ (bulk (fun k => ev lam (ham lam E (P ↑k))) fun k => ev lam (ham lam E (P ↑k))) ≤ ZZ N lam N * …
  · have := mul_le_mul_of_nonneg_left i.r Z0.le
    --> this : ZZ N lam N * ∑ k ∈ range (N + 1), (II lam N) (ham lam E0 (P k) * ham lam E0 (P k)) ≤ ZZ N lam N * r
    simp only [bulk, ip_ev h, sh, add_mul, mul_add, smul_mul_assoc, mul_smul_comm, mul_comm (P _) (ham _ _ _), map_add, map_smul, smul_eq_mul,
      ← mul_sum, sum_add_distrib, i.n, i.d, Finset.sum_range] at this ⊢
    --> this : ZZ N lam N * ∑ i, (II lam N) (ham lam E0 (P ↑i) * ham lam E0 (P ↑i)) ≤ ZZ N lam N * r
    --> ⊢ (long)
    linear_combination this
  --> ⊢ (walls (fun k => ev lam (-1 • jump lam g (↑k) (P ↑k + P (↑k + 1)))) fun k => ev lam (-1 • jump lam g (↑k) (P ↑k + P (↑k + 1)))) ≤ ZZ N lam N * (lam * rw)
  · have := mul_le_mul_of_nonneg_left i.rw (mul_pos Z0 h).le
    --> this : ZZ N lam N * lam * ∑ l ∈ range N, (II lam l) (jump lam g l (P l + P (l + 1)) * jump lam g l (P l + P (l + 1))) ≤ ZZ N lam N * lam * rw
    simp only [walls, ip_ev h, ZZ_wall h, smul_mul_assoc, mul_smul_comm, map_smul, smul_eq_mul, ← mul_sum, Finset.sum_range, Fin.coe_castSucc] at this ⊢
    --> this : ZZ N lam N * lam * ∑ i, (II lam ↑i) (jump lam g (↑i) (P ↑i + P (↑i + 1)) * jump lam g (↑i) (P ↑i + P (↑i + 1))) ≤ ZZ N lam N * lam * rw
    --> ⊢ ZZ N lam N * lam * (-1 * (-1 * ∑ i, (II lam ↑i) (jump lam g (↑i) (P ↑i + P (↑i + 1)) * jump lam g (↑i) (P ↑i + P (↑i + 1))))) ≤ ZZ N lam N * (lam * rw)
    linear_combination this

theorem Trial.lower {P : ℕ → Pol N} (t : Trial P) (h : 0 < lam) {g g' E0 E ρ n d r dw rw : ℝ} (i : Ints lam g E0 P n d r dw rw)
    (gap : Gap N g' ρ) (hg : g < g') (hE : E < ρ) (low : d + (E0 - E) * n - lam * dw / 2 < (ρ - E) * n)
    (schur : (r + 2 * (E0 - E) * d + (E0 - E) ^ 2 * n) / (ρ - E) + lam * rw / (g' - g) ≤ d + (E0 - E) * n - lam * dw / 2) :
    Bound N g E := by
  obtain ⟨φ, f, a, s, Z, Z0, rep, c, nice, aq, sq, res, e1, e2, e3, e4⟩ := t.real h i E
  --> φ : Sp (N + 1) → ℝ;  f a s : Fam N;  Z : ℝ;  Z0 : 0 < Z;  rep : Rep φ f;  c : Comp f
  --> nice : ∀ (k : Fin (N + 1)), Nice (f k);  aq : ∀ (k : Fin (N + 1)), Sq (a k)
  --> sq : ∀ (k : Fin (N + 1)), Sq (s k);  res : Resid g E φ a s;  e1 : bulk f f = Z * n
  --> e2 : bulk a f + walls s f = Z * (d + (E0 - E) * n - lam * dw / 2)
  --> e3 : bulk a a ≤ Z * (r + 2 * (E0 - E) * d + (E0 - E) ^ 2 * n);  e4 : walls s s ≤ Z * (lam * rw)
  refine top_vector hg hE gap rep c nice aq sq res (by rw [e1, e2]; nlinarith) ?_
  --> ⊢ bulk a a / (ρ - E) + walls s s / (g' - g) ≤ bulk a f + walls s f
  rw [e2]
  --> ⊢ bulk a a / (ρ - E) + walls s s / (g' - g) ≤ Z * (d + (E0 - E) * n - lam * dw / 2)
  linear_combination div_le_div_of_nonneg_right e3 (sub_pos.2 hE).le + div_le_div_of_nonneg_right e4 (sub_pos.2 hg).le + Z * schur

theorem Trial.upper {P : ℕ → Pol N} (t : Trial P) (h : 0 < lam) {g E0 E n d r dw rw : ℝ} (i : Ints lam g E0 P n d r dw rw)
    (neg : d + (E0 - E) * n - lam * dw / 2 < 0) : ¬Bound N g E := fun b => by
  --> ⊢ False
  obtain ⟨φ, f, a, s, Z, Z0, rep, c, nice, -, -, res, -, e2, -⟩ := t.real h i E
  --> φ : Sp (N + 1) → ℝ;  f a s : Fam N;  Z : ℝ;  Z0 : 0 < Z;  rep : Rep φ f;  c : Comp f
  --> nice : ∀ (k : Fin (N + 1)), Nice (f k);  res : Resid g E φ a s
  --> e2 : bulk a f + walls s f = Z * (d + (E0 - E) * n - lam * dw / 2)
  have := (rep.cl nice).2.nonneg b
  --> this : 0 ≤ form g E φ φ
  rw [res φ f rep (rep.cl nice).1 c nice, e2] at this
  --> this : 0 ≤ jac N * (Z * (d + (E0 - E) * n - lam * dw / 2))
  exact this.not_gt (mul_neg_of_pos_of_neg jac_pos (mul_neg_of_pos_of_neg Z0 neg))

end BS
end

/-! ## Laguerre functions of one gap -/
noncomputable section
namespace BS
open MeasureTheory Finset MvPolynomial

section
variable {N : ℕ} {lam : ℝ} {S T : Set (Fin (N + 1))} {F G : Pol N} {l : Fin (N + 1)}

lemma supp_zero (h : F ∈ supported ℝ S) {d} (hd : d ∈ F.support) (hl : l ∉ S) : d l = 0 :=
  mem_support_notMem_vars_zero hd fun e => hl (mem_supported.1 h e)

/-- Different gaps are independent under the weight. -/
lemma II_mul (h : 0 < lam) (w : ℕ) (hF : F ∈ supported ℝ S) (hG : G ∈ supported ℝ T) (d : Disjoint S T) :
    II lam w (F * G) = II lam w F * II lam w G := by
  rw [F.as_sum, G.as_sum, sum_mul_sum]; simp only [map_sum]; rw [sum_mul_sum]
  --> ⊢ ∑ x ∈ support F, ∑ x_1 ∈ support G, (II lam w) ((monomial x) (coeff x F) * (monomial x_1) (coeff x_1 G)) = ∑ i ∈ support F, ∑ j ∈ support G, (II lam w) ((monomial i) (coeff i F)) * (II lam w) ((monomial j) (coeff j G))
  refine sum_congr rfl fun a ha => sum_congr rfl fun b hb => ?_
  --> a : Fin (N + 1) →₀ ℕ;  ha : a ∈ support F;  b : Fin (N + 1) →₀ ℕ;  hb : b ∈ support G
  --> ⊢ (II lam w) ((monomial a) (coeff a F) * (monomial b) (coeff b G)) = (II lam w) ((monomial a) (coeff a F)) * (II lam w) ((monomial b) (coeff b G))
  rw [monomial_mul, II_mono, II_mono, II_mono, mul_mul_mul_comm, ← prod_mul_distrib]
  --> ⊢ coeff a F * coeff b G * ∏ l, mom lam w l ((a + b) l) / mom lam w l 0 = coeff a F * coeff b G * ∏ x, mom lam w x (a x) / mom lam w x 0 * (mom lam w x (b x) / mom lam w x 0)
  refine congrArg _ (prod_congr rfl fun l _ => ?_)
  --> l : Fin (N + 1);  x✝ : l ∈ univ
  --> ⊢ … = mom lam w l (a l) / mom lam w l 0 * (mom lam w l (b l) / mom lam w l 0)
  by_cases e : l ∈ S
  --> e : l ∈ S
  · simp [supp_zero hG hb (d.notMem_of_mem_left e), (mom_pos h w l).ne']
  --> e : l ∉ S
  · simp [supp_zero hF ha e, (mom_pos h w l).ne']

lemma II_one (h : 0 < lam) (w : ℕ) : II lam w (1 : Pol N) = 1 := by
  simpa [(mom_pos h w _).ne', -prod_div_distrib] using II_mono (N := N) (lam := lam) w 0 1

lemma II_off (h : 0 < lam) {w : ℕ} (hF : F ∈ supported ℝ {l}) (e : l.val ≠ w) : II lam w F = II lam N F := by
  rw [F.as_sum]; simp only [map_sum, II_mono]
  --> ⊢ ∑ x ∈ support F, coeff x F * ∏ l, mom lam w l (x l) / mom lam w l 0 = ∑ x ∈ support F, coeff x F * ∏ l, mom lam N l (x l) / mom lam N l 0
  refine sum_congr rfl fun a ha => congrArg _ (prod_congr rfl fun k _ => ?_)
  --> a : Fin (N + 1) →₀ ℕ;  ha : a ∈ support F;  k : Fin (N + 1);  x✝ : k ∈ univ
  --> ⊢ mom lam w k (a k) / mom lam w k 0 = mom lam N k (a k) / mom lam N k 0
  by_cases q : k = l
  --> q : k = l
  · have : nu w l = nu N l := by
      by_cases q : l.val = N <;> simp only [nu, Fin.ext_iff, Fin.val_last, if_neg e] <;> simp [q]
    simp only [q, mom, this]
  --> q : ¬k = l
  · simp [supp_zero hF ha (l := k) q, (mom_pos h _ k).ne']

lemma pderiv_off (hG : G ∈ supported ℝ T) (e : l ∉ T) : pderiv l G = 0 :=
  pderiv_eq_zero_of_notMem_vars fun q => e (mem_supported.1 hG q)

lemma DD_mul (hG : G ∈ supported ℝ T) (e : l ∉ T) (F : Pol N) : DD lam l (F * G) = DD lam l F * G := by
  unfold DD; /-> ⊢ (↑(pderiv l) + if l = Fin.last N then -(1 / (↑N + 1)) • LinearMap.mulLeft ℝ (X l) else (-lam / 2) • 1) (F * G) = (↑(pderiv l) + if l = Fin.last N then -(1 / (↑N + 1)) • LinearMap.mulLeft ℝ (X l) else (-lam / 2) • 1) F * G -/ split <;> simp [pderiv_off hG e, add_mul, mul_comm G, mul_assoc]

lemma X_mem (e : l ∈ S) : (X l : Pol N) ∈ supported ℝ S := X_mem_supported.2 e

lemma DD_mem (hF : F ∈ supported ℝ S) (e : l ∈ S) : DD lam l F ∈ supported ℝ S := by
  refine add_mem (?_ : pderiv l F ∈ _) ?_
  --> ⊢ (pderiv l) F ∈ supported ℝ S
  · induction hF using Algebra.adjoin_induction with
    --> m : x✝ ∈ X '' S  ⊢ (pderiv l) x✝ ∈ supported ℝ S
    | mem _ m => obtain ⟨k, _, rfl⟩ := m; /-> k : Fin (N + 1);  left✝ : k ∈ S  ⊢ (pderiv l) (X k) ∈ supported ℝ S -/ by_cases q : k = l <;> simp [q]
    --> r : ℝ  ⊢ (pderiv l) ((algebraMap ℝ (Pol N)) r) ∈ supported ℝ S
    | algebraMap r => simp
    --> hx✝ : x✝ ∈ Algebra.adjoin ℝ (X '' S);  hy✝ : y✝ ∈ Algebra.adjoin ℝ (X '' S)
    --> a : (pderiv l) x✝ ∈ supported ℝ S;  b : (pderiv l) y✝ ∈ supported ℝ S
    --> ⊢ (pderiv l) (x✝ + y✝) ∈ supported ℝ S
    | add _ _ _ _ a b => rw [map_add]; /-> ⊢ (pderiv l) x✝ + (pderiv l) y✝ ∈ supported ℝ S -/ exact add_mem a b
    --> p : x✝ ∈ Algebra.adjoin ℝ (X '' S);  q : y✝ ∈ Algebra.adjoin ℝ (X '' S)
    --> a : (pderiv l) x✝ ∈ supported ℝ S;  b : (pderiv l) y✝ ∈ supported ℝ S
    --> ⊢ (pderiv l) (x✝ * y✝) ∈ supported ℝ S
    | mul _ _ p q a b => rw [pderiv_mul]; /-> ⊢ (pderiv l) x✝ * y✝ + x✝ * (pderiv l) y✝ ∈ supported ℝ S -/ exact add_mem (mul_mem a q) (mul_mem p b)
  --> ⊢ (if l = Fin.last N then -(1 / (↑N + 1)) • LinearMap.mulLeft ℝ (X l) else (-lam / 2) • 1) F ∈ supported ℝ S
  · split
    --> h✝ : l = Fin.last N  ⊢ (-(1 / (↑N + 1)) • LinearMap.mulLeft ℝ (X l)) F ∈ supported ℝ S
    · exact Subalgebra.smul_mem _ (mul_mem (X_mem e) hF) _
    --> h✝ : ¬l = Fin.last N  ⊢ ((-lam / 2) • 1) F ∈ supported ℝ S
    · exact Subalgebra.smul_mem _ hF _

/-- Sums of the first `n` Laguerre polynomials, and the next one. -/
def lag₂ (lam : ℝ) (l : Fin (N + 1)) : ℕ → Pol N × Pol N
  | 0 => (0, 1)
  | n + 1 => ((lag₂ lam l n).1 + (lag₂ lam l n).2,
      (lag₂ lam l n).2 - (lam / (n + 1)) • (X l * ((lag₂ lam l n).1 + (lag₂ lam l n).2)))
def lag (lam : ℝ) (l : Fin (N + 1)) (n : ℕ) : Pol N := (lag₂ lam l n).2

lemma lag_zero : lag lam l 0 = 1 := rfl
lemma lag_succ (n : ℕ) : lag lam l (n + 1) = lag lam l n - (lam / (n + 1)) • (X l * ∑ k ∈ range (n + 1), lag lam l k) := by
  have : ∀ n, ∑ k ∈ range n, lag lam l k = (lag₂ lam l n).1 := fun n => by
    --> ⊢ ∑ k ∈ range n, lag lam l k = (lag₂ lam l n).1
    induction n with
    --> ⊢ ∑ k ∈ range 0, lag lam l k = (lag₂ lam l 0).1
    | zero => rfl
    --> ih : ∑ k ∈ range n, lag lam l k = (lag₂ lam l n).1
    --> ⊢ ∑ k ∈ range (n + 1), lag lam l k = (lag₂ lam l (n + 1)).1
    | succ n ih => rw [sum_range_succ, ih]; /-> ⊢ (lag₂ lam l n).1 + lag lam l n = (lag₂ lam l (n + 1)).1 -/ rfl
  rw [this]; /-> ⊢ lag lam l (n + 1) = lag lam l n - (lam / (↑n + 1)) • (X l * (lag₂ lam l (n + 1)).1) -/ rfl

lemma lag_mem (n : ℕ) : lag lam l n ∈ supported ℝ {l} := by
  induction n using Nat.case_strong_induction_on with
  --> ⊢ lag lam l 0 ∈ supported ℝ {l}
  | hz => exact one_mem _
  | hi n ih =>
    --> ih : ∀ m ≤ n, lag lam l m ∈ supported ℝ {l}  ⊢ lag lam l (n + 1) ∈ supported ℝ {l}
    rw [lag_succ]
    --> ⊢ lag lam l n - (lam / (↑n + 1)) • (X l * ∑ k ∈ range (n + 1), lag lam l k) ∈ supported ℝ {l}
    exact sub_mem (ih n le_rfl) (Subalgebra.smul_mem _ (mul_mem (X_mem (Set.mem_singleton l)) (sum_mem fun k h => ih k (mem_range_succ_iff.1 h))) _)

lemma lag_eval {v : Sp (N + 1)} (z : v l = 0) (n : ℕ) : eval v (lag lam l n) = 1 := by
  induction n with
  --> ⊢ (eval v) (lag lam l 0) = 1
  | zero => simp [lag_zero]
  --> ih : (eval v) (lag lam l n) = 1  ⊢ (eval v) (lag lam l (n + 1)) = 1
  | succ n ih => simp [lag_succ, ih, z]

lemma lag_XS (h : 0 < lam) (n : ℕ) : X l * ∑ k ∈ range n, lag lam l k = (n / lam) • (lag lam l (n - 1) - lag lam l n) := by
  cases n with
  --> ⊢ X l * ∑ k ∈ range 0, lag lam l k = (↑0 / lam) • (lag lam l (0 - 1) - lag lam l 0)
  | zero => simp
  | succ n =>
    --> ⊢ X l * ∑ k ∈ range (n + 1), lag lam l k = (↑(n + 1) / lam) • (lag lam l (n + 1 - 1) - lag lam l (n + 1))
    rw [lag_succ, Nat.add_sub_cancel, sub_sub_cancel, smul_smul, Nat.cast_succ,
      show (n + 1) / lam * (lam / (n + 1)) = 1 by field_simp, one_smul]

lemma lag_X (h : 0 < lam) (n : ℕ) : X l * lag lam l n =
    ((2 * n + 1) / lam) • lag lam l n - (n / lam) • lag lam l (n - 1) - ((n + 1) / lam) • lag lam l (n + 1) := by
  have := lag_XS (l := l) h (n + 1)
  --> this : X l * ∑ k ∈ range (n + 1), lag lam l k = (↑(n + 1) / lam) • (lag lam l (n + 1 - 1) - lag lam l (n + 1))
  rw [sum_range_succ, mul_add, lag_XS h, Nat.add_sub_cancel, Nat.cast_succ] at this
  --> this : (↑n / lam) • (lag lam l (n - 1) - lag lam l n) + X l * lag lam l n = ((↑n + 1) / lam) • (lag lam l n - lag lam l (n + 1))
  rw [eq_sub_of_add_eq' this]; /-> ⊢ ((↑n + 1) / lam) • (lag lam l n - lag lam l (n + 1)) - (↑n / lam) • (lag lam l (n - 1) - lag lam l n) = … -/ module

lemma lag_D (h : 0 < lam) (e : l ≠ Fin.last N) (n : ℕ) :
    DD lam l (lag lam l n) = (-lam) • ∑ k ∈ range n, lag lam l k + (-lam / 2) • lag lam l n := by
  have : pderiv l (lag lam l n) = (-lam) • ∑ k ∈ range n, lag lam l k ∧
      pderiv l (X l * ∑ k ∈ range n, lag lam l k) = (n : ℝ) • lag lam l (n - 1) := by
    induction n with
    --> ⊢ (pderiv l) (lag lam l 0) = -lam • ∑ k ∈ range 0, lag lam l k ∧ (pderiv l) (X l * ∑ k ∈ range 0, lag lam l k) = ↑0 • lag lam l (0 - 1)
    | zero => simp [lag_zero]
    | succ n ih =>
      --> ih : (pderiv l) (lag lam l n) = -lam • ∑ k ∈ range n, lag lam l k ∧ (pderiv l) (X l * ∑ k ∈ range n, lag lam l k) = ↑n • lag lam l (n - 1)
      --> ⊢ (pderiv l) (lag lam l (n + 1)) = -lam • ∑ k ∈ range (n + 1), lag lam l k ∧ (pderiv l) (X l * ∑ k ∈ range (n + 1), lag lam l k) = ↑(n + 1) • lag lam l (n + 1 - 1)
      have a : pderiv l (X l * ∑ k ∈ range (n + 1), lag lam l k) = (n + 1 : ℝ) • lag lam l n := by
        rw [sum_range_succ, mul_add, map_add, ih.2, pderiv_mul, ih.1, mul_smul_comm, lag_XS h, pderiv_X_self, one_mul]
        --> ⊢ ↑n • lag lam l (n - 1) + (lag lam l n + -lam • (↑n / lam) • (lag lam l (n - 1) - lag lam l n)) = (↑n + 1) • lag lam l n
        match_scalars <;> field_simp <;> ring
      refine ⟨?_, by simpa using a⟩
      --> ⊢ (pderiv l) (lag lam l (n + 1)) = -lam • ∑ k ∈ range (n + 1), lag lam l k
      rw [lag_succ, map_sub, Derivation.map_smul, a, ih.1, sum_range_succ]
      --> ⊢ -lam • ∑ k ∈ range n, lag lam l k - (lam / (↑n + 1)) • (↑n + 1) • lag lam l n = -lam • (∑ x ∈ range n, lag lam l x + lag lam l n)
      match_scalars <;> field_simp
  rw [← this.1, DD, if_neg e]; /-> ⊢ (↑(pderiv l) + (-lam / 2) • 1) (lag lam l n) = (pderiv l) (lag lam l n) + (-lam / 2) • lag lam l n -/ rfl

lemma lag_wall (h : 0 < lam) (l : Fin N) (n m : ℕ) : II lam l (lag lam l.castSucc n * lag lam l.castSucc m) = 1 := by
  apply mul_left_cancel₀ (show ZZ N lam l ≠ 0 from (prod_pos fun k _ => mom_pos h l k).ne')
  --> ⊢ ZZ N lam ↑l * (II lam ↑l) (lag lam l.castSucc n * lag lam l.castSucc m) = ZZ N lam ↑l * 1
  rw [← II_one (N := N) h l, ← one_mul (1 : Pol N), ← ip_ev h, ← ip_ev h]
  --> ⊢ ip (mu N ↑l) (ev lam (lag lam l.castSucc n)) (ev lam (lag lam l.castSucc m)) = ip (mu N ↑l) (ev lam 1) (ev lam 1)
  exact integral_congr_ae ((ae_wall l).mono fun v z => by simp [ev, lag_eval z])

lemma lag_on (h : 0 < lam) (l : Fin N) (n m : ℕ) :
    II lam N (lag lam l.castSucc n * lag lam l.castSucc m) = if n = m then 1 else 0 := by
  induction n using Nat.strong_induction_on generalizing m with | _ n a
  --> a : ∀ m < n, ∀ (m_1 : ℕ), (II lam N) (lag lam l.castSucc m * lag lam l.castSucc m_1) = if m = m_1 then 1 else 0
  induction m using Nat.strong_induction_on with | _ m b
  --> b : ∀ m_1 < m, (II lam N) (lag lam l.castSucc n * lag lam l.castSucc m_1) = if n = m_1 then 1 else 0
  have Z : 0 < ZZ N lam N := prod_pos fun k _ => mom_pos h N k
  have e := l.castSucc_ne_last
  --> e : l.castSucc ≠ Fin.last N
  have := ibp (ev_nice h (lag lam l.castSucc n)) (ev_nice h (lag lam l.castSucc m)) l.castSucc
  --> this : ip (mu N N) (pd l.castSucc (ev lam (lag lam l.castSucc n))) (ev lam (lag lam l.castSucc m)) + ip (mu N N) (ev lam (lag lam l.castSucc n)) (pd l.castSucc (ev lam (lag lam l.castSucc m))) = if l.castSucc = Fin.last N then 0 else -ip (mu N ↑l.castSucc) (ev lam (lag lam l.castSucc n)) (ev lam (lag lam l.castSucc m))
  simp only [pd_ev, ip_ev h, if_neg e, Fin.coe_castSucc, lag_wall h, ZZ_wall h, lag_D h e, add_mul, mul_add, smul_mul_assoc, mul_smul_comm,
    sum_mul, mul_sum _ _ (lag _ _ _), map_add, map_smul, map_sum, smul_eq_mul] at this
  --> this : ZZ N lam N * (-lam * ∑ x ∈ range n, (II lam N) (lag lam l.castSucc x * lag lam l.castSucc m)) + ZZ N lam N * (-lam / 2 * (II lam N) (lag lam l.castSucc n * lag lam l.castSucc m)) + (ZZ N lam N * (-lam * ∑ x ∈ range m, (II lam N) (lag lam l.castSucc n * lag lam l.castSucc x)) + ZZ N lam N * (-lam / 2 * (II lam N) (lag lam l.castSucc n * lag lam l.castSucc m))) = -(ZZ N lam N * lam * 1)
  rw [sum_congr rfl fun k hk => a k (mem_range.1 hk) m, sum_congr rfl fun k hk => b k (mem_range.1 hk)] at this
  --> this : ZZ N lam N * (-lam * ∑ k ∈ range n, if k = m then 1 else 0) + … + (ZZ N lam N * (-lam * ∑ k ∈ range m, if n = k then 1 else 0) + …) = -(ZZ N lam N * lam * 1)
  simp only [sum_ite_eq, sum_ite_eq', mem_range] at this
  --> this : ZZ N lam N * (-lam * if m < n then 1 else 0) + … + (ZZ N lam N * (-lam * if n < m then 1 else 0) + …) = -(ZZ N lam N * lam * 1)
  apply mul_left_cancel₀ (mul_pos Z h).ne'
  --> ⊢ ZZ N lam N * lam * … = ZZ N lam N * lam * if n = m then 1 else 0
  split_ifs at this ⊢ <;> first | omega | linarith

def ser (lam : ℝ) (l : Fin (N + 1)) (n : ℕ) (f : ℕ → ℝ) : Pol N := ∑ p ∈ range n, f p • lag lam l p
lemma ser_mem (n : ℕ) (f : ℕ → ℝ) : ser lam l n f ∈ supported ℝ {l} := sum_mem fun p _ => Subalgebra.smul_mem _ (lag_mem p) _

lemma ser_D (h : 0 < lam) (e : l ≠ Fin.last N) (n : ℕ) (f : ℕ → ℝ) : DD lam l (ser lam l n f) =
    ser lam l n fun p => -lam * (f p / 2 + ∑ q ∈ range n, if p < q then f q else 0) := by
  induction n with
  --> ⊢ (DD lam l) (ser lam l 0 f) = ser lam l 0 fun p => -lam * (f p / 2 + ∑ q ∈ range 0, if p < q then f q else 0)
  | zero => simp [ser]
  | succ n ih =>
    --> ih : (DD lam l) (ser lam l n f) = ser lam l n fun p => -lam * (f p / 2 + ∑ q ∈ range n, if p < q then f q else 0)
    --> ⊢ (DD lam l) (ser lam l (n + 1) f) = ser lam l (n + 1) fun p => -lam * (f p / 2 + ∑ q ∈ range (n + 1), if p < q then f q else 0)
    simp only [ser] at ih ⊢
    --> ih : (DD lam l) (∑ p ∈ range n, f p • lag lam l p) = ∑ x ∈ range n, (-lam * (f x / 2 + ∑ q ∈ range n, if x < q then f q else 0)) • lag lam l x
    --> ⊢ (DD lam l) (∑ p ∈ range (n + 1), f p • lag lam l p) = ∑ x ∈ range (n + 1), (-lam * (f x / 2 + ∑ q ∈ range (n + 1), if x < q then f q else 0)) • lag lam l x
    rw [sum_range_succ, map_add, ih, map_smul, lag_D h e, sum_range_succ _ n, smul_add, ← add_assoc, smul_sum, smul_sum, ← sum_add_distrib]
    --> ⊢ ∑ x ∈ range n, ((-lam * (f x / 2 + ∑ q ∈ range n, if x < q then f q else 0)) • lag lam l x + f n • -lam • lag lam l x) + f n • (-lam / 2) • lag lam l n = ∑ x ∈ range n, … + (-lam * (f n / 2 + ∑ q ∈ range (n + 1), if n < q then f q else 0)) • lag lam l n
    congr 1
    --> ⊢ ∑ x ∈ range n, ((-lam * (f x / 2 + ∑ q ∈ range n, if x < q then f q else 0)) • lag lam l x + f n • -lam • lag lam l x) = ∑ x ∈ range n, (-lam * (f x / 2 + ∑ q ∈ range (n + 1), if x < q then f q else 0)) • lag lam l x
    · exact sum_congr rfl fun p hp => by rw [sum_range_succ, if_pos (mem_range.1 hp)]; /-> p : ℕ;  hp : p ∈ range n  ⊢ (-lam * (f p / 2 + ∑ q ∈ range n, if p < q then f q else 0)) • lag lam l p + f n • -lam • lag lam l p = (-lam * (f p / 2 + ((∑ x ∈ range n, if p < x then f x else 0) + f n))) • lag lam l p -/ module
    --> ⊢ f n • (-lam / 2) • lag lam l n = …
    · rw [sum_eq_zero fun q hq => if_neg (by simp at hq; omega)]; /-> ⊢ f n • (-lam / 2) • lag lam l n = (-lam * (f n / 2 + 0)) • lag lam l n -/ module

lemma ser_X (h : 0 < lam) (n : ℕ) (f : ℕ → ℝ) (a : f n = 0) (b : f (n + 1) = 0) : X l * ser lam l (n + 1) f =
    ser lam l (n + 1) fun p => ((2 * p + 1) * f p - p * f (p - 1) - (p + 1) * f (p + 1)) / lam := by
  have : ∀ n : ℕ, X l * ser lam l (n + 1) f = (ser lam l (n + 1) fun p => ((2 * p + 1) * f p - p * f (p - 1) - (p + 1) * f (p + 1)) / lam) +
      ((n + 1) / lam) • (f (n + 1) • lag lam l n - f n • lag lam l (n + 1)) := fun n => by
    --> a : f n✝ = 0;  b : f (n✝ + 1) = 0
    --> ⊢ X l * ser lam l (n + 1) f = (ser lam l (n + 1) …) + ((↑n + 1) / lam) • (f (n + 1) • lag lam l n - f n • lag lam l (n + 1))
    simp only [ser]
    --> ⊢ X l * ∑ p ∈ range (n + 1), f p • lag lam l p = ∑ x ∈ range (n + 1), (((2 * ↑x + 1) * f x - ↑x * f (x - 1) - (↑x + 1) * f (x + 1)) / lam) • lag lam l x + …
    induction n with
    --> a : f n = 0;  b : f (n + 1) = 0
    --> ⊢ X l * ∑ p ∈ range (0 + 1), f p • lag lam l p = ∑ x ∈ range (0 + 1), … + ((↑0 + 1) / lam) • (f (0 + 1) • lag lam l 0 - f 0 • lag lam l (0 + 1))
    | zero => simp only [zero_add, sum_range_one, mul_smul_comm, lag_X h, Nat.cast_zero, Nat.zero_sub]; /-> ⊢ f 0 • (((2 * 0 + 1) / lam) • lag lam l 0 - (0 / lam) • lag lam l 0 - (1 / lam) • lag lam l 1) = (((2 * 0 + 1) * f 0 - 0 * f 0 - 1 * f 1) / lam) • lag lam l 0 + (1 / lam) • (f 1 • lag lam l 0 - f 0 • lag lam l 1) -/ module
    | succ n ih =>
      --> ih : X l * ∑ p ∈ range (n + 1), f p • lag lam l p = ∑ x ∈ range (n + 1), (((2 * ↑x + 1) * f x - ↑x * f (x - 1) - (↑x + 1) * f (x + 1)) / lam) • lag lam l x + ((↑n + 1) / lam) • (f (n + 1) • lag lam l n - f n • lag lam l (n + 1))
      --> ⊢ X l * ∑ p ∈ range (n + 1 + 1), f p • lag lam l p = ∑ x ∈ range (n + 1 + 1), … + ((↑(n + 1) + 1) / lam) • (f (n + 1 + 1) • lag lam l (n + 1) - f (n + 1) • lag lam l (n + 1 + 1))
      rw [sum_range_succ, mul_add, ih, sum_range_succ _ (n + 1), mul_smul_comm, lag_X h]
      simp only [Nat.add_sub_cancel, Nat.cast_succ]; module
  rw [this, a, b]; /-> ⊢ (ser lam l (n + 1) …) + ((↑n + 1) / lam) • (0 • lag lam l n - 0 • lag lam l (n + 1)) = ser lam l (n + 1) fun p => ((2 * ↑p + 1) * f p - ↑p * f (p - 1) - (↑p + 1) * f (p + 1)) / lam -/ simp

lemma II_sums {ι : Type*} (w : ℕ) (s t : Finset ι) (a b : ι → ℝ) (F G : ι → Pol N) :
    II lam w ((∑ i ∈ s, a i • F i) * ∑ j ∈ t, b j • G j) = ∑ i ∈ s, ∑ j ∈ t, a i * b j * II lam w (F i * G j) := by
  simp only [sum_mul_sum, smul_mul_smul_comm, map_sum, map_smul, smul_eq_mul]

lemma ser_II (h : 0 < lam) (e : l ≠ Fin.last N) (w n : ℕ) (f g : ℕ → ℝ) : II lam w (ser lam l n f * ser lam l n g) =
    if w = l then (∑ p ∈ range n, f p) * ∑ p ∈ range n, g p else ∑ p ∈ range n, f p * g p := by
  obtain ⟨l, rfl⟩ := Fin.eq_castSucc_of_ne_last e
  --> l : Fin N;  e : l.castSucc ≠ Fin.last N
  --> ⊢ (II lam w) (ser lam l.castSucc n f * ser lam l.castSucc n g) = if w = ↑l.castSucc then … else ∑ p ∈ range n, f p * g p
  split_ifs with q
  --> q : w = ↑l.castSucc
  --> ⊢ (II lam w) (ser lam l.castSucc n f * ser lam l.castSucc n g) = (∑ p ∈ range n, f p) * ∑ p ∈ range n, g p
  · rw [ser, ser, II_sums, sum_mul_sum]; /-> ⊢ ∑ i ∈ range n, ∑ j ∈ range n, f i * g j * (II lam w) (lag lam l.castSucc i * lag lam l.castSucc j) = ∑ i ∈ range n, ∑ j ∈ range n, f i * g j -/ simp [q, lag_wall h]
  --> q : ¬w = ↑l.castSucc
  --> ⊢ (II lam w) (ser lam l.castSucc n f * ser lam l.castSucc n g) = ∑ p ∈ range n, f p * g p
  · rw [II_off h (mul_mem (ser_mem _ _) (ser_mem _ _)) (Ne.symm q), ser, ser, II_sums]
    --> ⊢ ∑ i ∈ range n, ∑ j ∈ range n, f i * g j * (II lam N) (lag lam l.castSucc i * lag lam l.castSucc j) = ∑ p ∈ range n, f p * g p
    exact sum_congr rfl fun p hp => by simp [lag_on h, mem_range.1 hp]
end

open Numerics

/-- Gaps are counted from the left or, if `o` is true, from the right. -/
def fl (o : Bool) (j : ℕ) : ℕ := if o ∧ j < N then N - 1 - j else j
def st (o : Bool) (j : ℕ) : Fin (N + 1) := ix N (fl o j)
lemma fl_lt (o : Bool) {j : ℕ} (h : j < N) : fl o j < N := by unfold fl; /-> ⊢ (if o = true ∧ j < N then N - 1 - j else j) < N -/ split <;> omega
lemma fl_inj (o : Bool) {j k : ℕ} : fl o j = fl o k ↔ j = k := by unfold fl; /-> ⊢ ((if o = true ∧ j < N then N - 1 - j else j) = if o = true ∧ k < N then N - 1 - k else k) ↔ j = k -/ grind
lemma st_val (o : Bool) {j : ℕ} (h : j < N) : (st o j).val = fl o j := ix_val (fl_lt o h)
lemma st_ne (o : Bool) {j : ℕ} (h : j < N) : st o j ≠ Fin.last N := Fin.ne_of_val_ne (by rw [st_val o h]; /-> ⊢ fl o j ≠ ↑(Fin.last N) -/ exact (fl_lt o h).ne)
lemma kap_fl (o : Bool) {j k : ℕ} (a : j < N) (b : k < N) : kap (fl o j) (fl o k) = kap j k :=
  if_congr (fl_inj o) rfl (if_congr (by unfold fl; grind) rfl rfl)
lemma kap_comm (j k : ℕ) : kap j k = kap k j := if_congr eq_comm rfl (if_congr or_comm rfl rfl)
lemma pot_comm (n j k : ℕ) : pot n j k = pot n k j := by rw [pot, pot, min_comm, max_comm]
lemma cast_rev {j : ℕ} (a : j < N) : ((N - 1 - j : ℕ) : ℝ) = N - 1 - j := by
  rw [Nat.cast_sub (by omega), Nat.cast_sub (by omega), Nat.cast_one]
lemma pot_fl (o : Bool) {j k : ℕ} (a : j < N) (b : k < N) : pot N (fl o j) (fl o k) = pot N j k := by
  cases o
  --> ⊢ pot N (fl false j) (fl false k) = pot N j k
  · simp [fl]
  --> ⊢ pot N (fl true j) (fl true k) = pot N j k
  simp only [fl, a, b, and_self, if_true, pot]
  --> ⊢ (↑(min (N - 1 - j) (N - 1 - k)) + 1) * (↑N - ↑(max (N - 1 - j) (N - 1 - k))) / (↑N + 1) / 2 = (↑(min j k) + 1) * (↑N - ↑(max j k)) / (↑N + 1) / 2
  rw [show min (N - 1 - j) (N - 1 - k) = N - 1 - max j k by omega, show max (N - 1 - j) (N - 1 - k) = N - 1 - min j k by omega,
    cast_rev (by omega), cast_rev (by omega)]; /-> ⊢ (↑N - 1 - ↑(max j k) + 1) * (↑N - (↑N - 1 - ↑(min j k))) / (↑N + 1) / 2 = … -/ ring

/-- Operator `e` applied to function `a` of gap `j`. -/
def bf (o : Bool) (w j e a : ℕ) : Pol N := ser scale (st o j) (Numerics.degree + 3) (acted w j e a)
def b0 (o : Bool) (j a : ℕ) : Pol N := ser scale (st o j) (Numerics.degree + 3) (leaf j a)

section
variable (h : 0 < scale) (o : Bool) (w : ℕ) {j : ℕ} (hj : j < N) (a : ℕ)
lemma leaf_zero {p : ℕ} (e : Numerics.degree ≤ p) : leaf j a p = 0 := by simp [leaf, tails, e, e.trans p.le_succ]
lemma bf0 : bf o w j 0 a = b0 o j a := rfl
include h
lemma bf3 : bf o w j 3 a = X (st o j) * b0 o j a := (ser_X h _ _ (leaf_zero a (by omega)) (leaf_zero a (by omega))).symm
include hj
lemma bf2 : bf o w j 2 a = DD scale (st o j) (b0 o j a) := (ser_D h (st_ne o hj) _ _).symm
lemma bf1 : bf o w j 1 a = if w = N then term N scale (fl o j) (fl o j) (b0 o j a) else kap w j • DD scale (st o j) (b0 o j a) := by
  split_ifs with e
  --> e : w = N  ⊢ bf o w j 1 a = (term N scale (fl o j) (fl o j)) (b0 o j a)
  · have x : X (st o j) * bf o w j 3 a = ser scale (st o j) (Numerics.degree + 3) (leafXX j a) :=
      ser_X h _ (leafX j a) (by simp [leafX, leaf_zero, add_assoc]) (by simp [leafX, leaf_zero, add_assoc])
    have d : DD scale (st o j) (bf o w j 2 a) = ser scale (st o j) (Numerics.degree + 3) (leafDD j a) := ser_D h (st_ne o hj) _ _
    change _ = pot N _ _ • (X (st o j) * (X (st o j) * _)) - kap _ _ • DD scale (st o j) (DD scale (st o j) _)
    --> ⊢ bf o w j 1 a = pot N (fl o j) (fl o j) • (X (st o j) * (X (st o j) * b0 o j a)) - kap (fl o j) (fl o j) • (DD scale (st o j)) ((DD scale (st o j)) (b0 o j a))
    rw [← bf3 h o w, ← bf2 h o w hj, x, d, pot_fl o hj hj]
    --> ⊢ bf o w j 1 a = pot N j j • ser scale (st o j) (degree + 3) (leafXX j a) - kap (fl o j) (fl o j) • ser scale (st o j) (degree + 3) (leafDD j a)
    simp [bf, ser, acted, e, kap, pot, smul_sum, sub_smul, mul_smul]
  --> e : ¬w = N  ⊢ bf o w j 1 a = kap w j • (DD scale (st o j)) (b0 o j a)
  · rw [← bf2 h o w hj, bf, bf, ser, ser, smul_sum]
    --> ⊢ ∑ p ∈ range (degree + 3), acted w j 1 a p • lag scale (st o j) p = ∑ x ∈ range (degree + 3), kap w j • acted w j 2 a x • lag scale (st o j) x
    exact sum_congr rfl fun p _ => by rw [smul_smul]; congr 1; /-> p : ℕ;  x✝ : p ∈ range (degree + 3)  ⊢ acted w j 1 a p = kap w j * acted w j 2 a p -/ simp [acted, e, kap]

lemma bf_II (e f b : ℕ) : II scale (fl o w) (bf o w j e a * bf o w j f b) = gram w j e f a b := by
  rw [bf, bf, ser_II h (st_ne o hj), st_val o hj]; /-> ⊢ (if fl o w = fl o j then (∑ p ∈ range (degree + 3), acted w j e a p) * ∑ p ∈ range (degree + 3), acted w j f b p else ∑ p ∈ range (degree + 3), acted w j e a p * acted w j f b p) = gram w j e f a b -/ simp only [fl_inj, gram]
end

lemma b0_eval {o : Bool} {j a : ℕ} {v : Sp (N + 1)} (z : v (st o j) = 0) (e : 0 < a) : eval v (b0 o j a) = 0 := by
  simp only [b0, ser, map_sum, smul_eval, lag_eval z, mul_one, leaf, sum_range_sub']
  --> ⊢ tails j a 0 - tails j a (degree + 3) = 0
  simp [tails, e]

end BS
end

/-! ## The tensor network: its continuity and its integrals -/
noncomputable section
namespace BS
open Finset MvPolynomial Numerics

def Lf (o : Bool) : ℕ → ℕ → Pol N
  | 0, _ => 1
  | j + 1, y => ∑ x ∈ range (rank j), ∑ a ∈ range (leaves j), node j y x a • (Lf o j x * b0 o j a)
def blk (o : Bool) (j : ℕ) : Set (Fin (N + 1)) := {i | fl o i < j}
def tm (o : Bool) (l m : ℕ) : Module.End ℝ (Pol N) := term N scale (fl o l) (fl o m)
/-- The operators on the first `j` gaps. -/
def Op (o : Bool) (w j : ℕ) : ℕ → Module.End ℝ (Pol N)
  | 0 => 1
  | 1 => if w = N then ∑ l ∈ range j, ∑ m ∈ range j, tm o l m else ∑ m ∈ range j, kap w m • DD scale (st o m)
  | 2 => ∑ l ∈ range j, (if l + 1 = j then 1 else 0 : ℝ) • DD scale (st o l)
  | _ => ∑ l ∈ range j, (l + 1 : ℝ) • LinearMap.mulLeft ℝ (X (st o l))

variable {o : Bool} {j k l m w : ℕ} {F G : Pol N} {S T : Set (Fin (N + 1))}

lemma fl_fl (o : Bool) (j : ℕ) : fl o (fl o j) = j := by unfold fl; /-> ⊢ (if o = true ∧ (if o = true ∧ j < N then N - 1 - j else j) < N then N - 1 - if o = true ∧ j < N then N - 1 - j else j else if o = true ∧ j < N then N - 1 - j else j) = j -/ grind
lemma st_blk (h : l < N) : st o l ∈ blk o j ↔ l < j := by simp [blk, st_val o h, fl_fl]
lemma blk_dis (h : j < N) : Disjoint (blk o j) {st o j} := by simp [st_blk h]
lemma blk_dis' (h : j + k = N) : Disjoint (blk o j) (blk (!o) k) :=
  Set.disjoint_left.2 fun i => by simp only [blk, fl, Set.mem_setOf_eq]; /-> ⊢ (if o = true ∧ ↑i < N then N - 1 - ↑i else ↑i) < j → ¬(if (!o) = true ∧ ↑i < N then N - 1 - ↑i else ↑i) < k -/ grind
lemma blk_mul (h : j < N) (a : F ∈ supported ℝ (blk o j)) (b : G ∈ supported ℝ {st o j}) : F * G ∈ supported ℝ (blk o (j + 1)) :=
  mul_mem (supported_mono (fun _ e => Nat.lt_succ_of_lt e) a) (supported_mono (by simp [st_blk h]) b)

lemma Lf_mem (o : Bool) : ∀ {j}, j ≤ N → ∀ y, Lf o j y ∈ supported ℝ (blk o j)
  | 0, _, _ => one_mem _
  | j + 1, h, y => by
    --> ⊢ Lf o (j + 1) y ∈ supported ℝ (blk o (j + 1))
    rw [Lf]
    --> ⊢ ∑ x ∈ range (rank j), ∑ a ∈ range (leaves j), node j y x a • (Lf o j x * b0 o j a) ∈ supported ℝ (blk o (j + 1))
    exact sum_mem fun x _ => sum_mem fun a _ => Subalgebra.smul_mem _ (blk_mul h (Lf_mem o (Nat.le_of_lt h) x) (ser_mem _ _)) _

lemma tm_apply (o : Bool) (l m : ℕ) (F : Pol N) : tm o l m F =
    pot N (fl o l) (fl o m) • (X (st o l) * (X (st o m) * F)) - kap (fl o l) (fl o m) • DD scale (st o l) (DD scale (st o m) F) := rfl

lemma Op_mem (h : j ≤ N) (a : F ∈ supported ℝ (blk o j)) (w c : ℕ) : Op o w j c F ∈ supported ℝ (blk o j) := by
  have s : ∀ l ∈ range j, st o l ∈ blk o j := fun l e => (st_blk ((mem_range.1 e).trans_le h)).2 (mem_range.1 e)
  rcases c with _ | _ | _ | c <;> simp only [Op]
  --> ⊢ 1 F ∈ supported ℝ (blk o j)
  · exact a
  --> ⊢ (if w = N then ∑ l ∈ range j, ∑ m ∈ range j, tm o l m else ∑ m ∈ range j, kap w m • DD scale (st o m)) F ∈ supported ℝ (blk o j)
  · split <;> simp only [LinearMap.sum_apply, tm_apply]
    --> h✝ : w = N
    --> ⊢ ∑ d ∈ range j, ∑ d_1 ∈ range j, (pot N (fl o d) (fl o d_1) • (X (st o d) * (X (st o d_1) * F)) - kap (fl o d) (fl o d_1) • (DD scale (st o d)) ((DD scale (st o d_1)) F)) ∈ supported ℝ (blk o j)
    · exact sum_mem fun l p => sum_mem fun m q => sub_mem (Subalgebra.smul_mem _ (mul_mem (X_mem (s l p)) (mul_mem (X_mem (s m q)) a)) _)
        (Subalgebra.smul_mem _ (DD_mem (DD_mem a (s m q)) (s l p)) _)
    --> h✝ : ¬w = N  ⊢ ∑ d ∈ range j, (kap w d • DD scale (st o d)) F ∈ supported ℝ (blk o j)
    · exact sum_mem fun l p => Subalgebra.smul_mem _ (DD_mem a (s l p)) _
  --> ⊢ (∑ l ∈ range j, (if l + 1 = j then 1 else 0) • DD scale (st o l)) F ∈ supported ℝ (blk o j)
  · rw [LinearMap.sum_apply]; /-> ⊢ ∑ d ∈ range j, ((if d + 1 = j then 1 else 0) • DD scale (st o d)) F ∈ supported ℝ (blk o j) -/ exact sum_mem fun l p => Subalgebra.smul_mem _ (DD_mem a (s l p)) _
  --> ⊢ (∑ l ∈ range j, (↑l + 1) • LinearMap.mulLeft ℝ (X (st o l))) F ∈ supported ℝ (blk o j)
  · rw [LinearMap.sum_apply]; /-> ⊢ ∑ d ∈ range j, ((↑d + 1) • LinearMap.mulLeft ℝ (X (st o d))) F ∈ supported ℝ (blk o j) -/ exact sum_mem fun l p => Subalgebra.smul_mem _ (mul_mem (X_mem (s l p)) a) _

lemma tm_left (b : G ∈ supported ℝ T) (p : st o l ∉ T) (q : st o m ∉ T) : tm o l m (F * G) = tm o l m F * G := by
  simp only [tm_apply, DD_mul b p, DD_mul b q, sub_mul, smul_mul_assoc, mul_assoc]

/-- The operator of two adjacent blocks. -/
lemma two (a : F ∈ supported ℝ S) (b : G ∈ supported ℝ T) (d : Disjoint S T) (q : ℕ → ℕ) (n : ℕ)
    (hs : ∀ l ∈ range j, l < N ∧ st o l ∈ S) (ht : ∀ m ∈ range k, q m < N ∧ j ≤ q m ∧ st o (q m) ∈ T)
    (split : ∀ f : ℕ → Pol N, ∑ l ∈ range n, f l = ∑ l ∈ range j, f l + ∑ m ∈ range k, f (q m)) :
    Op o w n 1 (F * G) = Op o w j 1 F * G + if w = N then F * (∑ l ∈ range k, ∑ m ∈ range k, tm o (q l) (q m) G) +
      (Op o w j 2 F * ∑ m ∈ range k, (if q m = j then 1 else 0 : ℝ) • DD scale (st o (q m)) G +
        Op o w j 3 F * ∑ m ∈ range k, ((N - q m) / (N + 1) : ℝ) • (X (st o (q m)) * G))
      else F * ∑ m ∈ range k, kap w (q m) • DD scale (st o (q m)) G := by
  have ns := fun l h => d.notMem_of_mem_left (hs l h).2
  --> ns : ∀ l ∈ range j, st o l ∉ T
  have nt := fun l h => d.notMem_of_mem_right (ht l h).2.2
  --> nt : ∀ l ∈ range k, st o (q l) ∉ S
  simp only [Op]
  --> ⊢ (if w = N then ∑ l ∈ range n, ∑ m ∈ range n, tm o l m else ∑ m ∈ range n, kap w m • DD scale (st o m)) (F * G) = (if w = N then ∑ l ∈ range j, ∑ m ∈ range j, tm o l m else ∑ m ∈ range j, kap w m • DD scale (st o m)) F * G + if w = N then … + ((∑ l ∈ range j, (if l + 1 = j then 1 else 0) • DD scale (st o l)) F * … + (∑ l ∈ range j, (↑l + 1) • LinearMap.mulLeft ℝ (X (st o l))) F * …) else …
  split_ifs <;> simp only [LinearMap.sum_apply, LinearMap.smul_apply, LinearMap.mulLeft_apply]
  --> h✝ : w = N
  --> ⊢ ∑ x ∈ range n, ∑ d ∈ range n, (tm o x d) (F * G) = (∑ x ∈ range j, ∑ d ∈ range j, (tm o x d) F) * G + (… + ((∑ x ∈ range j, (if x + 1 = j then 1 else 0) • (DD scale (st o x)) F) * … + (∑ d ∈ range j, (↑d + 1) • (X (st o d) * F)) * …))
  · rw [split, sum_congr rfl fun l _ => split _, sum_congr (rfl : range k = _) fun l _ => split _, sum_add_distrib, sum_add_distrib, add_assoc]
    --> ⊢ ∑ x ∈ range j, ∑ l ∈ range j, (tm o x l) (F * G) + (∑ x ∈ range j, ∑ m ∈ range k, (tm o x (q m)) (F * G) + (∑ x ∈ range k, ∑ l ∈ range j, (tm o (q x) l) (F * G) + ∑ x ∈ range k, ∑ m ∈ range k, (tm o (q x) (q m)) (F * G))) = …
    congr 1
    --> ⊢ ∑ x ∈ range j, ∑ l ∈ range j, (tm o x l) (F * G) = (∑ x ∈ range j, ∑ d ∈ range j, (tm o x d) F) * G
    · simp only [sum_mul]; /-> ⊢ ∑ x ∈ range j, ∑ l ∈ range j, (tm o x l) (F * G) = ∑ x ∈ range j, ∑ i ∈ range j, (tm o x i) F * G -/ exact sum_congr rfl fun l p => sum_congr rfl fun m r => tm_left b (ns l p) (ns m r)
    rw [← add_assoc, add_comm]; congr 1
    --> ⊢ ∑ x ∈ range k, ∑ m ∈ range k, (tm o (q x) (q m)) (F * G) = F * ∑ l ∈ range k, ∑ m ∈ range k, (tm o (q l) (q m)) G
    · simp only [mul_comm F, sum_mul]; /-> ⊢ ∑ x ∈ range k, ∑ x_1 ∈ range k, (tm o (q x) (q x_1)) (G * F) = ∑ x ∈ range k, ∑ i ∈ range k, (tm o (q x) (q i)) G * F -/ exact sum_congr rfl fun l p => sum_congr rfl fun m r => tm_left a (nt l p) (nt m r)
    --> ⊢ ∑ x ∈ range j, ∑ m ∈ range k, (tm o x (q m)) (F * G) + ∑ x ∈ range k, ∑ l ∈ range j, (tm o (q x) l) (F * G) = (∑ x ∈ range j, (if x + 1 = j then 1 else 0) • (DD scale (st o x)) F) * ∑ m ∈ range k, (if q m = j then 1 else 0) • (DD scale (st o (q m))) G + (∑ d ∈ range j, (↑d + 1) • (X (st o d) * F)) * ∑ m ∈ range k, ((↑N - ↑(q m)) / (↑N + 1)) • (X (st o (q m)) * G)
    rw [sum_comm (s := range k)]; simp only [sum_mul_sum, ← sum_add_distrib]
    --> ⊢ ∑ x ∈ range j, ∑ x_1 ∈ range k, ((tm o x (q x_1)) (F * G) + (tm o (q x_1) x) (F * G)) = ∑ x ∈ range j, ∑ x_1 ∈ range k, (… * (if q x_1 = j then 1 else 0) • (DD scale (st o (q x_1))) G + (↑x + 1) • (X (st o x) * F) * ((↑N - ↑(q x_1)) / (↑N + 1)) • (X (st o (q x_1)) * G))
    refine sum_congr rfl fun l p => sum_congr rfl fun m r => ?_
    --> l : ℕ;  p : l ∈ range j;  m : ℕ;  r : m ∈ range k
    --> ⊢ (tm o l (q m)) (F * G) + (tm o (q m) l) (F * G) = (if l + 1 = j then 1 else 0) • (DD scale (st o l)) F * (if q m = j then 1 else 0) • (DD scale (st o (q m))) G + (↑l + 1) • (X (st o l) * F) * ((↑N - ↑(q m)) / (↑N + 1)) • (X (st o (q m)) * G)
    obtain ⟨l1, l2⟩ := hs l p; obtain ⟨m1, m2, m3⟩ := ht m r
    --> l1 : l < N;  l2 : st o l ∈ S;  m1 : q m < N;  m2 : j ≤ q m;  m3 : st o (q m) ∈ T
    have := mem_range.1 p
    --> this : l < j
    have e1 : DD scale (st o l) (DD scale (st o (q m)) (F * G)) = DD scale (st o l) F * DD scale (st o (q m)) G := by
      rw [mul_comm F, DD_mul a (nt m r), mul_comm, DD_mul (DD_mem b m3) (ns l p)]
    have e2 : DD scale (st o (q m)) (DD scale (st o l) (F * G)) = DD scale (st o l) F * DD scale (st o (q m)) G := by
      rw [DD_mul b (ns l p), mul_comm, DD_mul (DD_mem a l2) (nt m r), mul_comm]
    rw [tm_apply, tm_apply, e1, e2, pot_comm N (fl o (q m)), kap_comm (fl o (q m)), pot_fl o l1 m1, kap_fl o l1 m1,
      smul_mul_smul_comm, smul_mul_smul_comm, mul_left_comm (X (st o (q m))) (X (st o l)), mul_mul_mul_comm (X _) F, mul_assoc (X _),
      pot, min_eq_left (by omega), max_eq_right (by omega), kap]
    split_ifs <;> first | omega | module
  --> h✝ : ¬w = N
  --> ⊢ ∑ x ∈ range n, kap w x • (DD scale (st o x)) (F * G) = (∑ x ∈ range j, kap w x • (DD scale (st o x)) F) * G + …
  · rw [split, sum_mul, mul_comm F (∑ _ ∈ _, _), sum_mul]; congr 1
    --> ⊢ ∑ l ∈ range j, kap w l • (DD scale (st o l)) (F * G) = ∑ i ∈ range j, kap w i • (DD scale (st o i)) F * G
    · exact sum_congr rfl fun l p => by rw [DD_mul b (ns l p), smul_mul_assoc]
    --> ⊢ ∑ m ∈ range k, kap w (q m) • (DD scale (st o (q m))) (F * G) = ∑ i ∈ range k, kap w (q i) • (DD scale (st o (q i))) G * F
    · exact sum_congr rfl fun l p => by rw [mul_comm F, DD_mul a (nt l p), smul_mul_assoc]

lemma Op_zero : Op o w j 0 F = F := rfl

lemma Op_step (h : 0 < scale) (hj : j < N) (f : F ∈ supported ℝ (blk o j)) (a : ℕ) {c : ℕ} (hc : c < channels w) :
    Op o w (j + 1) c (F * b0 o j a) = ∑ t ∈ range (terms w),
      (if outer t = c then Numerics.weight j t else 0) • (Op o w j (Numerics.inner t) F * bf o w j (own t) a) := by
  have b : b0 o j a ∈ supported ℝ {st o j} := ser_mem _ _
  have e1 := two (w := w) (o := o) (j := j) (k := 1) f b (blk_dis hj) (fun _ => j) (j + 1)
    (fun l e => by have := mem_range.1 e; exact ⟨by omega, (st_blk (by omega)).2 this⟩) (by simp [hj]) (by simp [sum_range_succ])
  --> e1 : (Op o w (j + 1) 1) (F * b0 o j a) = (Op o w j 1) F * b0 o j a + if w = N then F * ∑ l ∈ range 1, ∑ m ∈ range 1, (tm o j j) (b0 o j a) + ((Op o w j 2) F * ∑ m ∈ range 1, (if j = j then 1 else 0) • (DD scale (st o j)) (b0 o j a) + (Op o w j 3) F * ∑ m ∈ range 1, ((↑N - ↑j) / (↑N + 1)) • (X (st o j) * b0 o j a)) else F * ∑ m ∈ range 1, kap w j • (DD scale (st o j)) (b0 o j a)
  have e2 : Op o w (j + 1) 2 (F * b0 o j a) = F * DD scale (st o j) (b0 o j a) := by
    rw [mul_comm F, mul_comm F, ← DD_mul f (by simp [st_blk hj])]; /-> ⊢ (Op o w (j + 1) 2) (b0 o j a * F) = (DD scale (st o j)) (b0 o j a * F) -/ simp [Op]
  have e3 : Op o w (j + 1) 3 (F * b0 o j a) = Op o w j 3 F * b0 o j a + (j + 1 : ℝ) • (F * (X (st o j) * b0 o j a)) := by
    simp [Op, sum_range_succ, sum_mul, mul_assoc, mul_left_comm]
  unfold channels at hc; unfold terms
  --> hc : c < if w = N then 4 else 2
  --> ⊢ (Op o w (j + 1) c) (F * b0 o j a) = ∑ t ∈ range (if w = N then 8 else 3), …
  split_ifs at hc ⊢ with e <;> interval_cases c <;> simp only [e1, e2, e3, Op_zero] <;>
    simp [sum_range_succ, outer, Numerics.weight, Numerics.inner, own, Op_zero, bf0, bf1 h o _ hj, bf2 h o _ hj, bf3 h, e, tm, add_assoc]

lemma inner_lt {t : ℕ} (h : t < terms w) : Numerics.inner t < channels w := by unfold terms Numerics.inner channels at *; /-> h : t < if w = N then 8 else 3  ⊢ (if t = 1 then 1 else if t = 3 then 2 else if t = 4 ∨ t = 6 then 3 else 0) < if w = N then 4 else 2 -/ grind

def firstOf (j q y x b : ℕ) : ℝ := if need (j + 1) (wallof q) y y = 1 then
  ∑ v ∈ range (rank j), block j (wallof q) (braof q) (ketof q) x v * node j y v b else 0

def halfOf (j q z y : ℕ) : ℝ := if y ≤ z ∧ need (j + 1) (wallof q) z y = 1 then
  ∑ x ∈ range (rank j), ∑ a ∈ range (min (run (noderun j z x)) (leaves j)), node j z x a * if need (j + 1) (wallof q) y y = 1 then
    ∑ t ∈ range (terms (wallof q)), if outer t = braof q then ∑ u ∈ range (terms (wallof q)), if outer u = ketof q then
      Numerics.weight j t * Numerics.weight j u * ∑ b ∈ range (leaves j), gram (wallof q) j (own t) (own u) a b *
        firstOf j (slot (wallof q) (Numerics.inner t) (Numerics.inner u)) y x b else 0 else 0 else 0 else 0

lemma slot_eq {c d : ℕ} (hw : w ≤ N) (hc : c < channels w) (hd : d < channels w) :
    wallof (slot w c d) = w ∧ braof (slot w c d) = c ∧ ketof (slot w c d) = d := by
  have : wallof (slot w c d) = w := by unfold wallof slot channels at *; /-> hc : c < if w = N then 4 else 2;  hd : d < if w = N then 4 else 2  ⊢ min ((4 * w + (if w = N then 4 else 2) * c + d) / 4) N = w -/ split_ifs at * <;> omega
  simp only [braof, ketof, this, true_and]; clear this; unfold slot channels at *; /-> hc : c < if w = N then 4 else 2;  hd : d < if w = N then 4 else 2  ⊢ ((4 * w + (if w = N then 4 else 2) * c + d - 4 * w) / if w = N then 4 else 2) = c ∧ ((4 * w + (if w = N then 4 else 2) * c + d - 4 * w) % if w = N then 4 else 2) = d -/ split_ifs at * <;> omega

lemma cut_sum {n r : ℕ} {f g : ℕ → ℝ} (a : ∀ x < r, x < n → f x = g x) (b : ∀ x < r, n ≤ x → g x = 0) :
    ∑ x ∈ range (min n r), f x = ∑ x ∈ range r, g x :=
  sum_subset_zero_on_sdiff (range_mono (min_le_right _ _)) (fun x h => by simp at h; /-> h : x < r ∧ (x < n → r ≤ x)  ⊢ g x = 0 -/ exact b x h.1 (by omega))
    fun x h => by simp at h; /-> h : x < n ∧ x < r  ⊢ f x = g x -/ exact a x h.2 h.1

lemma II_grid (w : ℕ) (s t : Finset ℕ) (a b : ℕ → ℕ → ℝ) (F G : ℕ → ℕ → Pol N) :
    II scale w ((∑ x ∈ s, ∑ i ∈ t, a x i • F x i) * ∑ v ∈ s, ∑ j ∈ t, b v j • G v j) =
      ∑ x ∈ s, ∑ i ∈ t, a x i * ∑ j ∈ t, ∑ v ∈ s, b v j * II scale w (F x i * G v j) := by
  simp only [sum_mul, map_sum, smul_mul_assoc, map_smul, smul_eq_mul]
  --> ⊢ ∑ x ∈ s, ∑ x_1 ∈ t, a x x_1 * (II scale w) (F x x_1 * ∑ v ∈ s, ∑ j ∈ t, b v j • G v j) = …
  refine sum_congr rfl fun x _ => sum_congr rfl fun i _ => congrArg _ ?_
  --> x : ℕ;  x✝¹ : x ∈ s;  i : ℕ;  x✝ : i ∈ t
  --> ⊢ (II scale w) (F x i * ∑ v ∈ s, ∑ j ∈ t, b v j • G v j) = …
  rw [sum_comm]; /-> ⊢ (II scale w) (F x i * ∑ y ∈ t, ∑ x ∈ s, b x y • G x y) = … -/ simp only [mul_sum, map_sum, mul_smul_comm, map_smul, smul_eq_mul]

lemma mid_lt (H : Facts) : mid + 1 + other = N := by have := H.1.1; unfold other mid; /-> this : N = 5  ⊢ N / 2 + 1 + (N - 1 - N / 2) = N -/ omega

lemma block_eq (H : Facts) (o : Bool) (hw : w ≤ N) : ∀ j ≤ mid, ∀ c < channels w, ∀ d < channels w, ∀ z y,
    need j w z y = 1 ∧ need j w y y = 1 ∧ need j w y z = 1 ∧ need j w z z = 1 →
    II scale (fl o w) (Op o w j c (Lf o j z) * Op o w j d (Lf o j y)) = block j w c d z y := by
  have h := H.2.2.1.1
  --> h : 0 < scale
  intro j; induction j with
  | zero =>
    --> ⊢ 0 ≤ mid → ∀ c < channels w, ∀ d < channels w, ∀ (z y : ℕ), need 0 w z y = 1 ∧ need 0 w y y = 1 ∧ need 0 w y z = 1 ∧ need 0 w z z = 1 → (II scale (fl o w)) ((Op o w 0 c) (Lf o 0 z) * (Op o w 0 d) (Lf o 0 y)) = block 0 w c d z y
    intro _ c _ d _ z y _
    --> a✝³ : 0 ≤ mid;  c : ℕ;  a✝² : c < channels w;  d : ℕ;  a✝¹ : d < channels w;  z y : ℕ
    --> a✝ : need 0 w z y = 1 ∧ need 0 w y y = 1 ∧ need 0 w y z = 1 ∧ need 0 w z z = 1
    have : ∀ c, Op o w 0 c 1 = if c = 0 then 1 else 0 := by rintro (_ | _ | _ | c) <;> simp [Op]
    change _ = block0 w c d z y
    --> ⊢ (II scale (fl o w)) ((Op o w 0 c) (Lf o 0 z) * (Op o w 0 d) (Lf o 0 y)) = block0 w c d z y
    simp only [Lf, this, block0]; /-> ⊢ (II scale (fl o w)) ((if c = 0 then 1 else 0) * if d = 0 then 1 else 0) = if c = 0 ∧ d = 0 then 1 else 0 -/ split_ifs <;> first | omega | simp [II_one h]
  | succ j ih =>
    --> j : ℕ
    --> ih : j ≤ mid → ∀ c < channels w, ∀ d < channels w, ∀ (z y : ℕ), need j w z y = 1 ∧ need j w y y = 1 ∧ need j w y z = 1 ∧ need j w z z = 1 → (II scale (fl o w)) ((Op o w j c) (Lf o j z) * (Op o w j d) (Lf o j y)) = block j w c d z y
    --> ⊢ j + 1 ≤ mid → ∀ c < channels w, ∀ d < channels w, ∀ (z y : ℕ), need (j + 1) w z y = 1 ∧ need (j + 1) w y y = 1 ∧ need (j + 1) w y z = 1 ∧ need (j + 1) w z z = 1 → (II scale (fl o w)) ((Op o w (j + 1) c) (Lf o (j + 1) z) * (Op o w (j + 1) d) (Lf o (j + 1) y)) = block (j + 1) w c d z y
    intro hj
    --> hj : j + 1 ≤ mid
    have jN : j < N := by have := mid_lt H; /-> this : mid + 1 + other = N -/ omega
    have rec' : ∀ c d z y, block (j + 1) w c d z y = if y ≤ z then halfOf j (slot w c d) z y else halfOf j (slot w d c) y z := by
      have : j < mid := hj
      rw [mid, H.1.1] at this
      --> this : j < 5 / 2
      clear ih hj jN
      first | omega | (interval_cases j <;> exact fun _ _ _ _ => rfl)
    have key : ∀ c < channels w, ∀ d < channels w, ∀ z y, y ≤ z → need (j + 1) w z y = 1 → need (j + 1) w y y = 1 →
        halfOf j (slot w c d) z y =
        II scale (fl o w) (Op o w (j + 1) c (Lf o (j + 1) z) * Op o w (j + 1) d (Lf o (j + 1) y)) := fun c hc d hd z y l n1 n2 => by
      --> c : ℕ;  hc : c < channels w;  d : ℕ;  hd : d < channels w;  z y : ℕ;  l : y ≤ z
      --> n1 : need (j + 1) w z y = 1;  n2 : need (j + 1) w y y = 1  ⊢ halfOf j (slot w c d) z y = …
      simp only [Lf, map_sum (Op _ _ _ _), map_smul]
      --> ⊢ halfOf j (slot w c d) z y = (II scale (fl o w)) ((∑ x ∈ range (rank j), ∑ x_1 ∈ range (leaves j), node j z x x_1 • (Op o w (j + 1) c) (Lf o j x * b0 o j x_1)) * ∑ x ∈ range (rank j), ∑ x_1 ∈ range (leaves j), node j y x x_1 • (Op o w (j + 1) d) (Lf o j x * b0 o j x_1))
      rw [II_grid]; simp only [halfOf, slot_eq hw hc hd, l, n1, n2, and_self, if_true]
      refine sum_congr rfl fun x _ => cut_sum (fun a _ _ => congrArg _ ?_) fun a _ e => by simp [node, entry, e.not_gt]
      --> x : ℕ;  x✝² : x ∈ range (rank j);  a : ℕ;  x✝¹ : a < leaves j;  x✝ : a < run (noderun j z x)
      --> ⊢ (long)
      simp only [Op_step h jN (Lf_mem o jN.le _) _ hc, Op_step h jN (Lf_mem o jN.le _) _ hd, II_sums, mul_sum _ _ (node _ _ _ _)]
      rw [← sum_product' (range (leaves j)), sum_comm]
      refine sum_congr rfl fun t ht => ?_
      --> t : ℕ;  ht : t ∈ range (terms w)  ⊢ (long)
      split_ifs
      swap; /-> h✝ : ¬outer t = c  ⊢ 0 = ∑ x_1 ∈ range (leaves j) ×ˢ range (rank j), ∑ x_2 ∈ range (terms w), node j y x_1.2 x_1.1 * ((0 * if outer x_2 = d then weight j x_2 else 0) * (II scale (fl o w)) ((Op o w j (Numerics.inner t)) (Lf o j x) * bf o w j (own t) a * ((Op o w j (Numerics.inner x_2)) (Lf o j x_1.2) * bf o w j (own x_2) x_1.1))) -/ simp
      --> h✝ : outer t = c  ⊢ (long)
      rw [sum_comm]
      refine sum_congr rfl fun u hu => ?_
      --> u : ℕ;  hu : u ∈ range (terms w)  ⊢ (long)
      have it := inner_lt (mem_range.1 ht); have iu := inner_lt (mem_range.1 hu)
      --> it : Numerics.inner t < channels w;  iu : Numerics.inner u < channels w  ⊢ (long)
      simp only [firstOf, slot_eq hw it iu, n2, if_true]
      split_ifs
      swap; /-> h✝ : ¬outer u = d  ⊢ 0 = ∑ x_1 ∈ range (leaves j) ×ˢ range (rank j), node j y x_1.2 x_1.1 * (weight j t * 0 * (II scale (fl o w)) ((Op o w j (Numerics.inner t)) (Lf o j x) * bf o w j (own t) a * ((Op o w j (Numerics.inner u)) (Lf o j x_1.2) * bf o w j (own u) x_1.1))) -/ simp
      --> h✝ : outer u = d  ⊢ (long)
      simp only [sum_product, mul_sum]
      refine sum_congr rfl fun b _ => sum_congr rfl fun v _ => ?_
      --> b : ℕ;  x✝¹ : b ∈ range (leaves j);  v : ℕ;  x✝ : v ∈ range (rank j)
      --> ⊢ weight j t * weight j u * (gram w j (own t) (own u) a b * (block j w (Numerics.inner t) (Numerics.inner u) x v * node j y v b)) = node j y v b * (weight j t * weight j u * (II scale (fl o w)) ((Op o w j (Numerics.inner t)) (Lf o j x) * bf o w j (own t) a * ((Op o w j (Numerics.inner u)) (Lf o j v) * bf o w j (own u) b)))
      rw [mul_mul_mul_comm (Op _ _ _ _ _), II_mul h _ (mul_mem (Op_mem jN.le (Lf_mem o jN.le _) _ _) (Op_mem jN.le (Lf_mem o jN.le _) _ _))
        (mul_mem (show bf o w j _ _ ∈ _ from ser_mem _ _) (show bf o w j _ _ ∈ _ from ser_mem _ _)) (blk_dis jN), ih (by omega) _ it _ iu _ _ (by simp [need, Nat.lt_of_succ_le hj]), bf_II h o w jN]
      --> ⊢ … = node j y v b * (weight j t * weight j u * (block j w (Numerics.inner t) (Numerics.inner u) x v * gram w j (own t) (own u) a b))
      ring
    intro c hc d hd z y n
    --> c : ℕ;  hc : c < channels w;  d : ℕ;  hd : d < channels w;  z y : ℕ
    --> n : need (j + 1) w z y = 1 ∧ need (j + 1) w y y = 1 ∧ need (j + 1) w y z = 1 ∧ need (j + 1) w z z = 1
    rw [rec']; split_ifs with e
    --> e : y ≤ z  ⊢ … = halfOf j (slot w c d) z y
    · rw [key c hc d hd z y e n.1 n.2.1]
    --> e : ¬y ≤ z  ⊢ … = halfOf j (slot w d c) y z
    · rw [key d hd c hc y z (by omega) n.2.2.1 n.2.2.2, mul_comm]

def tree (o : Bool) (C : ℕ → ℕ → ℕ → ℝ) : Pol N :=
  ∑ x ∈ range (rank mid), ∑ z ∈ range (rank other), ∑ a ∈ range (leaves mid), C x a z • (Lf o mid x * b0 o mid a * Lf (!o) other z)
def rt (o : Bool) (w t x a z : ℕ) : Pol N :=
  Op o w mid (Numerics.inner (t - 1)) (Lf o mid x) * bf o w mid (own (t - 1)) a * Op (!o) (fl true w) other (joined t) (Lf (!o) other z)
def slice (o : Bool) (w i t x : ℕ) : Pol N :=
  ∑ z ∈ range (rights i), ∑ a ∈ range (leaves mid), tensor i z a x • rt o w t (leftindex i x) a (rightindex i z)

lemma Op_root (H : Facts) (hw : w ≤ N) (x a z : ℕ) : Op o w N 1 (Lf o mid x * b0 o mid a * Lf (!o) other z) =
    ∑ t ∈ range (terms w), factor (t + 1) • rt o w (t + 1) x a z := by
  have h := H.2.2.1.1; have e := mid_lt H
  --> h : 0 < scale;  e : mid + 1 + other = N
  have mN : mid < N := by omega
  have fq : ∀ m ∈ range other, fl o (N - 1 - m) = fl (!o) m := fun m p => by have := mem_range.1 p; unfold fl; /-> m : ℕ;  p : m ∈ range other;  this : m < other  ⊢ (if o = true ∧ N - 1 - m < N then N - 1 - (N - 1 - m) else N - 1 - m) = if (!o) = true ∧ m < N then N - 1 - m else m -/ grind
  have sq : ∀ m ∈ range other, st o (N - 1 - m) = st (!o) m := fun m p => congrArg _ (fq m p)
  rw [two (j := mid + 1) (k := other) (blk_mul (G := b0 o mid a) mN (Lf_mem o mN.le x) (ser_mem _ _)) (Lf_mem (!o) (j := other) (by omega) z)
    (blk_dis' e) (fun m => N - 1 - m) N (fun l e => by have := mem_range.1 e; /-> l : ℕ;  e : l ∈ range (mid + 1);  this : l < mid + 1  ⊢ l < N ∧ st o l ∈ blk o (mid + 1) -/ exact ⟨by omega, (st_blk (by omega)).2 this⟩)
    (fun m p => by have := mem_range.1 p; exact ⟨by omega, by omega, sq m p ▸ (st_blk (by omega)).2 this⟩) fun f => by
      --> f : ℕ → Pol N  ⊢ ∑ l ∈ range N, f l = ∑ l ∈ range (mid + 1), f l + ∑ m ∈ range other, f (N - 1 - m)
      rw [← sum_range_reflect _ other, show range N = range (mid + 1 + other) by rw [e], sum_range_add]
      --> ⊢ ∑ x ∈ range (mid + 1), f x + ∑ x ∈ range other, f (mid + 1 + x) = ∑ l ∈ range (mid + 1), f l + ∑ j ∈ range other, f (N - 1 - (other - 1 - j))
      exact congrArg _ (sum_congr rfl fun m p => congrArg f (by have := mem_range.1 p; /-> m : ℕ;  p : m ∈ range other;  this : m < other  ⊢ mid + 1 + m = N - 1 - (other - 1 - m) -/ omega))]
  have s := fun c => Op_step (w := w) (c := c) h mN (Lf_mem o mN.le x) a
  --> s : ∀ c < channels w, (Op o w (mid + 1) c) (Lf o mid x * b0 o mid a) = ∑ t ∈ range (terms w), (if outer t = c then weight mid t else 0) • ((Op o w mid (Numerics.inner t)) (Lf o mid x) * bf o w mid (own t) a)
  --> ⊢ (long)
  simp only [rt]
  generalize Lf (!o) other z = G
  --> G : Pol N  ⊢ (long)
  split_ifs with q
  --> q : w = N  ⊢ (long)
  · have w' : fl true w = N := by simp [fl, q]
    have e1 : ∑ l ∈ range other, ∑ m ∈ range other, tm o (N - 1 - l) (N - 1 - m) G = Op (!o) N other 1 G := by
      simp only [Op, if_true, LinearMap.sum_apply]
      --> ⊢ … = ∑ x ∈ range other, ∑ d ∈ range other, (tm (!o) x d) G
      exact sum_congr rfl fun l p => sum_congr rfl fun m r => by rw [tm, tm, fq l p, fq m r]
    have e2 : ∑ m ∈ range other, (if N - 1 - m = mid + 1 then 1 else 0 : ℝ) • DD scale (st o (N - 1 - m)) G = Op (!o) N other 2 G := by
      simp only [Op, LinearMap.sum_apply, LinearMap.smul_apply]
      --> ⊢ … = ∑ x ∈ range other, (if x + 1 = other then 1 else 0) • (DD scale (st (!o) x)) G
      exact sum_congr rfl fun m p => by rw [sq m p]; congr 1; /-> m : ℕ;  p : m ∈ range other  ⊢ (if N - 1 - m = mid + 1 then 1 else 0) = if m + 1 = other then 1 else 0 -/ exact if_congr (by have := mem_range.1 p; omega) rfl rfl
    have e3 : ∑ m ∈ range other, ((N - (N - 1 - m : ℕ)) / (N + 1) : ℝ) • (X (st o (N - 1 - m)) * G) = (1 / (N + 1) : ℝ) • Op (!o) N other 3 G := by
      simp only [Op, LinearMap.sum_apply, LinearMap.smul_apply, smul_sum, LinearMap.mulLeft_apply]
      --> ⊢ … = ∑ x ∈ range other, (1 / (↑N + 1)) • (↑x + 1) • (X (st (!o) x) * G)
      exact sum_congr rfl fun m p => by rw [sq m p, cast_rev (by have := mem_range.1 p; omega)]; /-> m : ℕ;  p : m ∈ range other  ⊢ ((↑N - (↑N - 1 - ↑m)) / (↑N + 1)) • (X (st (!o) m) * G) = (1 / (↑N + 1)) • (↑m + 1) • (X (st (!o) m) * G) -/ module
    rw [e1, e2, e3, w', s 1 (by simp [channels, q]), s 2 (by simp [channels, q]), s 3 (by simp [channels, q])]
    simp [terms, q, sum_range_succ, outer, Numerics.weight, Numerics.inner, own, Op_zero, bf0, factor, joined, add_mul]
    module
  --> q : ¬w = N
  --> ⊢ (Op o w (mid + 1) 1) (Lf o mid x * b0 o mid a) * G + Lf o mid x * b0 o mid a * ∑ m ∈ range other, kap w (N - 1 - m) • (DD scale (st o (N - 1 - m))) G = ∑ t ∈ range (terms w), factor (t + 1) • ((Op o w mid (Numerics.inner (t + 1 - 1))) (Lf o mid x) * bf o w mid (own (t + 1 - 1)) a * (Op (!o) (fl true w) other (joined (t + 1))) G)
  · have e1 : ∑ m ∈ range other, kap w (N - 1 - m) • DD scale (st o (N - 1 - m)) G = Op (!o) (fl true w) other 1 G := by
      have wN : w < N := by omega
      simp only [Op, if_neg (fl_lt true wN).ne, LinearMap.sum_apply, LinearMap.smul_apply]
      --> ⊢ … = ∑ x ∈ range other, kap (fl true w) x • (DD scale (st (!o) x)) G
      refine sum_congr rfl fun m p => ?_
      --> m : ℕ;  p : m ∈ range other
      --> ⊢ kap w (N - 1 - m) • (DD scale (st o (N - 1 - m))) G = kap (fl true w) m • (DD scale (st (!o) m)) G
      have := mem_range.1 p
      --> this : m < other
      rw [sq m p, ← kap_fl true wN (by omega)]; congr 2; unfold fl; /-> ⊢ (if true = true ∧ N - 1 - m < N then N - 1 - (N - 1 - m) else N - 1 - m) = m -/ grind
    rw [e1, s 1 (by simp [channels, q])]
    --> ⊢ (∑ t ∈ range (terms w), (if outer t = 1 then weight mid t else 0) • ((Op o w mid (Numerics.inner t)) (Lf o mid x) * bf o w mid (own t) a)) * G + Lf o mid x * b0 o mid a * (Op (!o) (fl true w) other 1) G = …
    simp [terms, q, sum_range_succ, outer, Numerics.weight, Numerics.inner, own, Op_zero, bf0, factor, joined, add_mul]
    --> ⊢ (Op o w mid 1) (Lf o mid x) * b0 o mid a * G + Lf o mid x * bf o w mid 1 a * G + … = Lf o mid x * b0 o mid a * (Op (!o) (fl true w) other 1) G + (Op o w mid 1) (Lf o mid x) * b0 o mid a * G + Lf o mid x * bf o w mid 1 a * G
    module

def Mv (w i y t u : ℕ) : ℝ := factor t * factor u *
  ∑ z ∈ range (min (long i y 0) (rights i)), ∑ a ∈ range (min (reach i y z) (leaves mid)),
    (∑ x ∈ range (min (tall i z a) (lefts i) - y),
      (if x = 0 then 1 / 2 else 1) * block mid w (Numerics.inner (t - 1)) (Numerics.inner (u - 1)) (leftindex i (y + x)) (leftindex i y) * tensor i z a (y + x)) *
    ∑ b ∈ range (min (reach i y 0) (leaves mid)), gram w mid (own (t - 1)) (own (u - 1)) a b *
      ∑ v ∈ range (min (long i y b) (rights i)), right i z (joined t) (joined u) v * tensor i v b y

/-- The checker's version of `Mv` skips sums that vanish, and computes repeated sums once. -/
def skipped (p : Prop) [Decidable p] (n : ℕ) (f : ℕ → ℝ) : ℕ := if p ∧ ∑ x ∈ range n, |f x| = 0 then 0 else 1
def Wc (w i y t u z a : ℕ) : ℝ := if rightsize i z (joined t) (joined u) = 0 ∨ reach i y z ≤ a then 0 else
  ∑ b ∈ range (min (reach i y 0) (leaves mid)), gram w mid (own (t - 1)) (own (u - 1)) a b *
    if rightsize i z (joined t) (joined u) = 0 then 0 else
      ∑ v ∈ range (min (long i y b) (rights i)), right i z (joined t) (joined u) v * tensor i v b y
def Mc (w i y t u : ℕ) : ℝ :=
  let f (x : ℕ) := (if x = 0 then 1 / 2 else 1) * block mid w (Numerics.inner (t - 1)) (Numerics.inner (u - 1)) (leftindex i (y + x)) (leftindex i y)
  factor t * factor u * ∑ z ∈ range (min (long i y 0) (rights i)), ∑ a ∈ range (min (reach i y z) (leaves mid)),
    (if skipped (w < mid ∧ Numerics.inner (u - 1) = 0) (lefts i - y) f = 0 then 0 else ∑ x ∈ range (min (tall i z a) (lefts i) - y), f x * tensor i z a (y + x)) *
    if t = 0 ∨ t = 2 then if (if u = 2 then 0 else u) = 2 then 0 else Wc w i y 0 (if u = 2 then 0 else u) z a
    else if u = 0 ∨ u = 2 then if t = 2 then 0 else if t = 0 then 0 else Wc w i y t 0 z a else Wc w i y t u z a

lemma skipped_sum {p : Prop} [Decidable p] {n r : ℕ} {f : ℕ → ℝ} (g : ℕ → ℝ) (l : r ≤ n) (h : skipped p n f = 0) :
    ∑ x ∈ range r, f x * g x = 0 :=
  sum_eq_zero fun x hx => mul_eq_zero_of_left (abs_eq_zero.1 ((sum_eq_zero_iff_of_nonneg fun _ _ => abs_nonneg _).1
    ((Ne.ite_eq_left_iff zero_ne_one).1 h).2 x (range_mono l hx))) _

lemma Mc_eq (w i y t u : ℕ) : Mc w i y t u = Mv w i y t u := by
  refine congrArg (factor t * factor u * ·) (sum_congr rfl fun z _ => sum_congr rfl fun a ha => congrArg₂ (· * ·)
    (ite_eq_right_iff.2 fun h => (skipped_sum _ (by omega) h).symm) ?_)
  --> z : ℕ;  x✝ : z ∈ range (min (long i y 0) (rights i));  a : ℕ
  --> ha : a ∈ range (min (reach i y z) (leaves mid))
  --> ⊢ (if t = 0 ∨ t = 2 then if (if u = 2 then 0 else u) = 2 then 0 else Wc w i y 0 (if u = 2 then 0 else u) z a else if u = 0 ∨ u = 2 then if t = 2 then 0 else if t = 0 then 0 else Wc w i y t 0 z a else Wc w i y t u z a) = ∑ b ∈ range (min (reach i y 0) (leaves mid)), gram w mid (own (t - 1)) (own (u - 1)) a b * ∑ v ∈ range (min (long i y b) (rights i)), right i z (joined t) (joined u) v * tensor i v b y
  trans Wc w i y t u z a
  --> ⊢ … = Wc w i y t u z a
  · by_cases p : t = 0 ∨ t = 2
    --> p : t = 0 ∨ t = 2
    · rw [if_pos p, if_neg (by split <;> omega)]; /-> ⊢ Wc w i y 0 (if u = 2 then 0 else u) z a = Wc w i y t u z a -/ rcases p with rfl | rfl <;> split <;> subst_vars <;> rfl
    --> p : ¬(t = 0 ∨ t = 2)
    · rw [if_neg p, if_neg (p ∘ .inr), if_neg (p ∘ .inl), ite_eq_right_iff]; /-> ⊢ u = 0 ∨ u = 2 → Wc w i y t 0 z a = Wc w i y t u z a -/ rintro (rfl | rfl) <;> rfl
  --> ⊢ Wc w i y t u z a = …
  by_cases h : rightsize i z (joined t) (joined u) = 0
  --> h : rightsize i z (joined t) (joined u) = 0
  · simp [Wc, h, skipped_sum (n := rights i) (f := right i z (joined t) (joined u)) _ (min_le_right _ _) h]
  --> h : ¬rightsize i z (joined t) (joined u) = 0
  · simp [Wc, h, (lt_min_iff.1 (mem_range.1 ha)).1.not_ge]

def wt (x y : ℕ) : ℝ := if x = y then 1 / 2 else if y < x then 1 else 0

lemma Mv_eq (H : Facts) (o : Bool) {i y t u : ℕ} (hi : i < chambers + Numerics.walls) (hw : w ≤ N) (wi : «where» i = w)
    (hy : y < lefts i) (ht : t ≤ terms w) (hu : u ≤ terms w) :
    Mv w i y t u = ∑ x ∈ range (lefts i), wt x y * II scale (fl o w) (factor t • slice o w i t x * factor u • slice o w i u y) := by
  obtain ⟨h, -, -, shape, mono, -, maps⟩ := H.2.2.1
  --> h : 0 < scale
  --> shape : ∀ a < leaves mid, ∀ i < chambers + Numerics.walls, ∀ z < rights i, ∀ x < lefts i, tensor i z a x = 0 ∨ a < reach i x z ∧ a < reach i x 0 ∧ z < long i x a ∧ z < long i x 0 ∧ x < tall i z a
  --> mono : ∀ i < chambers + Numerics.walls, ∀ x < lefts i - 1, ∀ z < rights i, reach i (x + 1) z ≤ reach i x z ∧ long i (x + 1) 0 ≤ long i x 0
  --> maps : ∀ i < chambers + Numerics.walls, lefts i ≤ rank mid ∧ (∀ x < lefts i, leftindex i x < rank mid ∧ leftplace i (leftindex i x) = x ∧ ∀ y < lefts i, need mid («where» i) (leftindex i x) (leftindex i y) = 1) ∧ ∀ z < rights i, rightindex i z < rank other ∧ rightplace i (rightindex i z) = z ∧ ∀ v < rights i, need other (mirrored i) (rightindex i z) (rightindex i v) = 1
  obtain ⟨-, ml, mr⟩ := maps i hi
  --> ml : ∀ x < lefts i, leftindex i x < rank mid ∧ leftplace i (leftindex i x) = x ∧ ∀ y < lefts i, need mid («where» i) (leftindex i x) (leftindex i y) = 1
  --> mr : ∀ z < rights i, rightindex i z < rank other ∧ rightplace i (rightindex i z) = z ∧ ∀ v < rights i, need other (mirrored i) (rightindex i z) (rightindex i v) = 1
  have mi : mirrored i = fl true w := by simp [mirrored, fl, wi]
  rw [wi] at ml; rw [mi] at mr
  --> ml : ∀ x < lefts i, leftindex i x < rank mid ∧ leftplace i (leftindex i x) = x ∧ ∀ y < lefts i, need mid w (leftindex i x) (leftindex i y) = 1
  --> mr : ∀ z < rights i, rightindex i z < rank other ∧ rightplace i (rightindex i z) = z ∧ ∀ v < rights i, need other (fl true w) (rightindex i z) (rightindex i v) = 1
  have e := mid_lt H
  --> e : mid + 1 + other = N
  have mN : mid < N := by omega
  have ch : ∀ t ≤ terms w, Numerics.inner (t - 1) < channels w ∧ joined t < channels (fl true w) := fun t => by
    --> ht : t✝ ≤ terms w
    --> ⊢ t ≤ terms w → Numerics.inner (t - 1) < channels w ∧ joined t < channels (fl true w)
    have : channels (fl true w) = channels w := if_congr (by unfold fl; grind) rfl rfl
    rw [this]; unfold terms channels; /-> ⊢ (t ≤ if w = N then 8 else 3) → (Numerics.inner (t - 1) < if w = N then 4 else 2) ∧ joined t < if w = N then 4 else 2 -/ split <;> intro q <;> interval_cases t <;> simp [Numerics.inner, joined, outer]
  have r : ∀ x < lefts i, ∀ z < rights i, ∀ v < rights i, ∀ a b,
      II scale (fl o w) (rt o w t (leftindex i x) a (rightindex i z) * rt o w u (leftindex i y) b (rightindex i v)) =
      block mid w (Numerics.inner (t - 1)) (Numerics.inner (u - 1)) (leftindex i x) (leftindex i y) *
      gram w mid (own (t - 1)) (own (u - 1)) a b * right i z (joined t) (joined u) v := fun x hx z hz v hv a b => by
    --> x : ℕ;  hx : x < lefts i;  z : ℕ;  hz : z < rights i;  v : ℕ;  hv : v < rights i;  a b : ℕ
    --> ⊢ (II scale (fl o w)) (rt o w t (leftindex i x) a (rightindex i z) * rt o w u (leftindex i y) b (rightindex i v)) = block mid w (Numerics.inner (t - 1)) (Numerics.inner (u - 1)) (leftindex i x) (leftindex i y) * gram w mid (own (t - 1)) (own (u - 1)) a b * right i z (joined t) (joined u) v
    have m1 := fun c x => Op_mem mN.le (Lf_mem o mN.le x) w c
    --> m1 : ∀ (c x : ℕ), (Op o w mid c) (Lf o mid x) ∈ supported ℝ (blk o mid)
    have m2 := fun e a => show bf o w mid e a ∈ _ from ser_mem _ _
    --> m2 : ∀ (e a : ℕ), bf o w mid e a ∈ supported ℝ {st o mid}
    have m3 := fun c x => Op_mem (j := other) (by omega) (Lf_mem (!o) (by omega) x) (fl true w) c
    --> m3 : ∀ (c x : ℕ), (Op (!o) (fl true w) other c) (Lf (!o) other x) ∈ supported ℝ (blk (!o) other)
    rw [rt, rt, mul_mul_mul_comm, mul_mul_mul_comm (Op _ _ _ _ _),
      II_mul h _ (blk_mul mN (mul_mem (m1 _ _) (m1 _ _)) (mul_mem (m2 _ _) (m2 _ _))) (mul_mem (m3 _ _) (m3 _ _)) (blk_dis' e),
      II_mul h _ (mul_mem (m1 _ _) (m1 _ _)) (mul_mem (m2 _ _) (m2 _ _)) (blk_dis mN), bf_II h o w mN,
      block_eq H o hw _ le_rfl _ (ch t ht).1 _ (ch u hu).1 _ _ ⟨(ml x hx).2.2 y hy, (ml y hy).2.2 y hy, (ml y hy).2.2 x hx, (ml x hx).2.2 x hx⟩,
      show fl o w = fl (!o) (fl true w) by cases o <;> simp [fl_fl] <;> simp [fl],
      block_eq H _ (show fl true w ≤ N by unfold fl; split <;> omega) _ (by unfold other mid; omega) _ (ch t ht).2 _ (ch u hu).2 _ _
        ⟨(mr z hz).2.2 v hv, (mr v hv).2.2 v hv, (mr v hv).2.2 z hz, (mr z hz).2.2 z hz⟩, right, mi]
  have mo : ∀ z < rights i, ∀ x, y ≤ x → x < lefts i → reach i x z ≤ reach i y z ∧ long i x 0 ≤ long i y 0 := fun z hz =>
    Nat.le_induction (by simp) fun x _ ih l => by have := mono i hi x (by omega) z hz; /-> z : ℕ;  hz : z < rights i;  x : ℕ;  x✝ : y ≤ x;  ih : x < lefts i → reach i x z ≤ reach i y z ∧ long i x 0 ≤ long i y 0;  l : x + 1 < lefts i;  this : reach i (x + 1) z ≤ reach i x z ∧ long i (x + 1) 0 ≤ long i x 0  ⊢ reach i (x + 1) z ≤ reach i y z ∧ long i (x + 1) 0 ≤ long i y 0 -/ omega
  trans factor t * factor u * ∑ z ∈ range (rights i), ∑ a ∈ range (leaves mid),
    (∑ x ∈ range (lefts i), wt x y * block mid w (Numerics.inner (t - 1)) (Numerics.inner (u - 1)) (leftindex i x) (leftindex i y) * tensor i z a x) *
    ∑ b ∈ range (leaves mid), gram w mid (own (t - 1)) (own (u - 1)) a b * ∑ v ∈ range (rights i), right i z (joined t) (joined u) v * tensor i v b y
  --> ⊢ Mv w i y t u = factor t * factor u * ∑ z ∈ range (rights i), ∑ a ∈ range (leaves mid), (∑ x ∈ range (lefts i), wt x y * block mid w (Numerics.inner (t - 1)) (Numerics.inner (u - 1)) (leftindex i x) (leftindex i y) * tensor i z a x) * ∑ b ∈ range (leaves mid), gram w mid (own (t - 1)) (own (u - 1)) a b * ∑ v ∈ range (rights i), right i z (joined t) (joined u) v * tensor i v b y
  · have zero : ∀ z < rights i, ∀ a < leaves mid, long i y 0 ≤ z ∨ reach i y z ≤ a →
        ∑ x ∈ range (lefts i), wt x y * block mid w (Numerics.inner (t - 1)) (Numerics.inner (u - 1)) (leftindex i x) (leftindex i y) * tensor i z a x = 0 :=
      fun z hz a ha l => sum_eq_zero fun x hx => by
        --> z : ℕ;  hz : z < rights i;  a : ℕ;  ha : a < leaves mid;  l : long i y 0 ≤ z ∨ reach i y z ≤ a;  x : ℕ
        --> hx : x ∈ range (lefts i)
        --> ⊢ wt x y * block mid w (Numerics.inner (t - 1)) (Numerics.inner (u - 1)) (leftindex i x) (leftindex i y) * tensor i z a x = 0
        have hx := mem_range.1 hx
        --> hx : x < lefts i
        rcases lt_or_ge x y with q | q
        --> q : x < y
        · simp [wt, q.ne, q.not_gt]
        --> q : y ≤ x
        · rw [(shape a ha i hi z hz x hx).resolve_right (by have := mo z hz x q hx; omega), mul_zero]
    refine congrArg _ (cut_sum (fun z hz _ => cut_sum (fun a ha _ => congrArg₂ _ ?_ ?_) fun a ha l => by rw [zero z hz a ha (.inr l), zero_mul])
      fun z hz l => sum_eq_zero fun a ha => by rw [zero z hz a (mem_range.1 ha) (.inl l), zero_mul])
    --> z : ℕ;  hz : z < rights i;  x✝¹ : z < long i y 0;  a : ℕ;  ha : a < leaves mid;  x✝ : a < reach i y z
    --> ⊢ ∑ x ∈ range (min (tall i z a) (lefts i) - y), (if x = 0 then 1 / 2 else 1) * block mid w (Numerics.inner (t - 1)) (Numerics.inner (u - 1)) (leftindex i (y + x)) (leftindex i y) * tensor i z a (y + x) = ∑ x ∈ range (lefts i), …
    · rw [← sum_subset (show Ico y (min (tall i z a) (lefts i)) ⊆ range (lefts i) by intro x; simp) fun x p q => ?_, sum_Ico_eq_sum_range]
      --> ⊢ … = ∑ k ∈ range (min (tall i z a) (lefts i) - y), wt (y + k) y * block mid w (Numerics.inner (t - 1)) (Numerics.inner (u - 1)) (leftindex i (y + k)) (leftindex i y) * tensor i z a (y + k)
      · exact sum_congr rfl fun x _ => by cases x <;> simp [wt]
      --> x : ℕ;  p : x ∈ range (lefts i);  q : x ∉ Ico y (min (tall i z a) (lefts i))
      --> ⊢ wt x y * block mid w (Numerics.inner (t - 1)) (Numerics.inner (u - 1)) (leftindex i x) (leftindex i y) * tensor i z a x = 0
      rcases lt_or_ge x y with l | l
      --> l : x < y
      · simp [wt, l.ne, l.not_gt]
      --> l : y ≤ x
      · simp at p q; /-> p : x < lefts i;  q : y ≤ x → x < tall i z a → lefts i ≤ x -/ rw [(shape a ha i hi z hz x p).resolve_right (by omega), mul_zero]
    --> z : ℕ;  hz : z < rights i;  x✝¹ : z < long i y 0;  a : ℕ;  ha : a < leaves mid;  x✝ : a < reach i y z
    --> ⊢ ∑ b ∈ range (min (reach i y 0) (leaves mid)), … * ∑ v ∈ range (min (long i y b) (rights i)), … = ∑ b ∈ range (leaves mid), gram w mid (own (t - 1)) (own (u - 1)) a b * ∑ v ∈ range (rights i), right i z (joined t) (joined u) v * tensor i v b y
    · exact cut_sum (fun b hb _ => congrArg _ (cut_sum (fun _ _ _ => rfl) fun v hv l => by
        --> b : ℕ;  hb : b < leaves mid;  x✝ : b < reach i y 0;  v : ℕ;  hv : v < rights i;  l : long i y b ≤ v
        --> ⊢ right i z (joined t) (joined u) v * tensor i v b y = 0
        rw [(shape b hb i hi v hv y hy).resolve_right (by omega), mul_zero])) fun b hb l => mul_eq_zero_of_right _ (sum_eq_zero fun v hv => by
        --> b : ℕ;  hb : b < leaves mid;  l : reach i y 0 ≤ b;  v : ℕ;  hv : v ∈ range (rights i)
        --> ⊢ right i z (joined t) (joined u) v * tensor i v b y = 0
        rw [(shape b hb i hi v (mem_range.1 hv) y hy).resolve_right (by omega), mul_zero])
  --> ⊢ factor t * factor u * ∑ z ∈ range (rights i), ∑ a ∈ range (leaves mid), (∑ x ∈ range (lefts i), wt x y * block mid w (Numerics.inner (t - 1)) (Numerics.inner (u - 1)) (leftindex i x) (leftindex i y) * tensor i z a x) * ∑ b ∈ range (leaves mid), gram w mid (own (t - 1)) (own (u - 1)) a b * ∑ v ∈ range (rights i), right i z (joined t) (joined u) v * tensor i v b y = …
  · simp only [smul_mul_smul_comm, map_smul, slice, II_grid, smul_eq_mul]
    --> ⊢ … = ∑ x ∈ range (lefts i), wt x y * (factor t * factor u * ∑ x_1 ∈ range (rights i), ∑ i_1 ∈ range (leaves mid), tensor i x_1 i_1 x * ∑ j ∈ range (leaves mid), ∑ v ∈ range (rights i), tensor i v j y * (II scale (fl o w)) (rt o w t (leftindex i x) i_1 (rightindex i x_1) * rt o w u (leftindex i y) j (rightindex i v)))
    simp only [sum_mul (range (lefts i))]
    --> ⊢ factor t * factor u * ∑ x ∈ range (rights i), ∑ x_1 ∈ range (leaves mid), ∑ i_1 ∈ range (lefts i), wt i_1 y * block mid w (Numerics.inner (t - 1)) (Numerics.inner (u - 1)) (leftindex i i_1) (leftindex i y) * tensor i x x_1 i_1 * ∑ b ∈ range (leaves mid), gram w mid (own (t - 1)) (own (u - 1)) x_1 b * ∑ v ∈ range (rights i), right i x (joined t) (joined u) v * tensor i v b y = …
    simp only [mul_sum]
    rw [sum_comm (s := range (lefts i))]
    refine sum_congr rfl fun z hz => sum_comm.trans (sum_congr rfl fun x hx => sum_congr rfl fun a _ => sum_congr rfl fun b _ => sum_congr rfl fun v hv => ?_)
    --> z : ℕ;  hz : z ∈ range (rights i);  x : ℕ;  hx : x ∈ range (lefts i);  a : ℕ
    --> x✝¹ : a ∈ range (leaves mid);  b : ℕ;  x✝ : b ∈ range (leaves mid);  v : ℕ;  hv : v ∈ range (rights i)
    --> ⊢ (long)
    rw [r x (mem_range.1 hx) z (mem_range.1 hz) v (mem_range.1 hv)]; ring

/-- The three integrals of a function `f` and its image `g`. -/
def three (w : ℕ) (f g : Pol N) : ℕ → ℝ
  | 0 => II scale w (f * f)
  | 1 => II scale w (g * f)
  | _ => II scale w (g * g)

lemma sum_listed {n r : ℕ} {f g : ℕ → ℕ} {P : ℕ → Pol N} (a : ∀ x < n, f x < r ∧ g (f x) = x) (b : ∀ x < r, ¬(g x < n ∧ f (g x) = x) → P x = 0) :
    ∑ x ∈ range r, P x = ∑ x ∈ range n, P (f x) :=
  (sum_of_injOn f (fun x p y q e => by rw [← (a x (by simpa using p)).2, e, (a y (by simpa using q)).2])
    (fun x p => by simpa using (a x (by simpa using p)).1) (fun x p q => b x (mem_range.1 p) fun h => q ⟨g x, by simpa using h.1, h.2⟩)
    fun _ _ => rfl).symm

lemma tree_whole (H : Facts) (o : Bool) {i : ℕ} (hi : i < chambers + Numerics.walls) : tree o (whole i) =
    ∑ x ∈ range (lefts i), ∑ z ∈ range (rights i), ∑ a ∈ range (leaves mid),
      tensor i z a x • (Lf o mid (leftindex i x) * b0 o mid a * Lf (!o) other (rightindex i z)) := by
  obtain ⟨-, -, -, -, -, cover, maps⟩ := H.2.2.1
  --> cover : ∀ x < rank mid, ∀ i < chambers + Numerics.walls, ∀ z < rank other, leftplace i x < lefts i ∧ leftindex i (leftplace i x) = x ∧ rightplace i z < rights i ∧ rightindex i (rightplace i z) = z ∨ ∀ a < leaves mid, whole i x a z = 0
  --> maps : ∀ i < chambers + Numerics.walls, lefts i ≤ rank mid ∧ (∀ x < lefts i, leftindex i x < rank mid ∧ leftplace i (leftindex i x) = x ∧ ∀ y < lefts i, need mid («where» i) (leftindex i x) (leftindex i y) = 1) ∧ ∀ z < rights i, rightindex i z < rank other ∧ rightplace i (rightindex i z) = z ∧ ∀ v < rights i, need other (mirrored i) (rightindex i z) (rightindex i v) = 1
  obtain ⟨-, ml, mr⟩ := maps i hi
  --> ml : ∀ x < lefts i, leftindex i x < rank mid ∧ leftplace i (leftindex i x) = x ∧ ∀ y < lefts i, need mid («where» i) (leftindex i x) (leftindex i y) = 1
  --> mr : ∀ z < rights i, rightindex i z < rank other ∧ rightplace i (rightindex i z) = z ∧ ∀ v < rights i, need other (mirrored i) (rightindex i z) (rightindex i v) = 1
  refine (sum_listed (g := leftplace i) (fun x h => ⟨(ml x h).1, (ml x h).2.1⟩) fun x hx n => ?_).trans (sum_congr rfl fun x hx =>
    sum_listed (g := rightplace i) (fun z h => ⟨(mr z h).1, (mr z h).2.1⟩) fun z hz n => ?_)
  --> x : ℕ;  hx : x < rank mid;  n : ¬(leftplace i x < lefts i ∧ leftindex i (leftplace i x) = x)
  --> ⊢ ∑ z ∈ range (rank other), ∑ a ∈ range (leaves mid), whole i x a z • (Lf o mid x * b0 o mid a * Lf (!o) other z) = 0
  · exact sum_eq_zero fun z hz => sum_eq_zero fun a ha => by
      --> z : ℕ;  hz : z ∈ range (rank other);  a : ℕ;  ha : a ∈ range (leaves mid)
      rw [(cover x hx i hi z (mem_range.1 hz)).resolve_left (fun h => n ⟨h.1, h.2.1⟩) a (mem_range.1 ha), zero_smul]
  --> x : ℕ;  hx : x ∈ range (lefts i);  z : ℕ;  hz : z < rank other
  --> n : ¬(rightplace i z < rights i ∧ rightindex i (rightplace i z) = z)
  --> ⊢ ∑ a ∈ range (leaves mid), whole i (leftindex i x) a z • (… * Lf (!o) other z) = 0
  · exact sum_eq_zero fun a ha => by
      --> a : ℕ;  ha : a ∈ range (leaves mid)
      rw [(cover _ (ml x (mem_range.1 hx)).1 i hi z hz).resolve_left (fun h => n h.2.2) a (mem_range.1 ha), zero_smul]

lemma job_eq (H : Facts) (o : Bool) {i : ℕ} (hi : i < chambers + Numerics.walls) (hw : w ≤ N) (e : «where» i = w) :
    ∀ q < 3, |three (fl o w) (tree o (whole i)) (Op o w N 1 (tree o (whole i))) q - job i q| ≤
      2 * (rank mid * tolerance) := by
  have le := (H.2.2.1.2.2.2.2.2.2 i hi).1
  --> le : lefts i ≤ rank mid
  let f (x : ℕ) := factor 0 • slice o w i 0 x
  let g (x : ℕ) := ∑ t ∈ range (terms w), factor (t + 1) • slice o w i (t + 1) x
  have eg : Op o w N 1 (tree o (whole i)) = ∑ x ∈ range (lefts i), g x := by
    simp only [tree_whole H o hi, map_sum, map_smul, Op_root H hw, g, slice, smul_sum]
    --> ⊢ ∑ x ∈ range (lefts i), ∑ x_1 ∈ range (rights i), ∑ x_2 ∈ range (leaves mid), ∑ x_3 ∈ range (terms w), tensor i x_1 x_2 x • factor (x_3 + 1) • rt o w (x_3 + 1) (leftindex i x) x_2 (rightindex i x_1) = ∑ x ∈ range (lefts i), ∑ t ∈ range (terms w), ∑ x_1 ∈ range (rights i), ∑ x_2 ∈ range (leaves mid), factor (t + 1) • tensor i x_1 x_2 x • rt o w (t + 1) (leftindex i x) x_2 (rightindex i x_1)
    refine sum_congr rfl fun x _ => ?_
    --> x : ℕ;  x✝ : x ∈ range (lefts i)
    --> ⊢ ∑ x_1 ∈ range (rights i), ∑ x_2 ∈ range (leaves mid), ∑ x_3 ∈ range (terms w), tensor i x_1 x_2 x • factor (x_3 + 1) • rt o w (x_3 + 1) (leftindex i x) x_2 (rightindex i x_1) = ∑ t ∈ range (terms w), ∑ x_1 ∈ range (rights i), ∑ x_2 ∈ range (leaves mid), factor (t + 1) • tensor i x_1 x_2 x • rt o w (t + 1) (leftindex i x) x_2 (rightindex i x_1)
    rw [sum_comm (s := range (terms w))]
    --> ⊢ … = ∑ y ∈ range (rights i), ∑ x_1 ∈ range (terms w), ∑ x_2 ∈ range (leaves mid), factor (x_1 + 1) • tensor i y x_2 x • rt o w (x_1 + 1) (leftindex i x) x_2 (rightindex i y)
    exact sum_congr rfl fun z _ => sum_comm.trans (sum_congr rfl fun _ _ => sum_congr rfl fun _ _ => smul_comm _ _ _)
  have ef : (tree o (whole i)) = ∑ x ∈ range (lefts i), f x := by
    simp [tree_whole H o hi, f, factor, Numerics.weight, slice, rt, Numerics.inner, own, joined, Op_zero, bf0]
  rw [eg, ef]
  --> ⊢ ∀ q < 3, |three (fl o w) (∑ x ∈ range (lefts i), f x) (∑ x ∈ range (lefts i), g x) q - job i q| ≤ 2 * (↑(rank mid) * tolerance)
  let R (f g : ℕ → Pol N) (y : ℕ) := ∑ x ∈ range (lefts i), wt x y * II scale (fl o w) (f x * g y)
  have tri : ∀ f g, II scale (fl o w) ((∑ x ∈ range (lefts i), f x) * ∑ x ∈ range (lefts i), g x) =
      ∑ y ∈ range (lefts i), R f g y + ∑ y ∈ range (lefts i), R g f y := fun f g => by
    --> eg : (Op o w N 1) (tree o (whole i)) = ∑ x ∈ range (lefts i), g✝ x
    --> ef : tree o (whole i) = ∑ x ∈ range (lefts i), f✝ x
    --> ⊢ (II scale (fl o w)) ((∑ x ∈ range (lefts i), f x) * ∑ x ∈ range (lefts i), g x) = ∑ y ∈ range (lefts i), R f g y + ∑ y ∈ range (lefts i), R g f y
    simp only [R]; rw [sum_comm]; simp only [sum_mul_sum, map_sum, ← sum_add_distrib]
    --> ⊢ ∑ x ∈ range (lefts i), ∑ x_1 ∈ range (lefts i), (II scale (fl o w)) (f x * g x_1) = ∑ x ∈ range (lefts i), ∑ x_1 ∈ range (lefts i), (wt x x_1 * (II scale (fl o w)) (f x * g x_1) + wt x_1 x * (II scale (fl o w)) (g x_1 * f x))
    refine sum_congr rfl fun x _ => sum_congr rfl fun y _ => ?_
    --> x : ℕ;  x✝¹ : x ∈ range (lefts i);  y : ℕ;  x✝ : y ∈ range (lefts i)
    --> ⊢ (II scale (fl o w)) (f x * g y) = wt x y * (II scale (fl o w)) (f x * g y) + wt y x * (II scale (fl o w)) (g y * f x)
    rw [mul_comm (g y)]; unfold wt; /-> ⊢ (II scale (fl o w)) (f x * g y) = (if x = y then 1 / 2 else if y < x then 1 else 0) * (II scale (fl o w)) (f x * g y) + (if y = x then 1 / 2 else if x < y then 1 else 0) * (II scale (fl o w)) (f x * g y) -/ split_ifs <;> first | omega | ring
  have err : ∀ q < 3, |∑ y ∈ range (lefts i), ((if 2 = q then R g g y else 0) + (if 1 = q then R g f y + R f g y else 0) + (if 0 = q then R f f y else 0)) -
      ∑ y ∈ range (lefts i), estimate i y q| ≤ lefts i * tolerance := fun q hq => by
    --> q : ℕ;  hq : q < 3
    --> ⊢ |∑ y ∈ range (lefts i), (((if 2 = q then R g g y else 0) + if 1 = q then R g f y + R f g y else 0) + if 0 = q then R f f y else 0) - ∑ y ∈ range (lefts i), estimate i y q| ≤ ↑(lefts i) * tolerance
    rw [← sum_sub_distrib]
    --> ⊢ |∑ x ∈ range (lefts i), ((((if 2 = q then R g g x else 0) + if 1 = q then R g f x + R f g x else 0) + if 0 = q then R f f x else 0) - estimate i x q)| ≤ ↑(lefts i) * tolerance
    refine (abs_sum_le_sum_abs _ _).trans ((sum_le_card_nsmul _ _ tolerance fun y hy => ?_).trans (by simp))
    --> y : ℕ;  hy : y ∈ range (lefts i)
    --> ⊢ |(((if 2 = q then R g g y else 0) + if 1 = q then R g f y + R f g y else 0) + if 0 = q then R f f y else 0) - estimate i y q| ≤ tolerance
    have hy := mem_range.1 hy
    --> hy : y < lefts i
    have a := (H.2.2.2.1 y (by omega) i hi).resolve_left (by omega)
    --> a : agrees i y = 1
    have a : |∑ t ∈ range (terms w + 1), ∑ u ∈ range (terms w + 1), (if min t 1 + min u 1 = q then Mc w i y t u else 0) - estimate i y q| ≤ tolerance := by
      rw [← e]; /-> ⊢ |(∑ t ∈ range (terms («where» i) + 1), ∑ u ∈ range (terms («where» i) + 1), if min t 1 + min u 1 = q then Mc («where» i) i y t u else 0) - estimate i y q| ≤ tolerance -/ exact (Ne.ite_eq_left_iff one_ne_zero).1 a q hq
    refine le_of_eq_of_le (congrArg (|· - estimate i y q|) ?_) a
    --> ⊢ … = ∑ t ∈ range (terms w + 1), ∑ u ∈ range (terms w + 1), if min t 1 + min u 1 = q then Mc w i y t u else 0
    rw [sum_congr rfl fun t ht => sum_congr rfl fun u hu => by rw [Mc_eq, Mv_eq H o hi hw e hy (mem_range_succ_iff.1 ht) (mem_range_succ_iff.1 hu)]]
    --> ⊢ … = ∑ t ∈ range (terms w + 1), ∑ u ∈ range (terms w + 1), if min t 1 + min u 1 = q then ∑ x ∈ range (lefts i), wt x y * (II scale (fl o w)) (factor t • slice o w i t x * factor u • slice o w i u y) else 0
    simp only [sum_range_succ' _ (terms w), min_eq_right (Nat.le_add_left 1 _), Nat.zero_min, sum_add_distrib, R, f, g, sum_mul_sum]
    simp only [sum_mul, mul_sum, map_sum, sum_comm (s := range (lefts i)) (t := range (terms w))]
    interval_cases q <;> simp [-smul_mul_assoc, -Algebra.mul_smul_comm, -Algebra.smul_mul_assoc]
  intro q hq
  --> q : ℕ;  hq : q < 3
  have a := err q hq
  --> a : |∑ y ∈ range (lefts i), (((if 2 = q then R g g y else 0) + if 1 = q then R g f y + R f g y else 0) + if 0 = q then R f f y else 0) - ∑ y ∈ range (lefts i), estimate i y q| ≤ ↑(lefts i) * tolerance
  have t0 := H.2.2.1.2.1
  --> t0 : 0 ≤ tolerance
  have : 0 ≤ lefts i * tolerance := by positivity
  have : lefts i * tolerance ≤ rank mid * tolerance := by gcongr
  interval_cases q <;> simp only [three, tri, job] <;> norm_num [sum_add_distrib, abs_le] at a ⊢ <;> constructor <;> linarith

lemma sum_fl (o : Bool) (f : ℕ → Pol N) : ∑ l ∈ range N, f (fl o l) = ∑ l ∈ range N, f l := by
  cases o
  --> ⊢ ∑ l ∈ range N, f (fl false l) = ∑ l ∈ range N, f l
  · simp [fl]
  --> ⊢ ∑ l ∈ range N, f (fl true l) = ∑ l ∈ range N, f l
  · rw [← sum_range_reflect f]; /-> ⊢ ∑ l ∈ range N, f (fl true l) = ∑ j ∈ range N, f (N - 1 - j) -/ exact sum_congr rfl fun l h => by simp [fl, mem_range.1 h]

lemma Op_ham (o : Bool) (F : Pol N) : Op o N N 1 F = ham scale (1 / 2) F := by
  simp only [Op, if_true, LinearMap.sum_apply, tm, ham, sub_self, zero_smul, add_zero]
  --> ⊢ ∑ x ∈ range N, ∑ d ∈ range N, (term N scale (fl o x) (fl o d)) F = ∑ l ∈ range N, ∑ m ∈ range N, (term N scale l m) F
  rw [← sum_fl o fun l => ∑ m ∈ range N, term N scale l m F]
  --> ⊢ … = ∑ l ∈ range N, ∑ m ∈ range N, (term N scale (fl o l) m) F
  exact sum_congr rfl fun l _ => sum_fl o fun m => term N scale _ m F

lemma Op_flux (o : Bool) (h : w < N) (F : Pol N) : Op o w N 1 F = flux scale (fl o w) F := by
  simp only [Op, if_neg h.ne, LinearMap.sum_apply]
  --> ⊢ ∑ d ∈ range N, (kap w d • DD scale (st o d)) F = flux scale (fl o w) F
  rw [flux, ← sum_fl o fun m => kap _ m • DD scale (ix N m) F]
  --> ⊢ … = ∑ l ∈ range N, kap (fl o w) (fl o l) • (DD scale (ix N (fl o l))) F
  exact sum_congr rfl fun m p => by rw [kap_fl o h (mem_range.1 p)]; /-> m : ℕ;  p : m ∈ range N  ⊢ (kap w m • DD scale (st o m)) F = kap w m • (DD scale (ix N (fl o m))) F -/ rfl

def vec (k : ℕ) : Pol N := tree false (core k)

lemma mirror (H : Facts) (s : other = mid) (hk : k ≤ N) : tree true (core (N - k)) = vec k := by
  have e := mid_lt H
  --> e : mid + 1 + other = N
  have b : ∀ a, b0 true mid a = b0 false mid a := fun a => by rw [b0, b0, st, st]; congr 2; unfold fl; /-> a : ℕ  ⊢ (if true = true ∧ mid < N then N - 1 - mid else mid) = if false = true ∧ mid < N then N - 1 - mid else mid -/ grind
  simp only [vec, tree, s, b]
  --> ⊢ ∑ x ∈ range (rank mid), ∑ x_1 ∈ range (rank mid), ∑ x_2 ∈ range (leaves mid), core (N - k) x x_2 x_1 • (Lf true mid x * b0 false mid x_2 * Lf (!true) mid x_1) = ∑ x ∈ range (rank mid), ∑ x_1 ∈ range (rank mid), ∑ x_2 ∈ range (leaves mid), core k x x_2 x_1 • (Lf false mid x * b0 false mid x_2 * Lf (!false) mid x_1)
  refine sum_comm.trans (sum_congr rfl fun x _ => sum_congr rfl fun z _ => sum_congr rfl fun a _ => congrArg₂ _ ?_ (by simp; /-> x : ℕ;  x✝² : x ∈ range (rank mid);  z : ℕ;  x✝¹ : z ∈ range (rank mid);  a : ℕ;  x✝ : a ∈ range (leaves mid)  ⊢ Lf true mid z * b0 false mid a * Lf false mid x = Lf false mid x * b0 false mid a * Lf true mid z -/ ring))
  --> x : ℕ;  x✝² : x ∈ range (rank mid);  z : ℕ;  x✝¹ : z ∈ range (rank mid);  a : ℕ
  --> x✝ : a ∈ range (leaves mid)  ⊢ core (N - k) z a x = core k x a z
  simp only [core, chambers, if_pos s, Nat.sub_sub_self hk]; /-> ⊢ (if N - k < mid + 1 then given (N - k) z a x else given k x a z) = if k < mid + 1 then given k x a z else given (N - k) z a x -/ split_ifs <;> first | omega | rfl

lemma near_sum (H : Facts) {n : ℕ} (l : n ≤ N + 1) {a b : ℕ → ℝ} (h : ∀ k < n, |a k - b k| ≤ 2 * (rank mid * tolerance)) :
    |∑ k ∈ range n, a k - ∑ k ∈ range n, b k| ≤ error := by
  have := H.2.2.1.2.1
  --> this : 0 ≤ tolerance
  rw [← sum_sub_distrib]
  --> ⊢ |∑ x ∈ range n, (a x - b x)| ≤ error
  refine (abs_sum_le_sum_abs _ _).trans ((sum_le_card_nsmul _ _ _ fun k p => h k (mem_range.1 p)).trans ?_)
  --> ⊢ #(range n) • (2 * (↑(rank mid) * tolerance)) ≤ error
  rw [error, card_range, nsmul_eq_mul]; gcongr; /-> ⊢ ↑n ≤ ↑N + 1 -/ exact_mod_cast l

lemma inside_eq (H : Facts) (q : ℕ) (hq : q < 3) : |∑ k ∈ range (N + 1), three N (vec k) (ham scale (1 / 2) (vec k)) q - inside q| ≤ error := by
  refine near_sum H le_rfl fun k hk => ?_
  --> k : ℕ;  hk : k < N + 1
  --> ⊢ |… - job (if k < chambers then k else N - k) q| ≤ 2 * (↑(rank mid) * tolerance)
  have e := mid_lt H
  --> e : mid + 1 + other = N
  have key : ∀ o, ∀ k < chambers, |three N (tree o (core k)) (ham scale (1 / 2) (tree o (core k))) q - job k q| ≤ 2 * (rank mid * tolerance) := fun o k l => by
    --> hk : k✝ < N + 1;  o : Bool;  l : k < chambers
    --> ⊢ |three N (tree o (core k)) (ham scale (1 / 2) (tree o (core k))) q - job k q| ≤ 2 * (↑(rank mid) * tolerance)
    simpa [show whole k = core k by ext; simp [whole, l], Op_ham, fl] using job_eq H o (i := k) (by omega) le_rfl (if_pos l) q hq
  split_ifs with l
  --> l : k < chambers
  --> ⊢ |three N (vec k) (ham scale (1 / 2) (vec k)) q - job k q| ≤ 2 * (↑(rank mid) * tolerance)
  · exact key _ _ l
  --> l : ¬k < chambers
  --> ⊢ |three N (vec k) (ham scale (1 / 2) (vec k)) q - job (N - k) q| ≤ 2 * (↑(rank mid) * tolerance)
  have s : other = mid := by unfold chambers at l; /-> l : ¬k < if other = mid then mid + 1 else N + 1 -/ grind
  rw [← mirror H s (by omega)]; /-> ⊢ |three N (tree true (core (N - k))) (ham scale (1 / 2) (tree true (core (N - k)))) q - job (N - k) q| ≤ 2 * (↑(rank mid) * tolerance) -/ exact key _ _ (by simp only [chambers, if_pos s] at l ⊢; /-> l : ¬k < mid + 1  ⊢ N - k < mid + 1 -/ omega)

lemma onwalls_eq (H : Facts) (q : ℕ) (hq : q < 3) :
    |∑ l ∈ range N, three l (vec l + vec (l + 1)) (flux scale l (vec l + vec (l + 1))) q - onwalls q| ≤ error := by
  refine near_sum H N.le_succ fun k hk => ?_
  --> k : ℕ;  hk : k < N
  --> ⊢ |three k (vec k + vec (k + 1)) (flux scale k (vec k + vec (k + 1))) q - job (chambers + if k < Numerics.walls then k else N - 1 - k) q| ≤ 2 * (↑(rank mid) * tolerance)
  have e := mid_lt H
  --> e : mid + 1 + other = N
  have key : ∀ o, ∀ k < Numerics.walls, k < N → |three (fl o k) (tree o (core k) + tree o (core (k + 1)))
      (flux scale (fl o k) (tree o (core k) + tree o (core (k + 1)))) q - job (chambers + k) q| ≤ 2 * (rank mid * tolerance) := fun o k l h => by
    --> hk : k✝ < N;  o : Bool;  l : k < Numerics.walls;  h : k < N
    --> ⊢ |three (fl o k) (tree o (core k) + tree o (core (k + 1))) (flux scale (fl o k) (tree o (core k) + tree o (core (k + 1)))) q - job (chambers + k) q| ≤ 2 * (↑(rank mid) * tolerance)
    have := job_eq H o (i := chambers + k) (by omega) h.le (by simp [«where»]) q hq
    --> this : |three (fl o k) (tree o (whole (chambers + k))) ((Op o k N 1) (tree o (whole (chambers + k)))) q - job (chambers + k) q| ≤ 2 * (↑(rank mid) * tolerance)
    rwa [Op_flux o h, show tree o (whole (chambers + k)) = tree o (core k) + tree o (core (k + 1)) by
      simp [tree, whole, add_smul, sum_add_distrib]] at this
  split_ifs with l
  --> l : k < Numerics.walls  ⊢ |… - job (chambers + k) q| ≤ 2 * (↑(rank mid) * tolerance)
  · exact key false _ l hk
  --> l : ¬k < Numerics.walls  ⊢ |… - job (chambers + (N - 1 - k)) q| ≤ 2 * (↑(rank mid) * tolerance)
  have s : other = mid := by unfold Numerics.walls at l; /-> l : ¬k < if other = mid then mid + 1 else N -/ grind
  have := key true (N - 1 - k) (by simp only [Numerics.walls, if_pos s] at l ⊢; omega) (by omega)
  --> this : |three (fl true (N - 1 - k)) (tree true (core (N - 1 - k)) + tree true (core (N - 1 - k + 1))) (flux scale (fl true (N - 1 - k)) (tree true (core (N - 1 - k)) + tree true (core (N - 1 - k + 1)))) q - job (chambers + (N - 1 - k)) q| ≤ 2 * (↑(rank mid) * tolerance)
  rwa [show fl true (N - 1 - k) = k by unfold fl; grind, show N - 1 - k + 1 = N - k by omega, mirror H s hk.le,
    show core (N - 1 - k) = core (N - (k + 1)) by congr 1; omega, mirror H s hk, add_comm (vec _)] at this

lemma Lf_eval {v : Sp (N + 1)} (z : v (st o l) = 0) : ∀ j y, l < j → kind j y ≠ l + 1 → eval v (Lf o j y) = 0
  | j + 1, y, h, k => by
    --> ⊢ (eval v) (Lf o (j + 1) y) = 0
    simp only [Lf, map_sum, smul_eval, map_mul]
    --> ⊢ ∑ x ∈ range (rank j), ∑ x_1 ∈ range (leaves j), node j y x x_1 * ((eval v) (Lf o j x) * (eval v) (b0 o j x_1)) = 0
    refine sum_eq_zero fun x _ => sum_eq_zero fun a _ => ?_
    --> x : ℕ;  x✝¹ : x ∈ range (rank j);  a : ℕ;  x✝ : a ∈ range (leaves j)
    --> ⊢ node j y x a * ((eval v) (Lf o j x) * (eval v) (b0 o j a)) = 0
    rw [node]; split_ifs with q
    swap; /-> q : ¬(0 < a ∧ kind (j + 1) y = kind j x ∨ a = 0 ∧ kind j x = 0 ∧ kind (j + 1) y = j + 1)  ⊢ 0 * ((eval v) (Lf o j x) * (eval v) (b0 o j a)) = 0 -/ simp
    --> q : 0 < a ∧ kind (j + 1) y = kind j x ∨ a = 0 ∧ kind j x = 0 ∧ kind (j + 1) y = j + 1
    --> ⊢ nodeunit j y * entry (noderun j y x) a * ((eval v) (Lf o j x) * (eval v) (b0 o j a)) = 0
    by_cases e : l = j
    --> e : l = j
    · rw [← e, b0_eval z (by omega)]; /-> ⊢ nodeunit l y * entry (noderun l y x) a * ((eval v) (Lf o l x) * 0) = 0 -/ simp
    --> e : ¬l = j
    · rw [Lf_eval z j x (by omega) (by omega)]; /-> ⊢ nodeunit j y * entry (noderun j y x) a * (0 * (eval v) (b0 o j a)) = 0 -/ simp

lemma vec_trial (H : Facts) : Trial vec := by
  have e := mid_lt H
  --> e : mid + 1 + other = N
  have mN : mid < N := by omega
  refine ⟨fun k => ?_, fun l hl v z => ?_⟩
  --> k : ℕ  ⊢ (pderiv (Fin.last N)) (vec k) = 0
  · simp only [vec, tree, map_sum, Derivation.map_smul]
    --> ⊢ ∑ x ∈ range (rank mid), ∑ x_1 ∈ range (rank other), ∑ x_2 ∈ range (leaves mid), core k x x_2 x_1 • (pderiv (Fin.last N)) (Lf false mid x * b0 false mid x_2 * Lf (!false) other x_1) = 0
    refine sum_eq_zero fun x _ => sum_eq_zero fun z _ => sum_eq_zero fun a _ => ?_
    --> x : ℕ;  x✝² : x ∈ range (rank mid);  z : ℕ;  x✝¹ : z ∈ range (rank other);  a : ℕ
    --> x✝ : a ∈ range (leaves mid)
    --> ⊢ core k x a z • (pderiv (Fin.last N)) (Lf false mid x * b0 false mid a * Lf (!false) other z) = 0
    rw [pderiv_mul, pderiv_off (blk_mul (G := b0 false mid a) mN (Lf_mem false mN.le x) (ser_mem _ _)) (by simp [blk, fl]; /-> ⊢ mid < N -/ omega),
      pderiv_off (Lf_mem (j := other) _ (by omega) z) (by simp [blk, fl]; /-> ⊢ other ≤ N -/ omega)]
    --> ⊢ core k x a z • (0 * Lf (!false) other z + Lf false mid x * b0 false mid a * 0) = 0
    simp
  --> l : ℕ;  hl : l < N;  v : Sp (N + 1);  z : v (ix N l) = 0
  --> ⊢ (eval v) (vec (l + 1)) = (eval v) (vec l) ∧ ∀ k < N + 1, k ≠ l → k ≠ l + 1 → (eval v) (vec k) = 0
  have zero : ∀ x a y, ¬(if l < mid then kind mid x = l + 1 else if l = mid then a = 0 else kind other y = N - l) →
      eval v (Lf false mid x * b0 false mid a * Lf (!false) other y) = 0 := fun x a y h => by
    --> x a y : ℕ
    --> h : ¬if l < mid then kind mid x = l + 1 else if l = mid then a = 0 else kind other y = N - l
    --> ⊢ (eval v) (Lf false mid x * b0 false mid a * Lf (!false) other y) = 0
    have z' : v (st false l) = 0 := z
    simp only [map_mul]; split_ifs at h with p q
    --> p : l < mid;  h : ¬kind mid x = l + 1
    --> ⊢ (eval v) (Lf false mid x) * (eval v) (b0 false mid a) * (eval v) (Lf (!false) other y) = 0
    · simp [Lf_eval z' mid x p h]
    --> p : ¬l < mid;  q : l = mid;  h : ¬a = 0
    --> ⊢ (eval v) (Lf false mid x) * (eval v) (b0 false mid a) * (eval v) (Lf (!false) other y) = 0
    · rw [← q, b0_eval z' (by omega)]; /-> ⊢ (eval v) (Lf false l x) * 0 * (eval v) (Lf (!false) other y) = 0 -/ simp
    --> p : ¬l < mid;  q : ¬l = mid;  h : ¬kind other y = N - l
    --> ⊢ (eval v) (Lf false mid x) * (eval v) (b0 false mid a) * (eval v) (Lf (!false) other y) = 0
    · rw [Lf_eval (l := N - 1 - l) (by rwa [st, show fl (!false) (N - 1 - l) = l by unfold fl; grind]) other y (by omega) (by omega), mul_zero]
  have c := fun x p y q a r => H.2.2.1.2.2.1 x (mem_range.1 p) y (mem_range.1 q) a (mem_range.1 r) l hl
  --> c : ∀ x ∈ range (rank mid), ∀ y ∈ range (rank other), ∀ a ∈ range (leaves mid), (¬if l < mid then kind mid x = l + 1 else if l = mid then a = 0 else kind other y = N - l) ∨ core (l + 1) x a y = core l x a y ∧ ∀ k < N + 1, k = l ∨ k = l + 1 ∨ core k x a y = 0
  simp only [vec, tree, map_sum, smul_eval]
  refine ⟨sum_congr rfl fun x p => sum_congr rfl fun y q => sum_congr rfl fun a r => ?_,
    fun k hk k1 k2 => sum_eq_zero fun x p => sum_eq_zero fun y q => sum_eq_zero fun a r => ?_⟩ <;> rcases c x p y q a r with h | h
  --> x : ℕ;  p : x ∈ range (rank mid);  y : ℕ;  q : y ∈ range (rank other);  a : ℕ
  --> r : a ∈ range (leaves mid)
  --> h : ¬if l < mid then kind mid x = l + 1 else if l = mid then a = 0 else kind other y = N - l
  --> ⊢ core (l + 1) x a y * (eval v) (Lf false mid x * b0 false mid a * Lf (!false) other y) = core l x a y * (eval v) (Lf false mid x * b0 false mid a * Lf (!false) other y)
  · rw [zero x a y h]; /-> ⊢ core (l + 1) x a y * 0 = core l x a y * 0 -/ simp
  --> x : ℕ;  p : x ∈ range (rank mid);  y : ℕ;  q : y ∈ range (rank other);  a : ℕ
  --> r : a ∈ range (leaves mid)
  --> h : core (l + 1) x a y = core l x a y ∧ ∀ k < N + 1, k = l ∨ k = l + 1 ∨ core k x a y = 0
  --> ⊢ core (l + 1) x a y * (eval v) (Lf false mid x * b0 false mid a * Lf (!false) other y) = core l x a y * (eval v) (Lf false mid x * b0 false mid a * Lf (!false) other y)
  · rw [h.1]
  --> k : ℕ;  hk : k < N + 1;  k1 : k ≠ l;  k2 : k ≠ l + 1;  x : ℕ;  p : x ∈ range (rank mid);  y : ℕ
  --> q : y ∈ range (rank other);  a : ℕ;  r : a ∈ range (leaves mid)
  --> h : ¬if l < mid then kind mid x = l + 1 else if l = mid then a = 0 else kind other y = N - l
  --> ⊢ core k x a y * (eval v) (Lf false mid x * b0 false mid a * Lf (!false) other y) = 0
  · rw [zero x a y h]; /-> ⊢ core k x a y * 0 = 0 -/ simp
  --> k : ℕ;  hk : k < N + 1;  k1 : k ≠ l;  k2 : k ≠ l + 1;  x : ℕ;  p : x ∈ range (rank mid);  y : ℕ
  --> q : y ∈ range (rank other);  a : ℕ;  r : a ∈ range (leaves mid)
  --> h : core (l + 1) x a y = core l x a y ∧ ∀ k < N + 1, k = l ∨ k = l + 1 ∨ core k x a y = 0
  --> ⊢ core k x a y * (eval v) (Lf false mid x * b0 false mid a * Lf (!false) other y) = 0
  · rw [((h.2 k hk).resolve_left k1).resolve_left k2, zero_mul]

lemma near_lin {a b a' b' e : ℝ} (c : ℝ) (p : |a - a'| ≤ e) (q : |b - b'| ≤ e) : |a + c * b - (a' + c * b')| ≤ (1 + |c|) * e := by
  rw [show a + c * b - (a' + c * b') = a - a' + c * (b - b') by ring]
  --> ⊢ |a - a' + c * (b - b')| ≤ (1 + |c|) * e
  refine (abs_add_le _ _).trans ?_
  --> ⊢ |a - a'| + |c * (b - b')| ≤ (1 + |c|) * e
  rw [abs_mul]; /-> ⊢ |a - a'| + |c| * |b - b'| ≤ (1 + |c|) * e -/ nlinarith [abs_nonneg c]

lemma near_quad {a b d a' b' d' e : ℝ} (c : ℝ) (p : |a - a'| ≤ e) (q : |b - b'| ≤ e) (r : |d - d'| ≤ e) :
    a + 2 * c * b + c ^ 2 * d ≤ a' + 2 * c * b' + c ^ 2 * d' + (1 + |c|) ^ 2 * e := by
  linarith [(abs_le.1 (near_lin c (near_lin c p q) (near_lin c q r))).2]

theorem both (H : Facts) (gap : Gap N coupling second) : Bound N strength lower ∧ ¬Bound N strength upper := by
  obtain ⟨hg, hE, low, up, schur⟩ := H.2.2.2.2.1
  --> hg : strength < coupling;  hE : lower < second;  low : mean second + doubt second < 0
  --> up : mean upper + doubt upper < 0
  --> schur : Numerics.residual / (second - lower) + scale * kink / (coupling - strength) ≤ mean lower - doubt lower
  have h := H.2.2.1.1
  --> h : 0 < scale
  let A (q : ℕ) := ∑ k ∈ range (N + 1), three N (vec k) (ham scale (1 / 2) (vec k)) q
  let B (q : ℕ) := ∑ l ∈ range N, three l (vec l + vec (l + 1)) (flux scale l (vec l + vec (l + 1))) q
  have a : ∀ q < 3, |A q - inside q| ≤ error := inside_eq H
  have b : ∀ q < 3, |B q - onwalls q| ≤ error := onwalls_eq H
  have i : Ints scale strength (1 / 2) vec (A 0) (A 1) (A 2) (B 1 + strength / 2 * B 0) (B 2 + 2 * (strength / 2) * B 1 + (strength / 2) ^ 2 * B 0) := by
    refine ⟨rfl, rfl, le_rfl, ?_, le_of_eq ?_⟩ <;> simp only [B, mul_sum, ← sum_add_distrib] <;> refine sum_congr rfl fun l _ => ?_ <;>
      generalize vec l + vec (l + 1) = F <;>
      simp only [three, jump, add_mul, mul_add, smul_mul_assoc, mul_smul_comm, map_add, map_smul, smul_eq_mul, mul_comm F (flux _ _ _)]
    --> l : ℕ;  x✝ : l ∈ range N;  F : Pol N
    --> ⊢ (II scale l) (flux scale l F * flux scale l F) + strength / 2 * (II scale l) (flux scale l F * F) + (strength / 2 * (II scale l) (flux scale l F * F) + strength / 2 * (strength / 2 * (II scale l) (F * F))) = (II scale l) (flux scale l F * flux scale l F) + 2 * (strength / 2) * (II scale l) (flux scale l F * F) + (strength / 2) ^ 2 * (II scale l) (F * F)
    ring
  have m : ∀ E, |A 1 + (1 / 2 - E) * A 0 - scale * (B 1 + strength / 2 * B 0) / 2 - mean E| ≤ doubt E := fun E => by
    --> E : ℝ  ⊢ |A 1 + (1 / 2 - E) * A 0 - scale * (B 1 + strength / 2 * B 0) / 2 - mean E| ≤ doubt E
    have p := abs_le.1 (near_lin (1 / 2 - E) (a 1 (by omega)) (a 0 (by omega)))
    --> p : -((1 + |1 / 2 - E|) * error) ≤ A 1 + (1 / 2 - E) * A 0 - (inside 1 + (1 / 2 - E) * inside 0) ∧ A 1 + (1 / 2 - E) * A 0 - (inside 1 + (1 / 2 - E) * inside 0) ≤ (1 + |1 / 2 - E|) * error
    have q := abs_le.1 (near_lin (strength / 2) (b 1 (by omega)) (b 0 (by omega)))
    --> q : -((1 + |strength / 2|) * error) ≤ B 1 + strength / 2 * B 0 - (onwalls 1 + strength / 2 * onwalls 0) ∧ B 1 + strength / 2 * B 0 - (onwalls 1 + strength / 2 * onwalls 0) ≤ (1 + |strength / 2|) * error
    rw [mean, doubt, abs_le]; constructor
    --> ⊢ -((1 + |1 / 2 - E|) * error + scale * ((1 + |strength / 2|) * error) / 2) ≤ … - (inside 1 + (1 / 2 - E) * inside 0 - scale * (onwalls 1 + strength / 2 * onwalls 0) / 2)
    · linear_combination p.1 + scale / 2 * q.2
    --> ⊢ … - (inside 1 + (1 / 2 - E) * inside 0 - scale * (onwalls 1 + strength / 2 * onwalls 0) / 2) ≤ (1 + |1 / 2 - E|) * error + scale * ((1 + |strength / 2|) * error) / 2
    · linear_combination p.2 + scale / 2 * q.1
  refine ⟨(vec_trial H).lower h i gap hg hE (by linarith [(abs_le.1 (m second)).2]) (le_trans ?_ (schur.trans (by linarith [(abs_le.1 (m lower)).1]))),
    (vec_trial H).upper h i (by linarith [(abs_le.1 (m upper)).2])⟩
  --> ⊢ (A 2 + 2 * (1 / 2 - lower) * A 1 + (1 / 2 - lower) ^ 2 * A 0) / (second - lower) + scale * (B 2 + 2 * (strength / 2) * B 1 + (strength / 2) ^ 2 * B 0) / (coupling - strength) ≤ Numerics.residual / (second - lower) + scale * kink / (coupling - strength)
  exact add_le_add (div_le_div_of_nonneg_right (near_quad _ (a 2 (by omega)) (a 1 (by omega)) (a 0 (by omega))) (sub_pos.2 hE).le)
    (div_le_div_of_nonneg_right (mul_le_mul_of_nonneg_left (near_quad _ (b 2 (by omega)) (b 1 (by omega)) (b 0 (by omega))) h.le) (sub_pos.2 hg).le)

end BS
end

/-! ## The statement of the problem -/
namespace BS

lemma Bound.weaker {N : ℕ} {g g' E : ℝ} (h : Bound N g' E) (l : g ≤ g') : Bound N g E := fun ψ t =>
  (h ψ t).trans (by unfold form; /-> ⊢ hh ψ ψ - g' * vv ψ ψ - E * ip volume ψ ψ ≤ hh ψ ψ - g * vv ψ ψ - E * ip volume ψ ψ -/ nlinarith [vv_nonneg t])

lemma claim_iff (E : ℝ) : Claim E ↔ Bound fermions attraction E := by
  have e : ∀ ψ : Sp (fermions + 1) → ℝ, Test ψ → ∫ x, ψ x ^ 2 = 1 → form attraction E ψ ψ = energy ψ - E := fun ψ t n => by
    --> ψ : Sp (fermions + 1) → ℝ;  t : Test ψ;  n : ∫ (x : Sp (fermions + 1)), ψ x ^ 2 = 1
    --> ⊢ form attraction E ψ ψ = energy ψ - E
    rw [form_eq t, n, mul_one]; /-> ⊢ (((1 / 2 * ∫ (x : Sp (fermions + 1)), ∑ i, (fderiv ℝ ψ x) (Pi.single i 1) ^ 2) + ∫ (x : Sp (fermions + 1)), (∑ i, x i ^ 2 / 2) * ψ x ^ 2) - attraction * ∑ j, ∫ (x : Sp (fermions + 1)) in {x | x j.succ ∈ Set.Icc 0 1}, ψ (Function.update x j.succ (x 0)) ^ 2) - E = energy ψ - E -/ rfl
  rw [bound_iff]
  --> ⊢ Claim E ↔ ∀ (ψ : Sp (fermions + 1) → ℝ), Test ψ → ∫ (x : Sp (fermions + 1)), ψ x ^ 2 = 1 → 0 ≤ form attraction E ψ ψ
  exact ⟨fun h ψ t n => e ψ t n ▸ sub_nonneg.2 (h ψ ⟨t.smooth, t.supp, t.anti, n⟩),
    fun h ψ ⟨a, b, c, n⟩ => sub_nonneg.1 (e ψ ⟨a, b, c⟩ n ▸ h ψ ⟨a, b, c⟩ n)⟩

end BS

theorem main : Facts → Claim (10.4778395156355569084411086300396616833447) ∧ ¬Claim (10.4778395156355569084411086300396617113706) := fun h => by
  --> ⊢ Claim 10.4778395156355569084411086300396616833447 ∧ ¬Claim 10.4778395156355569084411086300396617113706
  obtain ⟨L, hL, H⟩ := BS.fock h
  --> L : ℕ;  hL : L ≤ BS.en (Finset.range Numerics.N) + Numerics.skip
  --> H : BS.Fock (Numerics.N - 1) Numerics.coupling Numerics.quanta L
  have hN : Numerics.N = 5 := h.1.1
  have B := BS.both h
  --> B : BS.Gap Numerics.N Numerics.coupling Numerics.second → BS.Bound Numerics.N Numerics.strength Numerics.lower ∧ ¬BS.Bound Numerics.N Numerics.strength Numerics.upper
  rw [hN] at hL H B
  --> hL : L ≤ BS.en (Finset.range 5) + Numerics.skip
  --> H : BS.Fock (5 - 1) Numerics.coupling Numerics.quanta L
  --> B : BS.Gap 5 Numerics.coupling Numerics.second → BS.Bound 5 Numerics.strength Numerics.lower ∧ ¬BS.Bound 5 Numerics.strength Numerics.upper
  rw [BS.claim_iff, BS.claim_iff, show attraction = Numerics.strength by norm_num [attraction, Numerics.strength]]
  --> ⊢ BS.Bound fermions Numerics.strength … ∧ ¬BS.Bound fermions Numerics.strength …
  exact B (BS.gap_of (k := 4) H hL (by norm_num [Numerics.second, hN]))
```
